# An electron trapped where two wires cross: bounds proved in Lean

## Problem

I want a rigorous lower bound on the ground-state energy of an electron in two crossed quantum wires. The wires are infinite straight strips in a plane, of widths 1 and 0.8, that cross at right angles and have hard walls. The Hamiltonian is −∇², in units where ħ²/2m = 1. Almost every classical path escapes from the junction along a wire, but the electron is trapped there, below the continuum that starts at π². The known value, from my own finite-element calculation, is 7.82554719.

## Result

The exact value is 7.825547187627133613281346693305259110187143575432698884542520186908866317813277… The proved lower and upper bounds agree to 6392 decimal places. The bounds differ by 9.0e-6395 of the upper one. The known value quoted above is only approximate.

## The claim in Lean 4

```lean
import Mathlib

open MeasureTheory

abbrev Space := EuclideanSpace ℝ (Fin 2)

/-- The width of the second wire. -/
noncomputable def width : ℝ := 0.8

/-- The square of the gradient of `ψ` at `x`. -/
noncomputable def gradSq (ψ : Space → ℝ) (x : Space) : ℝ :=
  ∑ k, fderiv ℝ ψ x (EuclideanSpace.single k 1) ^ 2

/-- `ψ` is a smooth wavefunction that vanishes outside `region` and near its walls. -/
def IsState (region : Set Space) (ψ : Space → ℝ) : Prop :=
  ContDiff ℝ (⊤ : ℕ∞) ψ ∧ HasCompactSupport ψ ∧ tsupport ψ ⊆ region

/-- Two infinite straight wires, of widths 1 and `width`, that cross at right angles. -/
def wires : Set Space :=
  {x | |x 0| < 1 / 2 ∨ |x 1| < width / 2}

/-- Every state has energy at least `bound`. -/
def Claim (bound : ℝ) : Prop :=
  ∀ ψ, IsState wires ψ → bound * ∫ x, ψ x ^ 2 ≤ ∫ x, gradSq ψ x
```

## Numerical facts

These assertions were checked in ball arithmetic. The proof assumes them, as the proposition `Facts` about exact real numbers, with their definitions in the namespace `Numerics`. A body of `...` stands for an array in the certificate.

```python
# The energy of one trial function, and the norm of its residual, summed over all the infinitely many
# transverse modes of the two wires. Solution.lean proves what each quantity means.
#
# s = 0 is the wider wire and s = 1 the narrower one. Mode m has w = m + 1/2 half waves in each half width.
# f = 0, 1 are the two families of corner singularities, r^(2/3 + 2j) and r^(4/3 + 2j).
# The trial amplitude of a mode is the sum over f of R_f(w) P_sf(w^2), where
#   R_f(w) = Gamma(w + 1 - T_f) / Gamma(w + T_f),   P_sf(x) = sum_i coef(s, f, i) x / (x - pole(f, i)).
bits = 16384
widN = real(4)
widD = real(5)
lamH = real(103944991435119485210611…(1470 characters)) / real(132827761360209417159088…(1469 characters))
lamL = 0.000000000000000000000000…(6406 characters)
gap = 352489973327e-6405
wid = widN / widD
lam = lamH + lamL
lo = lam - gap
hi = lam + gap

def par(i: Nat) -> Nat: ...
def JB(s: Nat) -> Nat: ...  # Blocks of poles.
def M(s: Nat) -> Nat: ...  # Modes that are summed one by one.
def W(s: Nat) -> Real: ...  # The series in 1 / w^2 hold for |w| >= W.
def G(s: Nat) -> Real: ...  # A power of two a little below W^2.
def stretch() -> Real: ...
def steps(s: Nat, m: Nat) -> Nat: ...  # Blocks of steps that lead into the range of Stirling's series, less one.
def word(s: Nat, f: Nat, i: Nat, j: Nat) -> Nat: ...

K = par(0)  # Terms in each series.
KS = par(1)  # Nonzero terms in Stirling's series.
B = par(2)  # Size of a block.
NB = par(3)  # Blocks in all.
NW = par(4)  # Words in half a coefficient.
H = par(7)  # Bits in the exact part of a long number.
K1 = par(8)  # Terms of each series that are long numbers.
KG = par(9)  # The same for Stirling's series.
NG = par(10)  # Groups of 24 terms of Stirling's series that are summed as long numbers, less one.
NE = par(11)  # Terms of the exponential series.
NS = par(12)  # Terms of the sine series.
NQ = par(13)  # Squarings after the exponential series.
cap = real(2) ** par(14)  # A bound on the size of the amplitudes.
Jmax = max(JB(0), JB(1)) * B
Mmax = max(M(0), M(1)) + 1

# This is x. In ball arithmetic it drops the bits that won't matter, which makes products cheaper.
def trim(x: Real, big: Real) -> Real:
    return x + big - big

tiny = 1 / (cap * real(2) ** (54 + H))
coarse = real(2) ** par(6)

# ---- Long numbers. A number xH + xL has more digits than one ball: xH is exact, and xL is the small remainder.
# The proof never looks at how xH is chosen. Each formula for xL is an identity, arranged so that what cancels is exact.

def digit(x: Real, n: Nat, step: Nat) -> Nat:
    return n if step == 0 else digit(x, n if x < real(n + step) else n + step, step // 2)

def length(x: Real, n: Nat, step: Nat) -> Nat:
    return n if step == 0 else length(x, n if x < real(2) ** (n + step) else n + step, step // 2)

radix = real(2) ** 60
brief = real(2) ** (par(16) - 64)
noise = real(3) ** (H * 2 // 3 + 130) / real(2) ** (length(real(3) ** (H * 2 // 3 + 130), 0, 16384) - 56) + 3 * real(2) ** 57

def peel(x: Real, k: Nat, acc: Real, rough: Nat) -> Real:
    d = real(digit(x, 0, 576460752303423488) if rough == 0 else digit(trim(x, brief), 0, 576460752303423488))
    return acc + d if k == 0 else peel((x - d) * radix, k - 1, (acc + d) * radix, rough)

@table(H // 60 + 2)
def noiseTop(k: Nat) -> Real:
    return peel(noise, k, 0, 0)

def snap(x: Real, y: Real, rough: Nat) -> Real:
    grid = real(2) ** length((abs(x) + y) * 1048573 * real(2) ** 1048576, 0, 1048576) / real(2) ** (1048595 + H)
    k = (length((abs(x) / grid + 1) * 1048573, 0, 8192) - 17) // 60
    return (peel(x / (grid * radix ** k) + noise, k, 0, rough) - noiseTop(k)) * grid

# An exact number that agrees with x to H bits, measured against |x| + y. `top` is for an exact x, and `near` for a ball.
def top(x: Real, y: Real) -> Real:
    return 0 if H == 0 else snap(x, y, 0)

def near(x: Real, y: Real) -> Real:
    return 0 if H == 0 else snap(x, y, 1)

def linL(ah: Real, al: Real, c: Real, d: Real, h: Real) -> Real:
    return (ah * c + d - h) + al * c

def mulL(ah: Real, al: Real, bh: Real, bl: Real, h: Real) -> Real:
    return (ah * bh - h) + (ah * bl + al * (bh + bl))

def dotL(ah: Real, al: Real, bh: Real, bl: Real, ch: Real, cl: Real, dh: Real, dl: Real, h: Real) -> Real:
    return (ah * bh + ch * dh - h) + (ah * bl + al * (bh + bl)) + (ch * dl + cl * (dh + dl))

def divL(ah: Real, al: Real, bh: Real, bl: Real, h: Real) -> Real:
    return -h if bh + bl == 0 else ((ah - h * bh) + (al - h * bl)) / (bh + bl)

def sqrtL(ah: Real, al: Real, h: Real) -> Real:
    return ((ah - h * h) + al) / (sqrt(ah + al) + h) if 0 < ah + al and 0 <= h else sqrt(ah + al) - h

def cbrt(x: Real) -> Real:
    return exp(log(x) / 3)

def cbrtL(ah: Real, al: Real, h: Real) -> Real:
    r = cbrt(ah + al)
    h2 = top(h * h, 0)
    return ((ah - h2 * h) + al - (h * h - h2) * h) / (r * r + r * h + h * h) if 0 < ah + al and 0 <= h else r - h

# This is x if |x| <= e, and then it shrinks a wide ball to that size.
def pin(x: Real, e: Real, k: Nat) -> Real:
    return x if k == 0 else max(-e, min(e, pin(x, e, k - 1)))

@table(max(NE, NS))
def invFact(k: Nat) -> Real:
    return real(1) + 0 if k == 0 else invFact(k - 1) * (real(1) + 0) * (1) / ((k - 1) + 1)
@table(max(NE, NS))
def invFactH(k: Nat) -> Real:
    return near(invFact(k), 0)
@table(max(NE, NS))
def invFactL(k: Nat) -> Real:
    return (1 - invFactH(0)) + 0 if k == 0 else divL(invFactH(k - 1) * 1 * (1), (invFactH(k - 1) * 0 + invFactL(k - 1) * (real(1) + 0)) * (1), (k - 1) + 1, 0, invFactH(k))

def QQ(s: Nat) -> Real:
    return max(widD, widN) if s == 0 else min(widD, widN)

def ell(s: Nat) -> Real:
    return QQ(s) / (2 * widD)

@table(2)
def q(s: Nat) -> Real:
    return ell(1 - s) / ell(s)

@table(2)
def kap(s: Nat) -> Real:
    return lam * ell(s) ** 2 / pi ** 2

def half(m: Nat) -> Real:
    return m + 1 / 2

def T(f: Nat) -> Real:
    return (4 + real(f)) / 3

def sign(f: Nat) -> Real:
    return 1 - 2 * real(f)

def root(f: Nat, i: Nat) -> Real:
    return 0 if i == 0 else 3 * real(i) + 1 + f

def pole(f: Nat, i: Nat) -> Real:
    return root(f, i) ** 2 / 9

@table(2)
def X(s: Nat) -> Real:
    return 1 / W(s) ** 2

def rad(s: Nat) -> Real:
    return stretch() / (2 * W(s))

@table(2)
def Y(s: Nat) -> Real:
    return 4 * rad(s) ** 2

@table(2)
def eps(s: Nat) -> Real:
    return (X(s) / Y(s)) ** K

@table(2, K)
def Xp(s: Nat, k: Nat) -> Real:
    return X(s) ** k

@table(2, K)
def Yp(s: Nat, k: Nat) -> Real:
    return Y(s) ** k

# The decay rate of a mode along its wire, in units of pi / (the other wire's half width).
@table(2, Mmax)
def zz(s: Nat, m: Nat) -> Real:
    return q(s) * sqrt(half(m) ** 2 - kap(s))

@table(2, Mmax)
def EE(s: Nat, m: Nat) -> Real:
    return exp(-(2 * pi * zz(s, m)))

assert (0 < widN and 0 < widD) and 0 < lo and 0 < gap and hi * ell(0) ** 2 / pi ** 2 < 1 / 4 and kap(1) < 1 / 6 and 0 < K and 0 < B
assert all(4 <= W(s) and W(1) <= W(s) and W(s) <= M(s) and W(1 - s) < zz(s, M(s)) and 0 < rad(s) and rad(s) < 1 / 2 and 2 * X(s) < Y(s) for s in range(2))
assert all(pole(f, i) * X(s) < 1 for s in range(2) for f in range(2) for i in range(JB(s) * B))

# ---- Stirling's series for R_f, certified by how well it solves R_f's difference equation.

# The rising factorial of j / 3.
@table(9, 2 * K)
def poch(j: Nat, n: Nat) -> Real:
    return 1 if n == 0 else poch(j, n - 1) * (j + 3 * real(n - 1)) / 3

@table(K)
def unit(j: Nat) -> Real:
    return 1 / ((2 * K + 4) ** 2 * X(1)) ** j

@table(K)
def sh(j: Nat) -> Real:
    return trim(1 / (real(4) ** j * factorial(2 * j + 1)), tiny * unit(j))

@table(K)
def ch(j: Nat) -> Real:
    return trim(1 / (real(4) ** j * factorial(2 * j)), tiny * unit(j))

@table(KG)
def sinh(k: Nat) -> Real:
    return real(1) + 0 if k == 0 else sinh(k - 1) * (real(1) + 0) * (1) / (4 * (2 * (k - 1) + 2) * (2 * (k - 1) + 3))
@table(KG)
def sinhH(k: Nat) -> Real:
    return near(sinh(k), 1)
@table(KG)
def sinhL(k: Nat) -> Real:
    return (1 - sinhH(0)) + 0 if k == 0 else divL(sinhH(k - 1) * 1 * (1), (sinhH(k - 1) * 0 + sinhL(k - 1) * (real(1) + 0)) * (1), 4 * (2 * (k - 1) + 2) * (2 * (k - 1) + 3), 0, sinhH(k))

def weight(f: Nat, n: Nat, k: Nat) -> Real:
    return real((5 + 2 * f) * (n - k)) - 3 * n

@table(2, KS)
def guess(f: Nat, n: Nat) -> Real:
    return 1 if n == 0 else sum(guess(f, k) * sh(n - k) * weight(f, n, k) for k in range(n)) / (3 * n)

@table(2, KG)
def guessH(f: Nat, n: Nat) -> Real:
    return near(guess(f, n), 1)

@table(2, KG)
def guessRest(f: Nat, n: Nat) -> Real:
    return (sum(guessH(f, k) * sinhH(n - k) * weight(f, n, k) for k in range(n)) - 3 * n * guessH(f, n)) + sum(guessH(f, k) * sinhL(n - k) * weight(f, n, k) for k in range(n))

@table(2, KG)
def guessL(f: Nat, n: Nat) -> Real:
    return 1 - guessH(f, 0) if n == 0 else (guessRest(f, n) + sum(guessL(f, k) * sh(n - k) * weight(f, n, k) for k in range(n))) / (3 * n)

@table(2, K)
def stirHat(f: Nat, k: Nat) -> Real:
    return trim(guessH(f, k) + guessL(f, k) if k < KG else guess(f, k), tiny / (real(3) ** k * Xp(1, k) * poch(5 + 2 * f, 2 * k))) if k < KS else 0

@table(2, K)
def stir(f: Nat, k: Nat) -> Real:
    return stirHat(f, k) * poch(5 + 2 * f, 2 * k)

@table(2, KG)
def rise(f: Nat, k: Nat) -> Real:
    return real(1) + 0 if k == 0 else rise(f, k - 1) * (real(1) + 0) * ((5 + 2 * f + 6 * (k - 1)) * (8 + 2 * f + 6 * (k - 1))) / (9)
@table(2, KG)
def riseH(f: Nat, k: Nat) -> Real:
    return near(rise(f, k), 0)
@table(2, KG)
def riseL(f: Nat, k: Nat) -> Real:
    return (1 - riseH(f, 0)) + 0 if k == 0 else divL(riseH(f, k - 1) * 1 * ((5 + 2 * f + 6 * (k - 1)) * (8 + 2 * f + 6 * (k - 1))), (riseH(f, k - 1) * 0 + riseL(f, k - 1) * (real(1) + 0)) * ((5 + 2 * f + 6 * (k - 1)) * (8 + 2 * f + 6 * (k - 1))), 9, 0, riseH(f, k))

@table(2, K)
def stirH(f: Nat, k: Nat) -> Real:
    return near(stir(f, k), G(1) ** k) if k < KG else 0

@table(2, K)
def stirL(f: Nat, k: Nat) -> Real:
    return mulL(guessH(f, k), guessL(f, k), riseH(f, k), riseL(f, k), stirH(f, k)) if k < KG and k < KS else stir(f, k) - stirH(f, k)

@table(2, K)
def stirDefect(f: Nat, n: Nat) -> Real:
    return 0 if n < KS else poch(5 + 2 * f, 2 * n) * ((2 * T(f) - 1 + 2 * real(n)) * sum(stirHat(f, k) * sh(n - k) for k in range(n + 1)) - (2 * T(f) - 1) * sum(stirHat(f, k) * ch(n - k) for k in range(n + 1)))

@table(2)
def spill(s: Nat) -> Real:
    return 2 * eps(s) * ((1 / rad(s) + 4) / (1 - rad(s)) ** (2 * K + 4))

@table(2)
def stirErr(f: Nat) -> Real:
    return sum(abs(stirDefect(f, k)) * Xp(1, k) for k in range(K)) + spill(1) * sum(abs(stir(f, k)) * Yp(1, k) for k in range(K))

# A bound on the logarithm of every factor that is replaced by 1.
eta = 32 * max(stirErr(0), stirErr(1)) + max(EE(0, M(0)), EE(1, M(1)))

assert show(eta) < 1 and 24 * (NG + 1) < KS and KS <= K and all(sum(abs(stir(f, k)) * Xp(1, k) for k in range(K)) < 3 / 2 for f in range(2))

# ---- Long values of pi, of the exponential and of other constants.

# The series c = 0, 1 are Stirling's, c = 2 is exp - 1, and c = 3 is sin.
def pattern(c: Nat, k: Nat) -> Real:
    return (real(0) if k == 0 else real(1)) if c == 2 else real(1) if k % 4 == 1 else -1 if k % 4 == 3 else 0

def taylorH(c: Nat, k: Nat) -> Real:
    return stirH(c, k) if c < 2 else pattern(c, k) * invFactH(k)

def taylorL(c: Nat, k: Nat) -> Real:
    return stirL(c, k) if c < 2 else pattern(c, k) * invFactL(k)

def horner(c: Nat, k: Nat, xH: Real, xL: Real, aH: Real, aL: Real, y: Real, h: Real) -> Real:
    bH = top(aH * xH + taylorH(c, k - 1), y)
    return (aH - h) + aL if k == 0 else horner(c, k - 1, xH, xL, bH, mulL(aH, aL, xH, xL, bH - taylorH(c, k - 1)) + taylorL(c, k - 1), y * abs(xH + xL), h)

piH = near(pi, 0)
sinTop = horner(3, NS, piH, 0, 0, 0, 1 / pi ** NS, 0)
piL = arcsin(sinTop + pin(sin(piH) - sinTop, real(4) ** NS / factorial(NS) * 2, H // 25)) if 3 < piH and piH < 4 and 8 <= NS else pi - piH

piSqH = top(piH * piH, 0)
piSqL = mulL(piH, piL, piH, piL, piSqH)

lamPiH = near((lamH + lamL) / (piSqH + piSqL), 0)
lamPiL = divL(lamH, lamL, piSqH, piSqL, lamPiH)

@table(2)
def ellSqH(s: Nat) -> Real:
    return near(((QQ(s) ** 2) + 0) / (((2 * widD) ** 2) + 0), 0)
@table(2)
def ellSqL(s: Nat) -> Real:
    return divL(QQ(s) ** 2, 0, (2 * widD) ** 2, 0, ellSqH(s))

@table(2)
def kapH(s: Nat) -> Real:
    return top(lamPiH * ellSqH(s), 0)
@table(2)
def kapL(s: Nat) -> Real:
    return mulL(lamPiH, lamPiL, ellSqH(s), ellSqL(s), kapH(s))

@table(2)
def qSqH(s: Nat) -> Real:
    return near(((QQ(1 - s) ** 2) + 0) / ((QQ(s) ** 2) + 0), 0)
@table(2)
def qSqL(s: Nat) -> Real:
    return divL(QQ(1 - s) ** 2, 0, QQ(s) ** 2, 0, qSqH(s))

@table(2)
def qFourH(s: Nat) -> Real:
    return top(qSqH(s) * qSqH(s), 0)
@table(2)
def qFourL(s: Nat) -> Real:
    return mulL(qSqH(s), qSqL(s), qSqH(s), qSqL(s), qFourH(s))

# ---- The first M modes. Z is 9 zz^2.

@table(2, Mmax)
def restH(s: Nat, m: Nat) -> Real:
    return top(kapH(s) * (-9) + (9 * half(m) ** 2), 0) if m < M(s) else 0
@table(2, Mmax)
def restL(s: Nat, m: Nat) -> Real:
    return linL(kapH(s), kapL(s), -9, 9 * half(m) ** 2, restH(s, m))

@table(2, Mmax)
def ZH(s: Nat, m: Nat) -> Real:
    return top(qSqH(s) * restH(s, m), 0) if m < M(s) else 0
@table(2, Mmax)
def ZL(s: Nat, m: Nat) -> Real:
    return mulL(qSqH(s), qSqL(s), restH(s, m), restL(s, m), ZH(s, m))

@table(2, Mmax)
def z3H(s: Nat, m: Nat) -> Real:
    return near(sqrt(ZH(s, m) + ZL(s, m)), 0) if 9 * zz(s, m) < H + 64 else 0
@table(2, Mmax)
def z3L(s: Nat, m: Nat) -> Real:
    return sqrtL(ZH(s, m), ZL(s, m), z3H(s, m))

turnH = near((piH + piL) / ((-3 * real(2) ** NQ / 2) + 0), 0)
turnL = divL(piH, piL, -3 * real(2) ** NQ / 2, 0, turnH)

@table(2, Mmax)
def argH(s: Nat, m: Nat) -> Real:
    return top(turnH * z3H(s, m), 0) if 9 * zz(s, m) < H + 64 else 0
@table(2, Mmax)
def argL(s: Nat, m: Nat) -> Real:
    return mulL(turnH, turnL, z3H(s, m), z3L(s, m), argH(s, m))

# (1 + a) ^ (2 ^ k) - h.
def squares(k: Nat, aH: Real, aL: Real, y: Real, h: Real) -> Real:
    p = aH * (2 + aH)
    bH = top(p, abs(p) * y * (1 + aH + aL) ** 2)
    return (1 + aH - h) + aL if k == 0 else squares(k - 1, bH, (p - bH) + aL * (2 + 2 * aH + aL), y, h)

def expL(xH: Real, xL: Real, y: Real, h: Real) -> Real:
    e = exp(xH + xL) - 1
    aH = near(e, abs(e) * y)
    aL = horner(2, NE, xH, xL, 0, 0, y / abs(xH + xL) ** (NE - 2), aH)
    return squares(NQ, aH, aL + pin(e - aH - aL, abs(xH + xL) ** NE * ((NE + 1) / (factorial(NE) * NE)), H // 25), y, h)

@table(2, Mmax)
def EEH(s: Nat, m: Nat) -> Real:
    return near(EE(s, m), 1)

@table(2, Mmax)
def EEL(s: Nat, m: Nat) -> Real:
    return expL(argH(s, m), argL(s, m), 1 / (EE(s, m) * (1 + 7 * zz(s, m)) + real(2) ** 40 / real(2) ** H), EEH(s, m)) if 9 * zz(s, m) < H and abs(argH(s, m) + argL(s, m)) < 1 and 0 < NE else EE(s, m) - EEH(s, m)

# Products and sums of fractions are expanded a block at a time, first exactly in powers of Z.
@table(2, NB, B + 1, B + 1)
def den(f: Nat, b: Nat, j: Nat, k: Nat) -> Real:
    return (real(1) if k == 0 else real(0)) if j == 0 else root(f, b * B + (j - 1)) ** 2 * den(f, b, j - 1, k) + (0 if k == 0 else den(f, b, j - 1, k - 1))

@table(2, 2, 2, Jmax)
def piece(s: Nat, f: Nat, r: Nat, i: Nat) -> Real:
    return (sum(word(s, f, i, r * NW + j) * real(2) ** (64 * (r * NW + j)) for j in range(NW)) - r * real(2) ** (128 * NW - 1)) / real(2) ** par(5)

@table(2, 2, Jmax)
def coef(s: Nat, f: Nat, i: Nat) -> Real:
    return piece(s, f, 1, i) + piece(s, f, 0, i)

@table(2, Jmax, B)
def rootPow(f: Nat, i: Nat, j: Nat) -> Real:
    return (-root(f, i) ** 2) ** j

@table(2, 2, 2, max(JB(0), JB(1)), B)
def mu(s: Nat, f: Nat, r: Nat, b: Nat, j: Nat) -> Real:
    return sum(piece(s, f, r, b * B + i) * rootPow(f, b * B + i, j) for i in range(B))

# r = 0, 1 are the two pieces of the numerator, and r = 2 is the denominator.
@table(2, 2, 3, NB, B + 1)
def inZ(s: Nat, f: Nat, r: Nat, b: Nat, k: Nat) -> Real:
    return den(f, b, B, k) if r == 2 else sum(den(f, b, B, k + j + 1) * mu(s, f, r, b, j) for j in range(B - k)) if b < JB(s) else 0

def polyZ(s: Nat, f: Nat, r: Nat, b: Nat, k: Nat, x: Real) -> Real:
    return 0 if k == 0 else polyZ(s, f, r, b, k - 1, x) * x + inZ(s, f, r, b, B + 1 - k)

@table(2, 2, 3, max(JB(0), JB(1)), Mmax)
def atOwn(s: Nat, f: Nat, r: Nat, b: Nat, m: Nat) -> Real:
    return polyZ(s, f, r, b, B + 1, -9 * half(m) ** 2) if m < M(s) else 1

@table(2, 2, max(JB(0), JB(1)), Mmax)
def quotH(s: Nat, f: Nat, b: Nat, m: Nat) -> Real:
    return near((atOwn(s, f, 1, b, m) + atOwn(s, f, 0, b, m)) / atOwn(s, f, 2, b, m), cap / (9000 * half(m) ** 2)) if m < M(s) else 0

def quotL(n1: Real, n0: Real, d: Real, h: Real) -> Real:
    h1 = top(h, abs(h) * real(2) ** (3 * H // 4))
    return -h if d == 0 else (n1 - h1 * d - (h - h1) * d + n0) / d

@table(2, 2, Mmax)
def fracH(s: Nat, f: Nat, m: Nat) -> Real:
    return sum(quotH(s, f, b, m) for b in range(JB(s)))

@table(2, 2, Mmax)
def fracL(s: Nat, f: Nat, m: Nat) -> Real:
    return sum(quotL(atOwn(s, f, 1, b, m), atOwn(s, f, 0, b, m), atOwn(s, f, 2, b, m), quotH(s, f, b, m)) for b in range(JB(s)))

# R_f(w) is ratio * first. Stirling's series at w = half(M(1)) gives `first`.
@table(2, Mmax)
def ratio(f: Nat, k: Nat) -> Real:
    return real(1) + 0 if k == 0 else ratio(f, k - 1) * (real(1) + 0) * (6 * real((k - 1)) + 1 - 2 * real(f)) / (6 * (k - 1) + 11 + 2 * f)
@table(2, Mmax)
def ratioH(f: Nat, k: Nat) -> Real:
    return near(ratio(f, k), 0)
@table(2, Mmax)
def ratioL(f: Nat, k: Nat) -> Real:
    return (1 - ratioH(f, 0)) + 0 if k == 0 else divL(ratioH(f, k - 1) * 1 * (6 * real((k - 1)) + 1 - 2 * real(f)), (ratioH(f, k - 1) * 0 + ratioL(f, k - 1) * (real(1) + 0)) * (6 * real((k - 1)) + 1 - 2 * real(f)), 6 * (k - 1) + 11 + 2 * f, 0, ratioH(f, k))

edgeH = near((1 + 0) / ((half(M(1)) ** 2) + 0), 0)
edgeL = divL(1, 0, half(M(1)) ** 2, 0, edgeH)

@table(2)
def edgePowH(f: Nat) -> Real:
    return near(cbrt((half(M(1)) ** (5 + 2 * f)) + 0), 0)
@table(2)
def edgePowL(f: Nat) -> Real:
    return cbrtL(half(M(1)) ** (5 + 2 * f), 0, edgePowH(f))

@table(2)
def edgeSumH(f: Nat) -> Real:
    return near(sum(stir(f, k) * (1 / half(M(1)) ** 2) ** k for k in range(K)), 0)

@table(2)
def edgeSumL(f: Nat) -> Real:
    return horner(f, KS, edgeH, edgeL, 0, 0, (half(M(1)) ** 2) ** (KS - 1), edgeSumH(f))

@table(2)
def edgeDenH(f: Nat) -> Real:
    return top(edgePowH(f) * (ratioH(f, M(1))), 0)
@table(2)
def edgeDenL(f: Nat) -> Real:
    return mulL(edgePowH(f), edgePowL(f), ratioH(f, M(1)), ratioL(f, M(1)), edgeDenH(f))

@table(2)
def firstH(f: Nat) -> Real:
    return near((edgeSumH(f) + edgeSumL(f)) / (edgeDenH(f) + edgeDenL(f)), 0)
@table(2)
def firstL(f: Nat) -> Real:
    return divL(edgeSumH(f), edgeSumL(f), edgeDenH(f), edgeDenL(f), firstH(f))

@table(2, Mmax)
def baseH(f: Nat, m: Nat) -> Real:
    return top(ratioH(f, m) * firstH(f), 0)
@table(2, Mmax)
def baseL(f: Nat, m: Nat) -> Real:
    return mulL(ratioH(f, m), ratioL(f, m), firstH(f), firstL(f), baseH(f, m))

# The trial amplitude of a mode.
def own(s: Nat, f: Nat, m: Nat) -> Real:
    return (baseH(f, m) + baseL(f, m)) * (fracH(s, f, m) + fracL(s, f, m)) * (-9 * half(m) ** 2)

@table(2, Mmax)
def bothH(s: Nat, m: Nat) -> Real:
    return top(baseH(0, m) * fracH(s, 0, m) + baseH(1, m) * fracH(s, 1, m), 0) if m < M(s) else 0
@table(2, Mmax)
def bothL(s: Nat, m: Nat) -> Real:
    return dotL(baseH(0, m), baseL(0, m), fracH(s, 0, m), fracL(s, 0, m), baseH(1, m), baseL(1, m), fracH(s, 1, m), fracL(s, 1, m), bothH(s, m))

def amp(s: Nat, m: Nat) -> Real:
    return (bothH(s, m) + bothL(s, m)) * (-9 * half(m) ** 2)

# For the other wire, the blocks are expanded again in the short number t = m (m + 1) / 2. Z = slope * (t + offset).
@table(2)
def slopeH(s: Nat) -> Real:
    return top(qSqH(s) * 18 + 0, 0)
@table(2)
def slopeL(s: Nat) -> Real:
    return linL(qSqH(s), qSqL(s), 18, 0, slopeH(s))

@table(2)
def offsetH(s: Nat) -> Real:
    return top(kapH(s) * (-1 / 2) + (1 / 8), 0)
@table(2)
def offsetL(s: Nat) -> Real:
    return linL(kapH(s), kapL(s), -1 / 2, 1 / 8, offsetH(s))

@table(2, B + 1)
def up(s: Nat, k: Nat) -> Real:
    return real(1) + 0 if k == 0 else up(s, k - 1) * (real(slopeH(s)) + slopeL(s)) * ((k - 1) + 1) / (1)
@table(2, B + 1)
def upH(s: Nat, k: Nat) -> Real:
    return near(up(s, k), 0)
@table(2, B + 1)
def upL(s: Nat, k: Nat) -> Real:
    return (1 - upH(s, 0)) + 0 if k == 0 else divL(upH(s, k - 1) * slopeH(s) * ((k - 1) + 1), (upH(s, k - 1) * slopeL(s) + upL(s, k - 1) * (real(slopeH(s)) + slopeL(s))) * ((k - 1) + 1), 1, 0, upH(s, k))

@table(2, B + 1)
def down(s: Nat, k: Nat) -> Real:
    return real(1) + 0 if k == 0 else down(s, k - 1) * (real(offsetH(s)) + offsetL(s)) * (1) / ((k - 1) + 1)
@table(2, B + 1)
def downH(s: Nat, k: Nat) -> Real:
    return near(down(s, k), 0)
@table(2, B + 1)
def downL(s: Nat, k: Nat) -> Real:
    return (1 - downH(s, 0)) + 0 if k == 0 else divL(downH(s, k - 1) * offsetH(s) * (1), (downH(s, k - 1) * offsetL(s) + downL(s, k - 1) * (real(offsetH(s)) + offsetL(s))) * (1), (k - 1) + 1, 0, downH(s, k))

@table(2, B + 1)
def downTop(s: Nat, j: Nat) -> Real:
    return top(downH(s, j), abs(downH(s, j)) * real(2) ** (H // 2))

# Here c = 0 is the numerator and c = 1 the denominator.
@table(2, 2, 2, NB, B + 1)
def wholeH(s: Nat, f: Nat, c: Nat, b: Nat, k: Nat) -> Real:
    return near(inZ(1 - s, f, 1, b, k) + inZ(1 - s, f, 0, b, k), den(f, b, B, min(k + 1, B))) if c == 0 else top(inZ(1 - s, f, 2, b, k), 0)

def wholeL(s: Nat, f: Nat, c: Nat, b: Nat, k: Nat) -> Real:
    return inZ(1 - s, f, 1, b, k) - wholeH(s, f, c, b, k) + inZ(1 - s, f, 0, b, k) if c == 0 else inZ(1 - s, f, 2, b, k) - wholeH(s, f, c, b, k)

@table(2, 2, 2, NB, B + 1)
def scaledH(s: Nat, f: Nat, c: Nat, b: Nat, k: Nat) -> Real:
    return top(wholeH(s, f, c, b, k) * upH(s, k), 0)
@table(2, 2, 2, NB, B + 1)
def scaledL(s: Nat, f: Nat, c: Nat, b: Nat, k: Nat) -> Real:
    return mulL(wholeH(s, f, c, b, k), wholeL(s, f, c, b, k), upH(s, k), upL(s, k), scaledH(s, f, c, b, k))

@table(2, 2, 2, NB, B + 1)
def inTH(s: Nat, f: Nat, c: Nat, b: Nat, k: Nat) -> Real:
    return near(sum(scaledH(s, f, c, b, k + j) * downH(s, j) for j in range(B + 1 - k)) / factorial(k), den(f, b, B, min(k + 1, B)) * up(s, k) / factorial(k) if c == 0 else 0)

group = H // 80 + 1

# The exact products are summed in groups that are narrow enough to stay exact.
def slab(s: Nat, f: Nat, c: Nat, b: Nat, k: Nat, r: Nat, g: Nat) -> Real:
    return sum(scaledH(s, f, c, b, k + (g * group + j)) * (downTop(s, g * group + j) if r == 0 else downH(s, g * group + j) - downTop(s, g * group + j)) if g * group + j < B + 1 - k else 0 for j in range(group))

@table(2, 2, 2, NB, B + 1)
def inTL(s: Nat, f: Nat, c: Nat, b: Nat, k: Nat) -> Real:
    @table(2, B // group + 1)
    def exact(r: Nat, g: Nat) -> Real:
        return slab(s, f, c, b, k, r, g)
    @table(2, B // group + 1)
    def upper(r: Nat, g: Nat) -> Real:
        return top(exact(r, g), abs(inTH(s, f, c, b, k)) * factorial(k))
    return ((sum(upper(r, g) for r in range(2) for g in range(B // group + 1)) - inTH(s, f, c, b, k) * factorial(k)) + sum(exact(r, g) - upper(r, g) for r in range(2) for g in range(B // group + 1)) + sum(scaledH(s, f, c, b, k + j) * downL(s, j) + scaledL(s, f, c, b, k + j) * down(s, j) for j in range(B + 1 - k))) / factorial(k)

def polyH(s: Nat, f: Nat, c: Nat, b: Nat, k: Nat, x: Real) -> Real:
    return 0 if k == 0 else polyH(s, f, c, b, k - 1, x) * x + inTH(s, f, c, b, B + 1 - k)

def polyL(s: Nat, f: Nat, c: Nat, b: Nat, k: Nat, x: Real) -> Real:
    return 0 if k == 0 else polyL(s, f, c, b, k - 1, x) * x + inTL(s, f, c, b, B + 1 - k)

def degree(s: Nat, c: Nat, b: Nat) -> Nat:
    return 0 if c == 0 and JB(1 - s) <= b else B + 1

def blockH(s: Nat, f: Nat, c: Nat, b: Nat, m: Nat) -> Real:
    return polyH(s, f, c, b, degree(s, c, b), real(m) * (m + 1) / 2)

def blockL(s: Nat, f: Nat, c: Nat, b: Nat, m: Nat) -> Real:
    return polyL(s, f, c, b, degree(s, c, b), real(m) * (m + 1) / 2)

# Stirling's series is summed at the complex x = 1 / (shift + i zz)^2. tr is 2 Re x, and det is -|x|^2.
def shift(s: Nat, m: Nat) -> Real:
    return real((steps(s, m) + 1) * B) - 1

@table(2, Mmax)
def nuH(s: Nat, m: Nat) -> Real:
    return top(ZH(s, m) * 1 + (9 * shift(s, m) ** 2), 0) if m < M(s) else 0
@table(2, Mmax)
def nuL(s: Nat, m: Nat) -> Real:
    return linL(ZH(s, m), ZL(s, m), 1, 9 * shift(s, m) ** 2, nuH(s, m))

@table(2, Mmax)
def nuSqH(s: Nat, m: Nat) -> Real:
    return top(nuH(s, m) * nuH(s, m), 0) if m < M(s) else 0
@table(2, Mmax)
def nuSqL(s: Nat, m: Nat) -> Real:
    return mulL(nuH(s, m), nuL(s, m), nuH(s, m), nuL(s, m), nuSqH(s, m))

@table(2, Mmax)
def detH(s: Nat, m: Nat) -> Real:
    return near(((-81) + 0) / (nuSqH(s, m) + nuSqL(s, m)), 0) if m < M(s) else 0
@table(2, Mmax)
def detL(s: Nat, m: Nat) -> Real:
    return divL(-81, 0, nuSqH(s, m), nuSqL(s, m), detH(s, m))

@table(2, Mmax)
def trH(s: Nat, m: Nat) -> Real:
    return near(((18 * (9 * shift(s, m) ** 2 - ZH(s, m))) + (-18 * ZL(s, m))) / (nuSqH(s, m) + nuSqL(s, m)), 0) if m < M(s) else 0
@table(2, Mmax)
def trL(s: Nat, m: Nat) -> Real:
    return divL(18 * (9 * shift(s, m) ** 2 - ZH(s, m)), -18 * ZL(s, m), nuSqH(s, m), nuSqL(s, m), trH(s, m))

@table(2, Mmax)
def nuRootH(s: Nat, m: Nat) -> Real:
    return near(cbrt((3 * nuH(s, m)) + (3 * nuL(s, m))), 0) if m < M(s) else 0
@table(2, Mmax)
def nuRootL(s: Nat, m: Nat) -> Real:
    return cbrtL(3 * nuH(s, m), 3 * nuL(s, m), nuRootH(s, m))

@table(2, Mmax)
def nuPowH(s: Nat, m: Nat) -> Real:
    return top(nuRootH(s, m) * (-detH(s, m)), 0) if m < M(s) else 0
@table(2, Mmax)
def nuPowL(s: Nat, m: Nat) -> Real:
    return mulL(nuRootH(s, m), nuRootL(s, m), -detH(s, m), -detL(s, m), nuPowH(s, m))

@table(2, Mmax)
def endsH(s: Nat, m: Nat) -> Real:
    return top((ZH(s, m) + (3 * shift(s, m) - 1) ** 2) * (ZH(s, m) + (3 * shift(s, m) + 2) ** 2), 0) if m < M(s) else 0
@table(2, Mmax)
def endsL(s: Nat, m: Nat) -> Real:
    return mulL(ZH(s, m) + (3 * shift(s, m) - 1) ** 2, ZL(s, m), ZH(s, m) + (3 * shift(s, m) + 2) ** 2, ZL(s, m), endsH(s, m))

@table(2, Mmax)
def alphaH(s: Nat, m: Nat) -> Real:
    return top(nuPowH(s, m) * endsH(s, m), 0) if m < M(s) else 0
@table(2, Mmax)
def alphaL(s: Nat, m: Nat) -> Real:
    return mulL(nuPowH(s, m), nuPowL(s, m), endsH(s, m), endsL(s, m), alphaH(s, m))

@table(2, Mmax)
def startsH(s: Nat, m: Nat) -> Real:
    return top((ZH(s, m) + 1) * (ZH(s, m) + 4), 0) if m < M(s) else 0
@table(2, Mmax)
def startsL(s: Nat, m: Nat) -> Real:
    return mulL(ZH(s, m) + 1, ZL(s, m), ZH(s, m) + 4, ZL(s, m), startsH(s, m))

@table(2, Mmax)
def wallH(s: Nat, m: Nat) -> Real:
    return top(EEH(s, m) * (1 + EEH(s, m)), 1) if m < M(s) else 0
@table(2, Mmax)
def wallL(s: Nat, m: Nat) -> Real:
    return mulL(EEH(s, m), EEL(s, m), 1 + EEH(s, m), EEL(s, m), wallH(s, m))

@table(2, Mmax)
def wallZH(s: Nat, m: Nat) -> Real:
    return top((1 + wallH(s, m)) * ZH(s, m), 0) if m < M(s) else 0
@table(2, Mmax)
def wallZL(s: Nat, m: Nat) -> Real:
    return mulL(1 + wallH(s, m), wallL(s, m), ZH(s, m), ZL(s, m), wallZH(s, m))

@table(2, Mmax)
def wallQH(s: Nat, m: Nat) -> Real:
    return top(wallZH(s, m) * qFourH(s), 0) if m < M(s) else 0
@table(2, Mmax)
def wallQL(s: Nat, m: Nat) -> Real:
    return mulL(wallZH(s, m), wallZL(s, m), qFourH(s), qFourL(s), wallQH(s, m))

@table(2, Mmax)
def betaH(s: Nat, m: Nat) -> Real:
    return near(((3 * half(m) ** 2 * wallQH(s, m)) + (3 * half(m) ** 2 * wallQL(s, m))) / (startsH(s, m) + startsL(s, m)), 0) if m < M(s) else 0
@table(2, Mmax)
def betaL(s: Nat, m: Nat) -> Real:
    return divL(3 * half(m) ** 2 * wallQH(s, m), 3 * half(m) ** 2 * wallQL(s, m), startsH(s, m), startsL(s, m), betaH(s, m))

# x^(j + 1) = lucas(j + 1) x + det lucas(j).
@table(2, Mmax)
def luc3H(s: Nat, m: Nat) -> Real:
    return top(trH(s, m) * trH(s, m) + detH(s, m) * 1, 0) if m < M(s) else 0
@table(2, Mmax)
def luc3L(s: Nat, m: Nat) -> Real:
    return dotL(trH(s, m), trL(s, m), trH(s, m), trL(s, m), detH(s, m), detL(s, m), 1, 0, luc3H(s, m))

@table(2, Mmax)
def luc4H(s: Nat, m: Nat) -> Real:
    return top(trH(s, m) * luc3H(s, m) + detH(s, m) * trH(s, m), 0) if m < M(s) else 0
@table(2, Mmax)
def luc4L(s: Nat, m: Nat) -> Real:
    return dotL(trH(s, m), trL(s, m), luc3H(s, m), luc3L(s, m), detH(s, m), detL(s, m), trH(s, m), trL(s, m), luc4H(s, m))

@table(2, Mmax)
def luc5H(s: Nat, m: Nat) -> Real:
    return top(trH(s, m) * luc4H(s, m) + detH(s, m) * luc3H(s, m), 0) if m < M(s) else 0
@table(2, Mmax)
def luc5L(s: Nat, m: Nat) -> Real:
    return dotL(trH(s, m), trL(s, m), luc4H(s, m), luc4L(s, m), detH(s, m), detL(s, m), luc3H(s, m), luc3L(s, m), luc5H(s, m))

# Left out here: 140 repetitive lines, which define luc6H, luc6L, luc7H, luc7L, luc8H, luc8L, luc9H, luc9L, luc10H, luc10L, luc11H, luc11L and more.

def lucasH(s: Nat, m: Nat, j: Nat) -> Real:
    return 0 if j == 0 else 1 if j == 1 else trH(s, m) if j == 2 else luc3H(s, m) if j == 3 else luc4H(s, m) if j == 4 else luc5H(s, m) if j == 5 else luc6H(s, m) if j == 6 else luc7H(s, m) if j == 7 else luc8H(s, m) if j == 8 else luc9H(s, m) if j == 9 else luc10H(s, m) if j == 10 else luc11H(s, m) if j == 11 else luc12H(s, m) if j == 12 else luc13H(s, m) if j == 13 else luc14H(s, m) if j == 14 else luc15H(s, m) if j == 15 else luc16H(s, m) if j == 16 else luc17H(s, m) if j == 17 else luc18H(s, m) if j == 18 else luc19H(s, m) if j == 19 else luc20H(s, m) if j == 20 else luc21H(s, m) if j == 21 else luc22H(s, m) if j == 22 else luc23H(s, m) if j == 23 else luc24H(s, m) if j == 24 else luc25H(s, m)

def lucasL(s: Nat, m: Nat, j: Nat) -> Real:
    return 0 if j == 0 else 0 if j == 1 else trL(s, m) if j == 2 else luc3L(s, m) if j == 3 else luc4L(s, m) if j == 4 else luc5L(s, m) if j == 5 else luc6L(s, m) if j == 6 else luc7L(s, m) if j == 7 else luc8L(s, m) if j == 8 else luc9L(s, m) if j == 9 else luc10L(s, m) if j == 10 else luc11L(s, m) if j == 11 else luc12L(s, m) if j == 12 else luc13L(s, m) if j == 13 else luc14L(s, m) if j == 14 else luc15L(s, m) if j == 15 else luc16L(s, m) if j == 16 else luc17L(s, m) if j == 17 else luc18L(s, m) if j == 18 else luc19L(s, m) if j == 19 else luc20L(s, m) if j == 20 else luc21L(s, m) if j == 21 else luc22L(s, m) if j == 22 else luc23L(s, m) if j == 23 else luc24L(s, m) if j == 24 else luc25L(s, m)

@table(2, Mmax, 2)
def backH(s: Nat, m: Nat, o: Nat) -> Real:
    return top(detH(s, m) * lucasH(s, m, 23 + o), 0) if m < M(s) else 0
@table(2, Mmax, 2)
def backL(s: Nat, m: Nat, o: Nat) -> Real:
    return mulL(detH(s, m), detL(s, m), lucasH(s, m, 23 + o), lucasL(s, m, 23 + o), backH(s, m, o))

# The trial amplitude, less the amplitude that the other wire induces.
def finish(s: Nat, m: Nat, gH: Real, gL: Real, n0H: Real, n0L: Real, d0H: Real, d0L: Real, n1H: Real, n1L: Real, d1H: Real, d1L: Real) -> Real:
    kH = top(alphaH(s, m) * gH, 0)
    kL = mulL(alphaH(s, m), alphaL(s, m), gH, gL, kH)
    aH = top(d0H * d1H, 0)
    aL = mulL(d0H, d0L, d1H, d1L, aH)
    bH = top(kH * aH, 0)
    bL = mulL(kH, kL, aH, aL, bH)
    cH = near((betaH(s, m) + betaL(s, m)) / (bH + bL), 0)
    cL = divL(betaH(s, m), betaL(s, m), bH, bL, cH)
    oH = near(sqrt(cH + cL), 0)
    oL = sqrtL(cH, cL, oH)
    eH = top(kH * n0H + (-243) * n1H, 0)
    eL = dotL(kH, kL, n0H, n0L, -243, 0, n1H, n1L, eH)
    return bothL(s, m) * (-9 * half(m) ** 2) - mulL(oH, oL, eH, eL, bothH(s, m) * (-9 * half(m) ** 2)) if abs((oH + oL) * ((kH + kL) * (n0H + n0L))) + abs((oH + oL) * (-243 * (n1H + n1L))) < cap else 1

def sweep(s: Nat, m: Nat, b: Nat, gH: Real, gL: Real, n0H: Real, n0L: Real, d0H: Real, d0L: Real, n1H: Real, n1L: Real, d1H: Real, d1L: Real) -> Real:
    e0X = blockH(s, 0, 1, b, m)
    e0H = top(e0X, 0)
    e0L = linL(e0X, blockL(s, 0, 1, b, m), 1, 0, e0H)
    e1X = blockH(s, 1, 1, b, m)
    e1H = top(e1X, 0)
    e1L = linL(e1X, blockL(s, 1, 1, b, m), 1, 0, e1H)
    c0X = blockH(s, 0, 0, b, m)
    c0H = top(c0X, abs(e0H) / (9 * zz(s, m) ** 2))
    c0L = linL(c0X, blockL(s, 0, 0, b, m), 1, 0, c0H)
    c1X = blockH(s, 1, 0, b, m)
    c1H = top(c1X, abs(e1H) / (9 * zz(s, m) ** 2))
    c1L = linL(c1X, blockL(s, 1, 0, b, m), 1, 0, c1H)
    D0H = top(d0H * e0H, 0)
    D0L = mulL(d0H, d0L, e0H, e0L, D0H)
    D1H = top(d1H * e1H, 0)
    D1L = mulL(d1H, d1L, e1H, e1L, D1H)
    N0H = top(n0H * e0H + c0H * d0H, abs(D0H) / (9 * zz(s, m) ** 2))
    N0L = dotL(n0H, n0L, e0H, e0L, c0H, c0L, d0H, d0L, N0H)
    N1H = top(n1H * e1H + c1H * d1H, abs(D1H) / (9 * zz(s, m) ** 2))
    N1L = dotL(n1H, n1L, e1H, e1L, c1H, c1L, d1H, d1L, N1H)
    return finish(s, m, gH, gL, N0H, N0L, D0H, D0L, N1H, N1L, D1H, D1L) if b == 0 else sweep(s, m, b - 1, gH, gL, N0H, N0L, D0H, D0L, N1H, N1L, D1H, D1L)

# The squared modulus of 1 + v x + det u.
def modulus(s: Nat, m: Nat, vH: Real, vL: Real, uH: Real, uL: Real) -> Real:
    aH = top(detH(s, m) * uH + 1 * 1, 0)
    aL = dotL(detH(s, m), detL(s, m), uH, uL, 1, 0, 1, 0, aH)
    bH = top(trH(s, m) * vH + aH * 1, 0)
    bL = dotL(trH(s, m), trL(s, m), vH, vL, aH, aL, 1, 0, bH)
    cH = top((-detH(s, m)) * vH, 0)
    cL = mulL(-detH(s, m), -detL(s, m), vH, vL, cH)
    gH = top(aH * bH + cH * vH, 0)
    gL = dotL(aH, aL, bH, bL, cH, cL, vH, vL, gH)
    return sweep(s, m, steps(s, m), gH, gL, 0, 0, 1, 0, 0, 0, 1, 0)

def strideH(s: Nat, m: Nat, b: Nat, o: Nat, vH: Real, uH: Real) -> Real:
    return sum(stirH(0, 24 * b + 1 + j) * lucasH(s, m, j + o) for j in range(24)) + vH * lucasH(s, m, 24 + o) + uH * backH(s, m, o)

def strideL(s: Nat, m: Nat, b: Nat, o: Nat, vH: Real, vL: Real, uH: Real, uL: Real) -> Real:
    return sum(stirH(0, 24 * b + 1 + j) * lucasL(s, m, j + o) + stirL(0, 24 * b + 1 + j) * (lucasH(s, m, j + o) + lucasL(s, m, j + o)) for j in range(24)) + (vH * lucasL(s, m, 24 + o) + vL * (lucasH(s, m, 24 + o) + lucasL(s, m, 24 + o))) + (uH * backL(s, m, o) + uL * (backH(s, m, o) + backL(s, m, o)))

# Clenshaw's recurrence: `leading` takes the large terms 24 at a time, after `trailing` has taken the small ones.
def leading(s: Nat, m: Nat, b: Nat, vH: Real, vL: Real, uH: Real, uL: Real) -> Real:
    VX = strideH(s, m, b, 1, vH, uH)
    VH = top(VX, G(1) ** (24 * b + 1))
    VL = linL(VX, strideL(s, m, b, 1, vH, vL, uH, uL), 1, 0, VH)
    UX = strideH(s, m, b, 0, vH, uH)
    UH = top(UX, G(1) ** (24 * b + 2))
    UL = linL(UX, strideL(s, m, b, 0, vH, vL, uH, uL), 1, 0, UH)
    return modulus(s, m, VH, VL, UH, UL) if b == 0 else leading(s, m, b - 1, VH, VL, UH, UL)

def spare(k: Nat) -> Nat: ...

@table(KS, 3)
def blur(k: Nat, i: Nat) -> Real:
    return tiny * G(1) ** (k + 1) / real(2) ** (k * par(15) // 100) if i == 0 else real(2) ** spare(k) / G(1) ** i

def clenshaw(k: Nat, p: Real, r: Real, v: Real, u: Real) -> Real:
    return trim(stir(0, k) + trim(p, blur(k, 1)) * v + trim(r, blur(k, 2)) * u, blur(k - 1, 0))

def trailing(s: Nat, m: Nat, k: Nat, p: Real, r: Real, v: Real, u: Real) -> Real:
    return leading(s, m, NG, 0, v, 0, u) if k == 0 else trailing(s, m, k - 1, p, r, clenshaw(24 * (NG + 1) + k, p, r, v, u), v)

@table(2, Mmax)
def miss(s: Nat, m: Nat) -> Real:
    return trailing(s, m, KS - 1 - 24 * (NG + 1), trH(s, m) + trL(s, m), detH(s, m) + detL(s, m), 0, 0) if m < M(s) else 0

assert all(W(1) ** 2 < shift(s, m) ** 2 + zz(s, m) ** 2 and miss(s, m) < 1 and JB(1 - s) <= steps(s, m) + 1 for s in range(2) for m in range(M(s)))

@table(2, Mmax)
def slack(s: Nat, m: Nat) -> Real:
    return 2 * eta * (abs(own(s, 0, m)) + abs(own(s, 1, m)) + cap)

@table(2)
def head(s: Nat) -> Real:
    return show(sum(zz(s, m) / (1 + EE(s, m)) * (amp(s, m) * miss(s, m)) for m in range(M(s))))

@table(2)
def headErr(s: Nat) -> Real:
    return show(sum(zz(s, m) * (slack(s, m) * (abs(amp(s, m)) + abs(miss(s, m)) + slack(s, m))) for m in range(M(s))))

@table(2)
def headRes(s: Nat) -> Real:
    return show(sum(zz(s, m) * (abs(miss(s, m)) + slack(s, m)) ** 2 for m in range(M(s))))

# ---- All the other modes, by series in x = 1 / w^2 with error bounds.

# The error of a truncated product of series that have norms na, nb and errors ea, eb.
def mulErr(e: Real, na: Real, ea: Real, nb: Real, eb: Real) -> Real:
    return ea * (nb + eb) + na * eb + e * na * nb

# The later terms of a product need fewer bits of their factors. There are 12 grades.
def grade(n: Nat) -> Nat:
    return 12 * n // K

@table(K)
def Lp(k: Nat) -> Real:
    return Yp(0, k) / Xp(0, k)

@table(2, 12, K)
def tol(s: Nat, t: Nat, k: Nat) -> Real:
    return tiny * Lp(t * K // 12 - k) / Xp(s, k)

# The same for a factor that will be multiplied by the small residual.
@table(12, K)
def soft(t: Nat, k: Nat) -> Real:
    return tiny * (Lp(t * K // 12 - k) + 1 / (1 / coarse + 1 / Lp(K - 1 - k)))

@table(2, 65, Jmax)
def baby(f: Nat, k: Nat, i: Nat) -> Real:
    return (root(f, i) ** 2) ** k

@table(2, K // 64 + 1)
def giantTol(s: Nat, k: Nat) -> Real:
    return tiny * (9 * G(s)) ** (64 * k)

@table(2, 2, K // 64 + 1, Jmax)
def giant(s: Nat, f: Nat, k: Nat, i: Nat) -> Real:
    return coef(s, f, i) if k == 0 else trim(giant(s, f, k - 1, i) * baby(f, 64, i), giantTol(s, k))

@table(2, 2, K)
def mom(s: Nat, f: Nat, k: Nat) -> Real:
    return sum(giant(s, f, k // 64, i) * baby(f, k % 64, i) for i in range(JB(s) * B)) / real(9) ** k

@table(2, 2, K1 // 64 + 1, Jmax)
def giantH(s: Nat, f: Nat, k: Nat, i: Nat) -> Real:
    return near(giant(s, f, k, i), cap / 1024 * (9 * G(s)) ** (64 * k))

@table(2, 2, K1 // 64 + 1, Jmax)
def giantL(s: Nat, f: Nat, k: Nat, i: Nat) -> Real:
    return coef(s, f, i) - giantH(s, f, 0, i) if k == 0 else trim(linL(giantH(s, f, k - 1, i), giantL(s, f, k - 1, i), baby(f, 64, i), 0, giantH(s, f, k, i)), giantTol(s, k))

@table(2, 2, K1)
def momH(s: Nat, f: Nat, k: Nat) -> Real:
    return near(mom(s, f, k), cap / 1024 * G(s) ** k)

@table(2, 2, K1)
def momL(s: Nat, f: Nat, k: Nat) -> Real:
    return divL(sum(giantH(s, f, k // 64, i) * baby(f, k % 64, i) for i in range(JB(s) * B)), sum(giantL(s, f, k // 64, i) * baby(f, k % 64, i) for i in range(JB(s) * B)), real(9) ** k, 0, momH(s, f, k))

@table(2, 2, 12, K)
def stirCut(s: Nat, f: Nat, t: Nat, k: Nat) -> Real:
    return trim(stir(f, k), tol(s, t, k))

@table(2, 2, 12, K)
def momCut(s: Nat, f: Nat, t: Nat, k: Nat) -> Real:
    return trim(mom(s, f, k), tol(s, t, k))

@table(2, 2, K1)
def serTop(s: Nat, f: Nat, n: Nat) -> Real:
    return sum(stirH(f, k) * momH(s, f, n - k) for k in range(n + 1))

@table(2, 2, K1)
def serH(s: Nat, f: Nat, n: Nat) -> Real:
    return top(serTop(s, f, n), G(s) ** n)

@table(2, 2, K1)
def serL(s: Nat, f: Nat, n: Nat) -> Real:
    return (serTop(s, f, n) - serH(s, f, n)) + sum(stirH(f, k) * momL(s, f, n - k) + stirL(f, k) * momCut(s, f, grade(n), n - k) for k in range(n + 1))

@table(2, 2, K)
def ser(s: Nat, f: Nat, n: Nat) -> Real:
    return serH(s, f, n) + serL(s, f, n) if n < K1 else sum(stirCut(s, f, grade(n), k) * momCut(s, f, grade(n), n - k) for k in range(n + 1))

@table(2, 2)
def serErr(s: Nat, f: Nat) -> Real:
    return mulErr(eps(s), sum(abs(stir(f, k)) * Yp(s, k) for k in range(K)), 3 * eta, sum(abs(mom(s, f, k)) * Yp(s, k) for k in range(K)), sum(abs(coef(s, f, i)) * ((pole(f, i) * X(s)) ** K / (1 - pole(f, i) * X(s))) for i in range(JB(s) * B)))

@table(2, 2, K)
def cross(s: Nat, f: Nat, k: Nat) -> Real:
    return ser(1 - s, f, k) * (-1 / q(s) ** 2) ** k

@table(2, 2, K)
def crossHat(s: Nat, f: Nat, k: Nat) -> Real:
    return trim(cross(s, f, k) / poch(4 + f, k), tiny / (Xp(s, k) * poch(4 + f, k)))

@table(2, K)
def expo(s: Nat, k: Nat) -> Real:
    return real(1) + 0 if k == 0 else expo(s, k - 1) * (real(kapH(s)) + kapL(s)) * (1) / ((k - 1) + 1)
@table(2, K1)
def expoH(s: Nat, k: Nat) -> Real:
    return near(expo(s, k), G(s) ** k / factorial(k))
@table(2, K1)
def expoL(s: Nat, k: Nat) -> Real:
    return (1 - expoH(s, 0)) + 0 if k == 0 else divL(expoH(s, k - 1) * kapH(s) * (1), (expoH(s, k - 1) * kapL(s) + expoL(s, k - 1) * (real(kapH(s)) + kapL(s))) * (1), (k - 1) + 1, 0, expoH(s, k))

@table(2, K)
def expoTol(s: Nat, j: Nat) -> Real:
    return tiny / ((K + 2) * X(s)) ** j

@table(2, 12, K)
def expoCut(s: Nat, t: Nat, j: Nat) -> Real:
    return trim(expo(s, j), expoTol(s, j) * Lp(t * K // 12 - j))

@table(2, 2)
def gain(s: Nat, f: Nat) -> Real:
    return sign(f) * exp(log(q(s)) * (2 - 2 * T(f)))

@table(2, 2)
def gainCubeH(s: Nat, f: Nat) -> Real:
    return near(((QQ(s) ** (2 + 2 * f)) + 0) / ((QQ(1 - s) ** (2 + 2 * f)) + 0), 0)
@table(2, 2)
def gainCubeL(s: Nat, f: Nat) -> Real:
    return divL(QQ(s) ** (2 + 2 * f), 0, QQ(1 - s) ** (2 + 2 * f), 0, gainCubeH(s, f))

@table(2, 2)
def gainAbsH(s: Nat, f: Nat) -> Real:
    return near(cbrt(gainCubeH(s, f) + gainCubeL(s, f)), 0)
@table(2, 2)
def gainAbsL(s: Nat, f: Nat) -> Real:
    return cbrtL(gainCubeH(s, f), gainCubeL(s, f), gainAbsH(s, f))

@table(2, 2, K1)
def inward(s: Nat, f: Nat, k: Nat) -> Real:
    return real(1) + 0 if k == 0 else inward(s, f, k - 1) * (real(gainCubeH(s, 0)) + gainCubeL(s, 0)) * (-3) / (4 + f + 3 * (k - 1))
@table(2, 2, K1)
def inwardH(s: Nat, f: Nat, k: Nat) -> Real:
    return near(inward(s, f, k), 0)
@table(2, 2, K1)
def inwardL(s: Nat, f: Nat, k: Nat) -> Real:
    return (1 - inwardH(s, f, 0)) + 0 if k == 0 else divL(inwardH(s, f, k - 1) * gainCubeH(s, 0) * (-3), (inwardH(s, f, k - 1) * gainCubeL(s, 0) + inwardL(s, f, k - 1) * (real(gainCubeH(s, 0)) + gainCubeL(s, 0))) * (-3), 4 + f + 3 * (k - 1), 0, inwardH(s, f, k))

@table(2, 2, K1)
def outward(s: Nat, f: Nat, k: Nat) -> Real:
    return real(gainAbsH(s, f)) + gainAbsL(s, f) if k == 0 else outward(s, f, k - 1) * (real(1) + 0) * (4 + f + 3 * (k - 1)) / (3)
@table(2, 2, K1)
def outwardH(s: Nat, f: Nat, k: Nat) -> Real:
    return near(outward(s, f, k), 0)
@table(2, 2, K1)
def outwardL(s: Nat, f: Nat, k: Nat) -> Real:
    return (gainAbsH(s, f) - outwardH(s, f, 0)) + gainAbsL(s, f) if k == 0 else divL(outwardH(s, f, k - 1) * 1 * (4 + f + 3 * (k - 1)), (outwardH(s, f, k - 1) * 0 + outwardL(s, f, k - 1) * (real(1) + 0)) * (4 + f + 3 * (k - 1)), 3, 0, outwardH(s, f, k))

@table(2, 2, K1)
def crossHatH(s: Nat, f: Nat, k: Nat) -> Real:
    return top(serH(1 - s, f, k) * inwardH(s, f, k), cap / 1024 * G(s) ** k / factorial(k))
@table(2, 2, K1)
def crossHatL(s: Nat, f: Nat, k: Nat) -> Real:
    return mulL(serH(1 - s, f, k), serL(1 - s, f, k), inwardH(s, f, k), inwardL(s, f, k), crossHatH(s, f, k))

@table(2, 2, K1)
def movedTop(s: Nat, f: Nat, n: Nat) -> Real:
    return sum(crossHatH(s, f, k) * expoH(s, n - k) for k in range(n + 1))

@table(2, K1)
def expoLow(s: Nat, j: Nat) -> Real:
    return trim(expoL(s, j), expoTol(s, j))

def resLong(s: Nat, f: Nat, n: Nat) -> Real:
    cX = movedTop(s, f, n)
    cH = top(cX, 0)
    cL = linL(cX, sum(crossHatH(s, f, k) * expoLow(s, n - k) + crossHatL(s, f, k) * expoCut(s, 0, n - k) for k in range(n + 1)), 1, 0, cH)
    return serL(s, f, n) - mulL(cH, cL, sign(f) * outwardH(s, f, n), sign(f) * outwardL(s, f, n), serH(s, f, n))

@table(2, 2, K)
def res(s: Nat, f: Nat, n: Nat) -> Real:
    return resLong(s, f, n) if n < K1 else ser(s, f, n) - gain(s, f) * (poch(4 + f, n) * sum(crossHat(s, f, k) * expoCut(s, grade(n), n - k) for k in range(n + 1)))

@table(2)
def shiftErr(s: Nat) -> Real:
    return 2 * eps(s) * (1 / (1 - kap(s) * Y(s)) ** (K + 2))

@table(2, 2)
def resErr(s: Nat, f: Nat) -> Real:
    return serErr(s, f) + abs(gain(s, f)) * (2 * serErr(1 - s, f) + shiftErr(s) * sum(abs(cross(s, f, k)) * Yp(s, k) for k in range(K)))

# The series of sqrt(1 - kap x).
@table(2, K)
def sqr(s: Nat, k: Nat) -> Real:
    return 1 if k == 0 else sqr(s, k - 1) * kap(s) * (real(k - 1) - 1 / 2) / k

@table(2, 12, K)
def softTol(s: Nat, t: Nat, k: Nat) -> Real:
    return soft(t, k) / Xp(s, k)

@table(2, 12, K)
def sqrCut(s: Nat, t: Nat, k: Nat) -> Real:
    return trim(sqr(s, k), softTol(s, t, k))

@table(2, 2, K)
def serCut(s: Nat, f: Nat, k: Nat) -> Real:
    return trim(ser(s, f, k), softTol(s, 0, k))

@table(2, 2, K)
def left(s: Nat, f: Nat, n: Nat) -> Real:
    return sum(sqrCut(s, grade(n), k) * serCut(s, f, n - k) for k in range(n + 1))

@table(2, 2)
def leftErr(s: Nat, f: Nat) -> Real:
    return mulErr(eps(s), sum(abs(sqr(s, k)) * Yp(s, k) for k in range(K)), shiftErr(s), sum(abs(ser(s, f, k)) * Yp(s, k) for k in range(K)), serErr(s, f))

@table(2, 2, 12, K)
def leftCut(s: Nat, f: Nat, t: Nat, k: Nat) -> Real:
    return trim(left(s, f, k), softTol(s, t, k))

@table(2, 2, 12, K)
def resCut(s: Nat, f: Nat, t: Nat, k: Nat) -> Real:
    return trim(res(s, f, k), tol(s, t, k))

@table(2, 2, 2, K)
def term(s: Nat, f: Nat, g: Nat, n: Nat) -> Real:
    return sum(leftCut(s, f, grade(n), k) * resCut(s, g, grade(n), n - k) for k in range(n + 1))

# As in the Euler-Maclaurin formula, `anti` is the series whose differences are these terms.
@table(12, K)
def shCut(t: Nat, j: Nat) -> Real:
    return trim(sh(j), soft(t, j) * unit(j))

def decay(f: Nat, g: Nat) -> Real:
    return 2 * T(f) + 2 * T(g) - 4

@table(2, 2, 2, K)
def antiTol(s: Nat, f: Nat, g: Nat, k: Nat) -> Real:
    return tiny / (Xp(s, k) * poch(4 + 2 * (f + g), 2 * k))

@table(2, 2, 2, K)
def termHat(s: Nat, f: Nat, g: Nat, k: Nat) -> Real:
    return trim(term(s, f, g, k) / (poch(4 + 2 * (f + g), 2 * k) * (decay(f, g) + 2 * k)), antiTol(s, f, g, k))

@table(2, 2, 2, K)
def antiHat(s: Nat, f: Nat, g: Nat, n: Nat) -> Real:
    return trim(termHat(s, f, g, n) - sum(antiHat(s, f, g, k) * shCut(grade(n), n - k) for k in range(n)), antiTol(s, f, g, n))

@table(2, 2, 2, K)
def anti(s: Nat, f: Nat, g: Nat, k: Nat) -> Real:
    return antiHat(s, f, g, k) * poch(4 + 2 * (f + g), 2 * k)

def part(s: Nat, f: Nat, g: Nat) -> Real:
    return exp(log(M(s)) * -decay(f, g)) * sum(anti(s, f, g, k) * (1 / real(M(s)) ** 2) ** k for k in range(K))

def partErr(s: Nat, f: Nat, g: Nat) -> Real:
    return (mulErr(eps(s), sum(abs(left(s, f, k)) * Yp(s, k) for k in range(K)), leftErr(s, f), sum(abs(res(s, g, k)) * Yp(s, k) for k in range(K)), resErr(s, g)) + spill(s) * sum(abs(anti(s, f, g, k)) * Yp(s, k) for k in range(K))) / M(s)

@table(2)
def tail(s: Nat) -> Real:
    return show(q(s) * sum(part(s, f, g) for f in range(2) for g in range(2)))

@table(2)
def tailErr(s: Nat) -> Real:
    return show(q(s) * sum(partErr(s, f, g) for f in range(2) for g in range(2)))

@table(2)
def tailRes(s: Nat) -> Real:
    return show(q(s) * sum(sum(abs(res(s, f, k)) * Xp(s, k) for k in range(K)) + resErr(s, f) for f in range(2)) ** 2 / M(s))

# ---- Temple's inequality and the variational principle.

energy = show(sum(ell(s) ** 2 / pi * (head(s) + tail(s)) for s in range(2)))
energyErr = show(sum(ell(s) ** 2 / pi * (headErr(s) + tailErr(s)) for s in range(2)))
residual = show(sum(ell(s) ** 2 / pi * (headRes(s) + tailRes(s)) for s in range(2)))
size = show((abs(amp(0, 0)) - slack(0, 0)) / 2)
threshold = (pi * half(0) / ell(0)) ** 2

# A change of `gap` in the energy changes the lowest mode's term of the form by at least this much.
room = gap * (ell(1) / (4 * sqrt(threshold - lo) * threshold)) * size ** 2

assert 0 < size and 16 * residual + energyErr - energy < room and energy + energyErr < room
```

The certificate's arrays, by value or by size: par = [5788, 2436, 353, 17, 84, 10656, 10531, 4877, 803, 433, 15, 427, 2679, 55, 10, 24, 16384]; JB = [7, 7]; M = [7413, 5931]; W = [7412.0, 5929.0]; G = [33554432.0, 16777216.0]; stretch = 3.5787541036191914; word: 2 × 2 × 2471 × 168; steps: 2 × 7414; spare: 2436.

The calls to `show` printed:

```text
[6.998553013058801460084704e-6404 +/- 3.40e-6429]
[-2.026203412004525678910704e-3208 +/- 3.70e-3234]
[3.165939802855748118840336e-3208 +/- 3.15e-3233]
[9.999196381503052266468705e-6400 +/- 4.52e-6425]
[1.269239486649571875266719e-6399 +/- 9.51e-6425]
[5.369593764252435074719830e-6414 +/- 3.51e-6440]
[8.458975756269681957060674e-6414 +/- 4.40e-6439]
[3.151134626497190319548390e-3213 +/- 2.99e-3238]
[-4.620807721576414110420023e-3213 +/- 3.93e-3238]
[1.930053680229508852616237e-6408 +/- 5.28e-6410]
[2.732259677343709916106903e-6408 +/- 7.07e-6410]
[1.517577380731006357055845e-6416 +/- 3.79e-6441]
[1.871364822649477471686075e-6416 +/- 2.98e-6441]
[6.360504810852372840998346e-6401 +/- 1.57e-6397]
[1.442129130915455365678082e-6400 +/- 7.80e-6411]
[8.602715206079081174756242e-6415 +/- 2.72e-6440]
[0.5000000000000000000000000 +/- 3e-30]
```

## Proof

Comments that start with `-->` or `/->` are Lean's own output: what is new in the first goal and its hypotheses before the next tactic, apart from very long entries. In them, … is a subterm that hasn't changed since that goal or hypothesis was last shown.

```lean
/-!
# Two-sided bounds for the crossed wires

* Sections 1, 3 and 4: `Claim E` holds exactly when an explicit quadratic form `form` on the amplitudes of the
  transverse modes, at the four sides of the junction, is nonnegative.
* Section 2: by Temple's inequality, one trial sequence and its residual decide the sign of that form.
* Sections 5 to 7: the trial sequence is made of ratios of Gamma functions, which have the corners' singularities.
  The form's coupling sums them in closed form, and they have series with explicit errors.
* Sections 8 to 12: `numerics.py` computes the trial energy and the residual, summed over all modes.
-/

noncomputable section
namespace Cross
open Real MeasureTheory Filter Topology Finset

/-! ## 1. Transverse modes, and the quadratic form on their amplitudes -/

def hf (m : ℕ) : ℝ := m + 1 / 2
/-- The wave number of the `m`th even mode of a wire of half width `a`. -/
def al (a : ℝ) (m : ℕ) : ℝ := π * hf m / a
/-- Its rate of decay along the wire at energy `E`. -/
def ga (a E : ℝ) (m : ℕ) : ℝ := √(al a m ^ 2 - E)
def ker (a b E : ℝ) (m n : ℕ) : ℝ := 1 / (al a m ^ 2 + al b n ^ 2 - E)
def dg (a b E : ℝ) (m : ℕ) : ℝ := b / 2 * ga a E m * (1 + tanh (ga a E m * b)) / al a m ^ 2
def rowSum (a b E : ℝ) (m : ℕ) : ℝ := b / 2 * tanh (ga a E m * b) / ga a E m
/-- The least value of `H - E` among functions with given amplitudes on the sides of the junction. -/
def form (a b E : ℝ) (N : ℕ) (x y : ℕ → ℝ) : ℝ :=
  ∑ m ∈ range N, dg a b E m * x m ^ 2 + ∑ n ∈ range N, dg b a E n * y n ^ 2
    - 2 * ∑ m ∈ range N, ∑ n ∈ range N, ker a b E m n * (x m * y n)
def Pos (a b E : ℝ) : Prop := ∀ N x y, 0 ≤ form a b E N x y

structure Ok (a b E : ℝ) : Prop where
  ha : 0 < a
  hb : 0 < b
  hE : 0 < E
  la : E < al a 0 ^ 2
  lb : E < al b 0 ^ 2

def Sn (a : ℝ) (m : ℕ) (x : ℝ) : ℝ := sin (al a m * (a - x))
def Cs (a : ℝ) (m : ℕ) (x : ℝ) : ℝ := cos (al a m * (a - x))

variable {a b E : ℝ}

lemma Ok.symm (h : Ok a b E) : Ok b a E := ⟨h.hb, h.ha, h.hE, h.lb, h.la⟩
lemma hf_pos (m : ℕ) : 0 < hf m := by unfold hf; /-> ⊢ 0 < ↑m + 1 / 2 -/ positivity
lemma hf_mono {m n : ℕ} (h : m ≤ n) : hf m ≤ hf n := by unfold hf; /-> ⊢ ↑m + 1 / 2 ≤ ↑n + 1 / 2 -/ gcongr
lemma hf_succ (m : ℕ) : hf (m + 1) = hf m + 1 := by unfold hf; push_cast; /-> ⊢ ↑m + 1 + 1 / 2 = ↑m + 1 / 2 + 1 -/ ring
lemma al_pos (ha : 0 < a) (m : ℕ) : 0 < al a m := by have := hf_pos m; unfold al; /-> this : 0 < hf m  ⊢ 0 < π * hf m / a -/ positivity
lemma Ok.lt (h : Ok a b E) (m : ℕ) : E < al a m ^ 2 := by
  refine h.la.trans_le (pow_le_pow_left₀ (al_pos h.ha 0).le ?_ 2)
  --> ⊢ al a 0 ≤ al a m
  have := h.ha; have := hf_mono (Nat.zero_le m); unfold al; /-> this✝ : 0 < a;  this : hf 0 ≤ hf m  ⊢ π * hf 0 / a ≤ π * hf m / a -/ gcongr
lemma Ok.ga_pos (h : Ok a b E) (m : ℕ) : 0 < ga a E m := sqrt_pos.2 (sub_pos.2 (h.lt m))
lemma Ok.ga_sq (h : Ok a b E) (m : ℕ) : ga a E m ^ 2 = al a m ^ 2 - E :=
  sq_sqrt (sub_pos.2 (h.lt m)).le
lemma Ok.den_pos (h : Ok a b E) (m n : ℕ) : 0 < al a m ^ 2 + al b n ^ 2 - E := by
  linarith [h.lt m, sq_nonneg (al b n)]
lemma Ok.ker_pos (h : Ok a b E) (m n : ℕ) : 0 < ker a b E m n := one_div_pos.2 (h.den_pos m n)
lemma ker_symm (a b E : ℝ) (m n : ℕ) : ker b a E n m = ker a b E m n := by unfold ker; /-> ⊢ 1 / (al b n ^ 2 + al a m ^ 2 - E) = 1 / (al a m ^ 2 + al b n ^ 2 - E) -/ rw [add_comm]
lemma Ok.tanh_pos (h : Ok a b E) (m : ℕ) : 0 < tanh (ga a E m * b) := by
  rw [tanh_eq_sinh_div_cosh]
  --> ⊢ 0 < sinh (ga a E m * b) / cosh (ga a E m * b)
  exact div_pos (sinh_pos_iff.2 (mul_pos (h.ga_pos m) h.hb)) (cosh_pos _)
lemma Ok.dg_pos (h : Ok a b E) (m : ℕ) : 0 < dg a b E m := by
  have := h.tanh_pos m; have := h.ga_pos m; have := h.hb; have := al_pos h.ha m
  --> this✝² : 0 < tanh (ga a E m * b);  this✝¹ : 0 < ga a E m;  this✝ : 0 < b;  this : 0 < al a m
  unfold dg; /-> ⊢ 0 < b / 2 * ga a E m * (1 + tanh (ga a E m * b)) / al a m ^ 2 -/ positivity

lemma Pos.symm (h : Pos a b E) : Pos b a E := by
  intro N x y
  --> N : ℕ;  x y : ℕ → ℝ  ⊢ 0 ≤ form b a E N x y
  refine (h N y x).trans_eq ?_
  --> ⊢ form a b E N y x = form b a E N x y
  unfold form
  --> ⊢ ∑ m ∈ range N, dg a b E m * y m ^ 2 + ∑ n ∈ range N, dg b a E n * x n ^ 2 - 2 * ∑ m ∈ range N, ∑ n ∈ range N, ker a b E m n * (y m * x n) = ∑ m ∈ range N, dg b a E m * x m ^ 2 + ∑ n ∈ range N, dg a b E n * y n ^ 2 - 2 * ∑ m ∈ range N, ∑ n ∈ range N, ker b a E m n * (x m * y n)
  rw [sum_comm, add_comm]
  --> ⊢ ∑ n ∈ range N, dg b a E n * x n ^ 2 + ∑ m ∈ range N, dg a b E m * y m ^ 2 - 2 * ∑ y_1 ∈ range N, ∑ x_1 ∈ range N, ker a b E x_1 y_1 * (y x_1 * x y_1) = …
  simp only [ker_symm a b, mul_comm (x _)]

@[fun_prop] lemma Sn_cont (a : ℝ) (m : ℕ) : Continuous (Sn a m) := by unfold Sn; /-> ⊢ Continuous fun x => sin (al a m * (a - x)) -/ fun_prop
@[fun_prop] lemma Cs_cont (a : ℝ) (m : ℕ) : Continuous (Cs a m) := by unfold Cs; /-> ⊢ Continuous fun x => cos (al a m * (a - x)) -/ fun_prop
lemma Sn_deriv (a : ℝ) (m : ℕ) (x : ℝ) : HasDerivAt (Sn a m) (-al a m * Cs a m x) x :=
  (((hasDerivAt_id' x).const_sub a).const_mul (al a m)).sin.congr_deriv (by unfold Cs; /-> ⊢ cos (al a m * (a - x)) * (al a m * -1) = -al a m * cos (al a m * (a - x)) -/ ring)
lemma Cs_deriv (a : ℝ) (m : ℕ) (x : ℝ) : HasDerivAt (Cs a m) (al a m * Sn a m x) x :=
  (((hasDerivAt_id' x).const_sub a).const_mul (al a m)).cos.congr_deriv (by unfold Sn; /-> ⊢ -sin (al a m * (a - x)) * (al a m * -1) = al a m * sin (al a m * (a - x)) -/ ring)
lemma cos_al (ha : 0 < a) (m : ℕ) : cos (al a m * a) = 0 :=
  cos_eq_zero_iff.2 ⟨m, by unfold al hf; push_cast; /-> ⊢ π * (↑m + 1 / 2) / a * a = (2 * ↑m + 1) * π / 2 -/ field_simp⟩
lemma sin_al (ha : 0 < a) (m : ℕ) : sin (al a m * a) ^ 2 = 1 := by simp [sin_sq, cos_al ha]
@[simp] lemma Sn_end (a : ℝ) (m : ℕ) : Sn a m a = 0 := by simp [Sn]
@[simp] lemma Cs_end (a : ℝ) (m : ℕ) : Cs a m a = 1 := by simp [Cs]
lemma Cs_zero (ha : 0 < a) (m : ℕ) : Cs a m 0 = 0 := by simp [Cs, cos_al ha]
lemma Sn_neg (ha : 0 < a) (m : ℕ) : Sn a m (-a) = 0 := by simp [Sn, mul_add, sin_add, cos_al ha]
lemma Cs_neg (ha : 0 < a) (m : ℕ) : Cs a m (-a) = -1 := by
  simp [Cs, mul_add, cos_add, cos_al ha, ← sq, sin_al ha]

lemma integral_fold {F : Type*} [NormedAddCommGroup F] [NormedSpace ℝ F] {g : ℝ → F}
    (hg : Continuous g) (a : ℝ) :
    ∫ x in -a..a, g x = (∫ x in 0..a, g x) + ∫ x in 0..a, g (-x) := by
  rw [intervalIntegral.integral_comp_neg, neg_zero, add_comm,
    intervalIntegral.integral_add_adjacent_intervals] <;> exact hg.intervalIntegrable _ _

lemma parseval_cos (ha : 0 < a) {f : ℝ → ℝ} (hc : Continuous f) :
    HasSum (fun m => (∫ x in 0..a, f x * cos (al a m * x)) ^ 2) (a / 2 * ∫ x in 0..a, f x ^ 2) := by
  let F : ℝ → ℂ := fun x => f |x| * Complex.exp ((-(π * x / (2 * a)) : ℝ) * Complex.I)
  have hF : Continuous F := by fun_prop
  have hab : -a < a := by linarith
  have hn (x) : ‖F x‖ ^ 2 = f |x| ^ 2 := by
    simp only [F, norm_mul, Complex.norm_exp_ofReal_mul_I]; /-> ⊢ (‖↑(f |x|)‖ * 1) ^ 2 = f |x| ^ 2 -/ simp
  have h := hasSum_sq_fourierCoeffOn (f := F) hab
    ((memLp_two_iff_integrable_sq_norm hF.aestronglyMeasurable).2 (hF.norm.pow 2).integrableOn_Ioc)
  --> h : HasSum (fun i => ‖fourierCoeffOn hab F i‖ ^ 2) ((a - -a)⁻¹ • ∫ (x : ℝ) in -a..a, ‖F x‖ ^ 2)
  have hco (n : ℤ) : fourierCoeffOn hab F n =
      (((∫ x in 0..a, f x * cos (π * (n + 1 / 2) / a * x)) / a : ℝ) : ℂ) := by
    have ha' : (a : ℂ) ≠ 0 := by exact_mod_cast ha.ne'
    have h1 (x : ℝ) : fourier (-n) (x : AddCircle (a - -a)) • F x =
        f |x| * Complex.exp (-(π * (n + 1 / 2) / a * x) * Complex.I) := by
      rw [fourier_coe_apply, smul_eq_mul, mul_left_comm, ← Complex.exp_add]
      --> ⊢ ↑(f |x|) * Complex.exp (2 * ↑π * Complex.I * ↑(-n) * ↑x / ↑(a - -a) + ↑(-(π * x / (2 * a))) * Complex.I) = …
      congr 2; push_cast; rw [sub_neg_eq_add, ← two_mul]; field_simp; /-> ⊢ ↑x * (-(2 * ↑n) + -1) = -(↑x * (2 * ↑n + 1)) -/ ring
    rw [fourierCoeffOn_eq_integral]
    --> ⊢ (1 / (a - -a)) • ∫ (x : ℝ) in -a..a, (fourier (-n)) ↑x • F x = …
    simp only [h1]
    --> ⊢ (1 / (a - -a)) • ∫ (x : ℝ) in -a..a, ↑(f |x|) * Complex.exp (-(↑π * (↑n + 1 / 2) / ↑a * ↑x) * Complex.I) = …
    rw [integral_fold (by fun_prop), ← intervalIntegral.integral_add
      (Continuous.intervalIntegrable (by fun_prop) _ _) (Continuous.intervalIntegrable (by fun_prop) _ _),
      intervalIntegral.integral_congr (g := fun x => 2 * ((f x * cos (π * (n + 1 / 2) / a * x) : ℝ) : ℂ))]
    --> ⊢ (1 / (a - -a)) • ∫ (x : ℝ) in 0..a, 2 * ↑(f x * cos (π * (↑n + 1 / 2) / a * x)) = …
    · rw [intervalIntegral.integral_const_mul, intervalIntegral.integral_ofReal, Complex.real_smul]
      --> ⊢ ↑(1 / (a - -a)) * (2 * ↑…) = ↑((∫ (x : ℝ) in 0..a, f x * cos (π * (↑n + 1 / 2) / a * x)) / a)
      push_cast; rw [sub_neg_eq_add, ← two_mul]; /-> ⊢ 1 / (2 * ↑a) * … = ↑… / ↑a -/ field_simp
    --> ⊢ Set.EqOn (fun x => … + ↑(f |(-x)|) * Complex.exp (-(↑π * (↑n + 1 / 2) / ↑a * ↑(-x)) * Complex.I)) (fun x => 2 * ↑(f x * cos (π * (↑n + 1 / 2) / a * x))) (Set.uIcc 0 a)
    · intro x hx
      --> x : ℝ;  hx : x ∈ Set.uIcc 0 a
      --> ⊢ (fun x => ↑(f |x|) * Complex.exp (-(↑π * (↑n + 1 / 2) / ↑a * ↑x) * Complex.I) + ↑(f |(-x)|) * Complex.exp (-(↑π * (↑n + 1 / 2) / ↑a * ↑(-x)) * Complex.I)) x = (fun x => 2 * ↑(f x * cos (π * (↑n + 1 / 2) / a * x))) x
      rw [Set.uIcc_of_le ha.le] at hx
      --> hx : x ∈ Set.Icc 0 a
      simp only [abs_neg, abs_of_nonneg hx.1]
      --> ⊢ ↑(f x) * … + ↑(f x) * … = …
      push_cast; rw [Complex.cos]; simp only [mul_neg, neg_neg]; /-> ⊢ … + ↑(f x) * Complex.exp (↑π * (↑n + 1 / 2) / ↑a * ↑x * Complex.I) = 2 * (↑(f x) * ((Complex.exp (↑π * (↑n + 1 / 2) / ↑a * ↑x * Complex.I) + Complex.exp (-(↑π * (↑n + 1 / 2) / ↑a * ↑x) * Complex.I)) / 2)) -/ ring
  have hI : ∫ x in -a..a, ‖F x‖ ^ 2 = 2 * ∫ x in 0..a, f x ^ 2 := by
    simp only [hn]
    --> ⊢ ∫ (x : ℝ) in -a..a, f |x| ^ 2 = 2 * ∫ (x : ℝ) in 0..a, f x ^ 2
    rw [integral_fold (by fun_prop)]
    --> ⊢ (∫ (x : ℝ) in 0..a, f |x| ^ 2) + ∫ (x : ℝ) in 0..a, f |(-x)| ^ 2 = 2 * ∫ (x : ℝ) in 0..a, f x ^ 2
    simp only [abs_neg, ← two_mul]
    --> ⊢ 2 * ∫ (x : ℝ) in 0..a, f |x| ^ 2 = 2 * ∫ (x : ℝ) in 0..a, f x ^ 2
    congr 1
    --> ⊢ ∫ (x : ℝ) in 0..a, f |x| ^ 2 = ∫ (x : ℝ) in 0..a, f x ^ 2
    refine intervalIntegral.integral_congr fun x hx => ?_
    --> x : ℝ;  hx : x ∈ Set.uIcc 0 a  ⊢ f |x| ^ 2 = f x ^ 2
    rw [Set.uIcc_of_le ha.le] at hx
    --> hx : x ∈ Set.Icc 0 a
    simp only [abs_of_nonneg hx.1]
  rw [hI] at h
  --> h : HasSum (fun i => ‖fourierCoeffOn hab F i‖ ^ 2) ((a - -a)⁻¹ • (2 * ∫ (x : ℝ) in 0..a, f x ^ 2))
  convert! h.nat_add_neg_add_one.mul_left (a ^ 2 / 2) using 1
  --> ⊢ … = fun i => a ^ 2 / 2 * (‖fourierCoeffOn hab F ↑i‖ ^ 2 + ‖fourierCoeffOn hab F (-(↑i + 1))‖ ^ 2)
  · ext m
    --> m : ℕ  ⊢ … = a ^ 2 / 2 * (‖fourierCoeffOn hab F ↑m‖ ^ 2 + ‖fourierCoeffOn hab F (-(↑m + 1))‖ ^ 2)
    have e1 (x : ℝ) : cos (π * (((-((m : ℤ) + 1) : ℤ) : ℝ) + 1 / 2) / a * x) = cos (al a m * x) := by
      rw [← cos_neg]; congr 1; unfold al hf; push_cast; /-> ⊢ -(π * (-(↑m + 1) + 1 / 2) / a * x) = π * (↑m + 1 / 2) / a * x -/ ring
    have e2 : π * (((m : ℤ) : ℝ) + 1 / 2) / a = al a m := by simp [al, hf]
    simp only [hco, Complex.norm_real, norm_eq_abs, sq_abs, e1, e2]
    --> ⊢ … = a ^ 2 / 2 * (((∫ (x : ℝ) in 0..a, f x * cos (al a m * x)) / a) ^ 2 + ((∫ (x : ℝ) in 0..a, f x * cos (al a m * x)) / a) ^ 2)
    field_simp; /-> ⊢ … * 2 = … ^ 2 * (1 + 1) -/ ring
  --> ⊢ a / 2 * ∫ (x : ℝ) in 0..a, f x ^ 2 = a ^ 2 / 2 * (a - -a)⁻¹ • (2 * ∫ (x : ℝ) in 0..a, f x ^ 2)
  · rw [sub_neg_eq_add, ← two_mul, smul_eq_mul]; /-> ⊢ a / 2 * ∫ (x : ℝ) in 0..a, f x ^ 2 = a ^ 2 / 2 * ((2 * a)⁻¹ * (2 * ∫ (x : ℝ) in 0..a, f x ^ 2)) -/ field_simp

/-- A complete orthogonal system on `[0, a]`. -/
def Complete (a : ℝ) (p : ℕ → ℝ → ℝ) : Prop := (∀ m, Continuous (p m)) ∧ ∀ f : ℝ → ℝ, Continuous f →
  HasSum (fun m => (∫ x in 0..a, f x * p m x) ^ 2) (a / 2 * ∫ x in 0..a, f x ^ 2)

lemma Sn_complete (ha : 0 < a) : Complete a (Sn a) := by
  refine ⟨Sn_cont a, fun f hc => (parseval_cos ha hc).congr_fun fun m => ?_⟩
  --> f : ℝ → ℝ;  hc : Continuous f;  m : ℕ
  --> ⊢ (∫ (x : ℝ) in 0..a, f x * Sn a m x) ^ 2 = (∫ (x : ℝ) in 0..a, f x * cos (al a m * x)) ^ 2
  have (x : ℝ) : f x * Sn a m x = sin (al a m * a) * (f x * cos (al a m * x)) := by
    rw [Sn, mul_sub, sin_sub, cos_al ha]; /-> ⊢ f x * (sin (al a m * a) * cos (al a m * x) - 0 * sin (al a m * x)) = … -/ ring
  simp only [this, intervalIntegral.integral_const_mul, mul_pow, sin_al ha, one_mul]

lemma Cs_complete (ha : 0 < a) : Complete a (Cs a) := by
  refine ⟨Cs_cont a, fun f hc => ?_⟩
  --> f : ℝ → ℝ;  hc : Continuous f
  --> ⊢ HasSum (fun m => (∫ (x : ℝ) in 0..a, f x * Cs a m x) ^ 2) (a / 2 * ∫ (x : ℝ) in 0..a, f x ^ 2)
  have h := parseval_cos ha (f := fun x => f (a - x)) (by fun_prop)
  --> h : HasSum (fun m => (∫ (x : ℝ) in 0..a, f (a - x) * cos (al a m * x)) ^ 2) (a / 2 * ∫ (x : ℝ) in 0..a, f (a - x) ^ 2)
  have e (g : ℝ → ℝ) : ∫ x in 0..a, g x = ∫ x in 0..a, g (a - x) := by simp
  rw [e fun x => f x ^ 2]
  --> ⊢ HasSum (fun m => (∫ (x : ℝ) in 0..a, f x * Cs a m x) ^ 2) (a / 2 * ∫ (x : ℝ) in 0..a, f (a - x) ^ 2)
  refine h.congr_fun fun m => ?_
  --> m : ℕ
  --> ⊢ (∫ (x : ℝ) in 0..a, f x * Cs a m x) ^ 2 = (∫ (x : ℝ) in 0..a, f (a - x) * cos (al a m * x)) ^ 2
  rw [e fun x => f x * Cs a m x]
  --> ⊢ (∫ (x : ℝ) in 0..a, f (a - x) * Cs a m (a - x)) ^ 2 = (∫ (x : ℝ) in 0..a, f (a - x) * cos (al a m * x)) ^ 2
  simp only [Cs, sub_sub_cancel]

lemma int_cosh (ha : 0 < a) (m : ℕ) (g c : ℝ) : ∫ x in c..a, cosh (g * x) * Sn a m x =
    (al a m * cosh (g * a) - (al a m * Cs a m c * cosh (g * c) + g * Sn a m c * sinh (g * c)))
      / (al a m ^ 2 + g ^ 2) := by
  have := al_pos ha m
  --> this : 0 < al a m
  rw [intervalIntegral.integral_eq_sub_of_hasDerivAt (f := fun x =>
    (al a m * Cs a m x * cosh (g * x) + g * Sn a m x * sinh (g * x)) / (al a m ^ 2 + g ^ 2))
    _ (Continuous.intervalIntegrable (by fun_prop) _ _)]
  --> ⊢ (al a m * Cs a m a * cosh (g * a) + g * Sn a m a * sinh (g * a)) / (al a m ^ 2 + g ^ 2) - … / (al a m ^ 2 + g ^ 2) = (al a m * cosh (g * a) - (al a m * Cs a m c * cosh (g * c) + g * Sn a m c * sinh (g * c))) / (al a m ^ 2 + g ^ 2)
  · simp [sub_div]
  --> ⊢ ∀ x ∈ Set.uIcc c a, HasDerivAt (fun x => (al a m * Cs a m x * cosh (g * x) + g * Sn a m x * sinh (g * x)) / (al a m ^ 2 + g ^ 2)) (cosh (g * x) * Sn a m x) x
  · intro x _
    --> x : ℝ;  a✝ : x ∈ Set.uIcc c a
    have d := (hasDerivAt_id' x).const_mul g
    --> d : HasDerivAt (fun y => g * y) (g * 1) x
    refine (((((Cs_deriv a m x).const_mul _).fun_mul d.cosh).fun_add
      (((Sn_deriv a m x).const_mul _).fun_mul d.sinh)).div_const _).congr_deriv ?_
    --> ⊢ (al a m * (al a m * Sn a m x) * cosh (g * x) + al a m * Cs a m x * (sinh (g * x) * (g * 1)) + (g * (-al a m * Cs a m x) * sinh (g * x) + g * Sn a m x * (cosh (g * x) * (g * 1)))) / (al a m ^ 2 + g ^ 2) = cosh (g * x) * Sn a m x
    field_simp; /-> ⊢ al a m * (al a m * Sn a m x * cosh (g * x) + g * Cs a m x * sinh (g * x)) + g * (-(al a m * Cs a m x * sinh (g * x)) + Sn a m x * g * cosh (g * x)) = Sn a m x * cosh (g * x) * (al a m ^ 2 + g ^ 2) -/ ring

lemma int_sinh (ha : 0 < a) (m : ℕ) (g c : ℝ) : ∫ x in c..a, sinh (g * x) * Cs a m x =
    (g * cosh (g * a) - (g * Cs a m c * cosh (g * c) - al a m * Sn a m c * sinh (g * c)))
      / (al a m ^ 2 + g ^ 2) := by
  have := al_pos ha m
  --> this : 0 < al a m
  rw [intervalIntegral.integral_eq_sub_of_hasDerivAt (f := fun x =>
    (g * Cs a m x * cosh (g * x) - al a m * Sn a m x * sinh (g * x)) / (al a m ^ 2 + g ^ 2))
    _ (Continuous.intervalIntegrable (by fun_prop) _ _)]
  --> ⊢ (g * Cs a m a * cosh (g * a) - al a m * Sn a m a * sinh (g * a)) / (al a m ^ 2 + g ^ 2) - … / (al a m ^ 2 + g ^ 2) = (g * cosh (g * a) - (g * Cs a m c * cosh (g * c) - al a m * Sn a m c * sinh (g * c))) / (al a m ^ 2 + g ^ 2)
  · simp [sub_div]
  --> ⊢ ∀ x ∈ Set.uIcc c a, HasDerivAt (fun x => (g * Cs a m x * cosh (g * x) - al a m * Sn a m x * sinh (g * x)) / (al a m ^ 2 + g ^ 2)) (sinh (g * x) * Cs a m x) x
  · intro x _
    --> x : ℝ;  a✝ : x ∈ Set.uIcc c a
    have d := (hasDerivAt_id' x).const_mul g
    --> d : HasDerivAt (fun y => g * y) (g * 1) x
    refine (((((Cs_deriv a m x).const_mul _).fun_mul d.cosh).fun_sub
      (((Sn_deriv a m x).const_mul _).fun_mul d.sinh)).div_const _).congr_deriv ?_
    --> ⊢ (g * (al a m * Sn a m x) * cosh (g * x) + g * Cs a m x * (sinh (g * x) * (g * 1)) - (al a m * (-al a m * Cs a m x) * sinh (g * x) + al a m * Sn a m x * (cosh (g * x) * (g * 1)))) / (al a m ^ 2 + g ^ 2) = sinh (g * x) * Cs a m x
    field_simp; /-> ⊢ g * (al a m * Sn a m x * cosh (g * x) + g * Cs a m x * sinh (g * x)) - al a m * (-(al a m * Cs a m x * sinh (g * x)) + g * Sn a m x * cosh (g * x)) = Cs a m x * sinh (g * x) * (al a m ^ 2 + g ^ 2) -/ ring

lemma int_hyp {g : ℝ} (hg : 0 < g) (b : ℝ) :
    (∫ x in 0..b, cosh (g * x) ^ 2) + ∫ x in 0..b, sinh (g * x) ^ 2 = sinh (g * b) * cosh (g * b) / g := by
  rw [← intervalIntegral.integral_add (Continuous.intervalIntegrable (by fun_prop) _ _)
    (Continuous.intervalIntegrable (by fun_prop) _ _),
    intervalIntegral.integral_eq_sub_of_hasDerivAt (f := fun x => sinh (g * x) * cosh (g * x) / g)
    _ (Continuous.intervalIntegrable (by fun_prop) _ _)]
  --> ⊢ sinh (g * b) * cosh (g * b) / g - sinh (g * 0) * cosh (g * 0) / g = sinh (g * b) * cosh (g * b) / g
  · simp
  --> ⊢ ∀ x ∈ Set.uIcc 0 b, HasDerivAt (fun x => sinh (g * x) * cosh (g * x) / g) (cosh (g * x) ^ 2 + sinh (g * x) ^ 2) x
  · intro x _
    --> x : ℝ;  a✝ : x ∈ Set.uIcc 0 b
    have d := (hasDerivAt_id' x).const_mul g
    --> d : HasDerivAt (fun y => g * y) (g * 1) x
    refine ((d.sinh.fun_mul d.cosh).div_const _).congr_deriv ?_
    --> ⊢ (cosh (g * x) * (g * 1) * cosh (g * x) + sinh (g * x) * (sinh (g * x) * (g * 1))) / g = cosh (g * x) ^ 2 + sinh (g * x) ^ 2
    field_simp

lemma Ok.row (h : Ok a b E) (m : ℕ) : HasSum (ker a b E m) (rowSum a b E m) := by
  have hg := h.ga_pos m
  --> hg : 0 < ga a E m
  have h1 := ((Sn_complete h.hb).2 (fun x => cosh (ga a E m * x)) (by fun_prop)).add
    ((Cs_complete h.hb).2 (fun x => sinh (ga a E m * x)) (by fun_prop))
  --> h1 : HasSum (fun b_1 => (∫ (x : ℝ) in 0..b, cosh (ga a E m * x) * Sn b b_1 x) ^ 2 + (∫ (x : ℝ) in 0..b, sinh (ga a E m * x) * Cs b b_1 x) ^ 2) ((b / 2 * ∫ (x : ℝ) in 0..b, cosh (ga a E m * x) ^ 2) + b / 2 * ∫ (x : ℝ) in 0..b, sinh (ga a E m * x) ^ 2)
  rw [← mul_add, int_hyp hg] at h1
  --> h1 : HasSum … (b / 2 * (sinh (ga a E m * b) * cosh (ga a E m * b) / ga a E m))
  have hc := cosh_pos (ga a E m * b)
  --> hc : 0 < cosh (ga a E m * b)
  convert! h1.div_const (cosh (ga a E m * b) ^ 2) using 1
  --> ⊢ ker a b E m = fun i => ((∫ (x : ℝ) in 0..b, cosh (ga a E m * x) * Sn b i x) ^ 2 + (∫ (x : ℝ) in 0..b, sinh (ga a E m * x) * Cs b i x) ^ 2) / cosh (ga a E m * b) ^ 2
  · ext n
    --> n : ℕ
    --> ⊢ ker a b E m n = ((∫ (x : ℝ) in 0..b, cosh (ga a E m * x) * Sn b n x) ^ 2 + (∫ (x : ℝ) in 0..b, sinh (ga a E m * x) * Cs b n x) ^ 2) / cosh (ga a E m * b) ^ 2
    have := al_pos h.hb n
    --> this : 0 < al b n
    rw [int_cosh h.hb, int_sinh h.hb, Cs_zero h.hb, ker,
      show al a m ^ 2 + al b n ^ 2 - E = al b n ^ 2 + ga a E m ^ 2 by rw [h.ga_sq]; /-> ⊢ al a m ^ 2 + al b n ^ 2 - E = al b n ^ 2 + (al a m ^ 2 - E) -/ ring]
    --> ⊢ 1 / (al b n ^ 2 + ga a E m ^ 2) = (((al b n * cosh (ga a E m * b) - (al b n * 0 * cosh (ga a E m * 0) + ga a E m * Sn b n 0 * sinh (ga a E m * 0))) / (al b n ^ 2 + ga a E m ^ 2)) ^ 2 + ((ga a E m * cosh (ga a E m * b) - (ga a E m * 0 * cosh (ga a E m * 0) - al b n * Sn b n 0 * sinh (ga a E m * 0))) / (al b n ^ 2 + ga a E m ^ 2)) ^ 2) / cosh (ga a E m * b) ^ 2
    simp only [mul_zero, zero_mul, sinh_zero, add_zero, sub_zero]
    --> ⊢ 1 / (al b n ^ 2 + ga a E m ^ 2) = ((al b n * cosh (ga a E m * b) / (al b n ^ 2 + ga a E m ^ 2)) ^ 2 + (ga a E m * cosh (ga a E m * b) / (al b n ^ 2 + ga a E m ^ 2)) ^ 2) / cosh (ga a E m * b) ^ 2
    field_simp
  --> ⊢ rowSum a b E m = b / 2 * (sinh (ga a E m * b) * cosh (ga a E m * b) / ga a E m) / cosh (ga a E m * b) ^ 2
  · rw [rowSum, tanh_eq_sinh_div_cosh]
    --> ⊢ b / 2 * (sinh (ga a E m * b) / cosh (ga a E m * b)) / ga a E m = …
    generalize cosh (ga a E m * b) = c at hc
    --> c : ℝ;  hc : 0 < c
    --> ⊢ b / 2 * (sinh (ga a E m * b) / c) / ga a E m = b / 2 * (sinh (ga a E m * b) * c / ga a E m) / c ^ 2
    field_simp

end Cross
end

noncomputable section
namespace Cross
open Real MeasureTheory Filter Topology Finset

/-! ## 2. Temple's inequality for the form -/

variable {a b E : ℝ} {x y : ℕ → ℝ}

lemma Ok.rowSum_pos (h : Ok a b E) (m : ℕ) : 0 < rowSum a b E m := by
  have := h.tanh_pos m; have := h.ga_pos m; have := h.hb
  --> this✝¹ : 0 < tanh (ga a E m * b);  this✝ : 0 < ga a E m;  this : 0 < b
  unfold rowSum; /-> ⊢ 0 < b / 2 * tanh (ga a E m * b) / ga a E m -/ positivity

lemma Ok.rowSum_le (h : Ok a b E) (m : ℕ) {c : ℝ} (hc : E ≤ c * al a m ^ 2) :
    2 * (1 - c) * rowSum a b E m ≤ dg a b E m := by
  have := h.ga_pos m; have := h.hb; have := al_pos h.ha m; have := h.rowSum_pos m
  --> this✝² : 0 < ga a E m;  this✝¹ : 0 < b;  this✝ : 0 < al a m;  this : 0 < rowSum a b E m
  have h1 : 1 - c ≤ ga a E m ^ 2 / al a m ^ 2 := by
    rw [le_div_iff₀ (by positivity), h.ga_sq]; /-> ⊢ (1 - c) * al a m ^ 2 ≤ al a m ^ 2 - E -/ linarith
  calc _ ≤ 2 * (ga a E m ^ 2 / al a m ^ 2) * rowSum a b E m := by gcongr
    _ = b / 2 * ga a E m * (tanh (ga a E m * b) + tanh (ga a E m * b)) / al a m ^ 2 := by
      unfold rowSum; field_simp; /-> ⊢ 2 * tanh (ga a E m * b) = tanh (ga a E m * b) * (1 + 1) -/ ring
    _ ≤ _ := by unfold dg; gcongr; /-> ⊢ tanh (ga a E m * b) ≤ 1 -/ exact (tanh_lt_one _).le

lemma hasSum_pairs {F : ℕ → ℕ → ℝ} {r : ℕ → ℝ} {s : ℝ} (h0 : ∀ m n, 0 ≤ F m n)
    (h1 : ∀ m, HasSum (F m) (r m)) (h2 : HasSum r s) : HasSum (fun p : ℕ × ℕ => F p.1 p.2) s := by
  have : Summable (fun p : ℕ × ℕ => F p.1 p.2) :=
    (summable_prod_of_nonneg fun p => h0 _ _).2 ⟨fun m => (h1 m).summable, by
      --> ⊢ Summable fun x => ∑' (y : ℕ), F (x, y).1 (x, y).2
      simpa only [(h1 _).tsum_eq] using h2.summable⟩
  rw [h2.unique (this.hasSum.prod_fiberwise h1)]
  --> ⊢ HasSum (fun p => F p.1 p.2) (∑' (b : ℕ × ℕ), F b.1 b.2)
  exact this.hasSum

lemma hasSum_swap {F : ℕ × ℕ → ℝ} {s : ℝ} (h : HasSum F s) : HasSum (fun p : ℕ × ℕ => F (p.2, p.1)) s :=
  (Equiv.prodComm ℕ ℕ).hasSum_iff.2 h

lemma Ok.summable_row (h : Ok a b E) (hx : Summable fun m => dg a b E m * x m ^ 2) :
    Summable fun m => rowSum a b E m * x m ^ 2 := by
  have h0 := al_pos h.ha 0
  --> h0 : 0 < al a 0
  have hc : 0 < 1 - E / al a 0 ^ 2 := by rw [sub_pos, div_lt_one (by positivity)]; /-> ⊢ E < al a 0 ^ 2 -/ exact h.la
  refine (hx.div_const (2 * (1 - E / al a 0 ^ 2))).of_nonneg_of_le
    (fun m => by have := h.rowSum_pos m; positivity) fun m => ?_
  --> m : ℕ  ⊢ rowSum a b E m * x m ^ 2 ≤ dg a b E m * x m ^ 2 / (2 * (1 - E / al a 0 ^ 2))
  have := h.rowSum_le m (c := E / al a 0 ^ 2) (by
    --> ⊢ E ≤ E / al a 0 ^ 2 * al a m ^ 2
    rw [div_mul_eq_mul_div, le_div_iff₀ (by positivity)]
    --> ⊢ E * al a 0 ^ 2 ≤ E * al a m ^ 2
    have := h.hE; have := h.ha; have := hf_mono (Nat.zero_le m); have := hf_pos 0
    --> this✝² : 0 < E;  this✝¹ : 0 < a;  this✝ : hf 0 ≤ hf m;  this : 0 < hf 0
    unfold al; /-> ⊢ E * (π * hf 0 / a) ^ 2 ≤ E * (π * hf m / a) ^ 2 -/ gcongr)
  --> this : 2 * (1 - E / al a 0 ^ 2) * rowSum a b E m ≤ dg a b E m
  rw [le_div_iff₀ (by positivity)]
  --> ⊢ rowSum a b E m * x m ^ 2 * (2 * (1 - E / al a 0 ^ 2)) ≤ dg a b E m * x m ^ 2
  nlinarith [sq_nonneg (x m)]

lemma Ok.hasSum_row (h : Ok a b E) (hx : Summable fun m => dg a b E m * x m ^ 2) :
    HasSum (fun p : ℕ × ℕ => ker a b E p.1 p.2 * x p.1 ^ 2) (∑' m, rowSum a b E m * x m ^ 2) :=
  hasSum_pairs (F := fun m n => ker a b E m n * x m ^ 2)
    (fun m n => by have := h.ker_pos m n; /-> this : 0 < ker a b E m n  ⊢ 0 ≤ ker a b E m n * x m ^ 2 -/ positivity)
    (fun m => (h.row m).mul_right _) (h.summable_row hx).hasSum

lemma Ok.summable_cross (h : Ok a b E) (hx : Summable fun m => dg a b E m * x m ^ 2)
    (hy : Summable fun n => dg b a E n * y n ^ 2) :
    Summable fun p : ℕ × ℕ => ker a b E p.1 p.2 * (x p.1 * y p.2) := by
  refine ((h.hasSum_row hx).add (hasSum_swap (h.symm.hasSum_row hy))).summable.of_norm_bounded fun p => ?_
  --> p : ℕ × ℕ
  --> ⊢ ‖ker a b E p.1 p.2 * (x p.1 * y p.2)‖ ≤ ker a b E p.1 p.2 * x p.1 ^ 2 + ker b a E (p.2, p.1).1 (p.2, p.1).2 * y (p.2, p.1).1 ^ 2
  have := h.ker_pos p.1 p.2
  --> this : 0 < ker a b E p.1 p.2
  simp only [ker_symm a b, ← mul_add]
  --> ⊢ ‖ker a b E p.1 p.2 * (x p.1 * y p.2)‖ ≤ ker a b E p.1 p.2 * (x p.1 ^ 2 + y p.2 ^ 2)
  rw [norm_eq_abs, abs_mul, abs_of_pos this]
  --> ⊢ ker a b E p.1 p.2 * |x p.1 * y p.2| ≤ ker a b E p.1 p.2 * (x p.1 ^ 2 + y p.2 ^ 2)
  gcongr
  --> ⊢ |x p.1 * y p.2| ≤ x p.1 ^ 2 + y p.2 ^ 2
  rw [abs_le]; /-> ⊢ -(x p.1 ^ 2 + y p.2 ^ 2) ≤ x p.1 * y p.2 ∧ x p.1 * y p.2 ≤ x p.1 ^ 2 + y p.2 ^ 2 -/ constructor <;> nlinarith [sq_nonneg (x p.1 - y p.2), sq_nonneg (x p.1 + y p.2)]

lemma Ok.tendsto_form (h : Ok a b E) (hx : Summable fun m => dg a b E m * x m ^ 2)
    (hy : Summable fun n => dg b a E n * y n ^ 2) :
    Tendsto (fun N => form a b E N x y) atTop (𝓝 (∑' m, dg a b E m * x m ^ 2 + ∑' n, dg b a E n * y n ^ 2
      - 2 * ∑' p : ℕ × ℕ, ker a b E p.1 p.2 * (x p.1 * y p.2))) := by
  refine (hx.hasSum.tendsto_sum_nat.add hy.hasSum.tendsto_sum_nat).sub (Tendsto.const_mul _ ?_)
  --> ⊢ Tendsto (fun N => ∑ m ∈ range N, ∑ n ∈ range N, ker a b E m n * (x m * y n)) atTop (𝓝 (∑' (p : ℕ × ℕ), ker a b E p.1 p.2 * (x p.1 * y p.2)))
  have : Tendsto (fun N => range N ×ˢ range N) atTop atTop :=
    tendsto_atTop_finset_of_monotone (fun i j hij => product_subset_product (range_mono hij) (range_mono hij))
      fun p => ⟨p.1 + p.2 + 1, by simp⟩
  exact (Tendsto.comp (h.summable_cross hx hy).hasSum this).congr fun N => sum_product _ _ _

/-- The sequence `g` has residual `r` against `k`, and this wire's shares of the energy and of the squared
residual are `A` and `R`. -/
structure Share (a b E : ℝ) (g k r : ℕ → ℝ) (A R : ℝ) : Prop where
  fin : Summable fun m => dg a b E m * g m ^ 2
  res : ∀ m, HasSum (fun n => ker a b E m n * k n) (dg a b E m * g m - r m)
  en : HasSum (fun m => g m * r m) A
  sq : ∀ N, ∑ m ∈ range N, r m ^ 2 / dg a b E m ≤ R

variable {g k r s : ℕ → ℝ} {A B R S : ℝ}

lemma Ok.tendsto_trial (h : Ok a b E) (h1 : Share a b E g k r A R) (h2 : Share b a E k g s B S) :
    Tendsto (fun N => form a b E N g k) atTop (𝓝 (A + B)) := by
  have c := (h.summable_cross h1.fin h2.fin).hasSum
  --> c : HasSum (fun p => ker a b E p.1 p.2 * (g p.1 * k p.2)) (∑' (b_1 : ℕ × ℕ), ker a b E b_1.1 b_1.2 * (g b_1.1 * k b_1.2))
  have e1 := (c.prod_fiberwise (g := fun m => dg a b E m * g m ^ 2 - g m * r m) fun m => by
    --> m : ℕ
    --> ⊢ HasSum (fun c => ker a b E (m, c).1 (m, c).2 * (g (m, c).1 * k (m, c).2)) (dg a b E m * g m ^ 2 - g m * r m)
    convert! (h1.res m).mul_left (g m) using 1
    --> ⊢ (fun c => ker a b E (m, c).1 (m, c).2 * (g (m, c).1 * k (m, c).2)) = fun i => g m * (ker a b E m i * k i)
    · ext n; /-> n : ℕ  ⊢ ker a b E (m, n).1 (m, n).2 * (g (m, n).1 * k (m, n).2) = g m * (ker a b E m n * k n) -/ ring
    --> ⊢ dg a b E m * g m ^ 2 - g m * r m = g m * (dg a b E m * g m - r m)
    · ring).unique (h1.fin.hasSum.sub h1.en)
  --> e1 : ∑' (b_1 : ℕ × ℕ), ker a b E b_1.1 b_1.2 * (g b_1.1 * k b_1.2) = ∑' (b_1 : ℕ), dg a b E b_1 * g b_1 ^ 2 - A
  have e2 := ((hasSum_swap c).prod_fiberwise (g := fun m => dg b a E m * k m ^ 2 - k m * s m) fun m => by
    --> m : ℕ
    --> ⊢ HasSum (fun c => ker a b E ((m, c).2, (m, c).1).1 ((m, c).2, (m, c).1).2 * (g ((m, c).2, (m, c).1).1 * k ((m, c).2, (m, c).1).2)) (dg b a E m * k m ^ 2 - k m * s m)
    convert! (h2.res m).mul_left (k m) using 1
    --> ⊢ … = fun i => k m * (ker b a E m i * g i)
    · ext n; rw [ker_symm a b]; /-> n : ℕ  ⊢ ker a b E ((m, n).2, (m, n).1).1 ((m, n).2, (m, n).1).2 * (g ((m, n).2, (m, n).1).1 * k ((m, n).2, (m, n).1).2) = k m * (ker a b E n m * g n) -/ ring
    --> ⊢ dg b a E m * k m ^ 2 - k m * s m = k m * (dg b a E m * k m - s m)
    · ring).unique (h2.fin.hasSum.sub h2.en)
  --> e2 : ∑' (b_1 : ℕ × ℕ), ker a b E b_1.1 b_1.2 * (g b_1.1 * k b_1.2) = ∑' (b_1 : ℕ), dg b a E b_1 * k b_1 ^ 2 - B
  convert h.tendsto_form h1.fin h2.fin using 2
  --> ⊢ A + B = ∑' (m : ℕ), dg a b E m * g m ^ 2 + ∑' (n : ℕ), dg b a E n * k n ^ 2 - 2 * ∑' (p : ℕ × ℕ), ker a b E p.1 p.2 * (g p.1 * k p.2)
  linarith

/-- Without the lowest mode of the wider wire, the form is positive with room to spare. -/
lemma Ok.gap (h : Ok a b E) (hb : E ≤ 2 / 3 * al b 0 ^ 2) (N : ℕ) (hx : x 0 = 0) :
    (∑ m ∈ range N, dg a b E m * x m ^ 2 + ∑ n ∈ range N, dg b a E n * y n ^ 2) / 16 ≤ form a b E N x y := by
  have row {a b : ℝ} (h : Ok a b E) (m) : ∑ n ∈ range N, ker a b E m n ≤ rowSum a b E m :=
    sum_le_hasSum _ (fun n _ => (h.ker_pos m n).le) (h.row m)
  have h1 : ∑ m ∈ range N, ∑ n ∈ range N, ker a b E m n * (5 / 3 * x m ^ 2)
      ≤ 15 / 16 * ∑ m ∈ range N, dg a b E m * x m ^ 2 := by
    rw [mul_sum]
    --> ⊢ … ≤ ∑ i ∈ range N, 15 / 16 * (dg a b E i * x i ^ 2)
    refine sum_le_sum fun m _ => ?_
    --> m : ℕ;  x✝ : m ∈ range N
    --> ⊢ ∑ n ∈ range N, ker a b E m n * (5 / 3 * x m ^ 2) ≤ 15 / 16 * (dg a b E m * x m ^ 2)
    rcases m.eq_zero_or_pos with rfl | hm
    --> x✝ : 0 ∈ range N
    --> ⊢ ∑ n ∈ range N, ker a b E 0 n * (5 / 3 * x 0 ^ 2) ≤ 15 / 16 * (dg a b E 0 * x 0 ^ 2)
    · simp [hx]
    --> hm : m > 0
    have h3 : 3 * al a 0 ≤ al a m := by
      rw [show 3 * al a 0 = al a 1 by unfold al hf; push_cast; /-> ⊢ 3 * (π * (0 + 1 / 2) / a) = π * (1 + 1 / 2) / a -/ ring]
      --> ⊢ al a 1 ≤ al a m
      have := h.ha; have : hf 1 ≤ hf m := hf_mono hm; unfold al; /-> ⊢ π * hf 1 / a ≤ π * hf m / a -/ gcongr
    have := h.rowSum_le m (c := 1 / 9) (by nlinarith [h.la, al_pos h.ha 0])
    --> this : 2 * (1 - 1 / 9) * rowSum a b E m ≤ dg a b E m
    rw [← sum_mul]; /-> ⊢ (∑ i ∈ range N, ker a b E m i) * (5 / 3 * x m ^ 2) ≤ 15 / 16 * (dg a b E m * x m ^ 2) -/ nlinarith [row h m, sq_nonneg (x m)]
  have h2 : ∑ m ∈ range N, ∑ n ∈ range N, ker a b E m n * (3 / 5 * y n ^ 2)
      ≤ 15 / 16 * ∑ n ∈ range N, dg b a E n * y n ^ 2 := by
    rw [mul_sum, sum_comm]
    --> ⊢ ∑ y_1 ∈ range N, ∑ x ∈ range N, ker a b E x y_1 * (3 / 5 * y y_1 ^ 2) ≤ ∑ i ∈ range N, 15 / 16 * (dg b a E i * y i ^ 2)
    refine sum_le_sum fun n _ => ?_
    --> n : ℕ;  x✝ : n ∈ range N
    --> ⊢ ∑ x ∈ range N, ker a b E x n * (3 / 5 * y n ^ 2) ≤ 15 / 16 * (dg b a E n * y n ^ 2)
    have h3 : al b 0 ≤ al b n := by
      have := h.hb; have := hf_mono (Nat.zero_le n); unfold al; /-> this✝ : 0 < b;  this : hf 0 ≤ hf n  ⊢ π * hf 0 / b ≤ π * hf n / b -/ gcongr
    have := h.symm.rowSum_le n (c := 2 / 3) (by nlinarith [al_pos h.hb 0])
    --> this : 2 * (1 - 2 / 3) * rowSum b a E n ≤ dg b a E n
    have r := row h.symm n
    --> r : ∑ n_1 ∈ range N, ker b a E n n_1 ≤ rowSum b a E n
    simp only [ker_symm a b] at r
    --> r : ∑ x ∈ range N, ker a b E x n ≤ rowSum b a E n
    rw [← sum_mul]; /-> ⊢ (∑ i ∈ range N, ker a b E i n) * (3 / 5 * y n ^ 2) ≤ 15 / 16 * (dg b a E n * y n ^ 2) -/ nlinarith [sq_nonneg (y n), h.symm.dg_pos n]
  have h3 : 2 * ∑ m ∈ range N, ∑ n ∈ range N, ker a b E m n * (x m * y n) ≤
      ∑ m ∈ range N, ∑ n ∈ range N, ker a b E m n * (5 / 3 * x m ^ 2)
      + ∑ m ∈ range N, ∑ n ∈ range N, ker a b E m n * (3 / 5 * y n ^ 2) := by
    simp only [mul_sum, ← sum_add_distrib]
    --> ⊢ ∑ x_1 ∈ range N, ∑ i ∈ range N, 2 * (ker a b E x_1 i * (x x_1 * y i)) ≤ ∑ x_1 ∈ range N, ∑ x_2 ∈ range N, (ker a b E x_1 x_2 * (5 / 3 * x x_1 ^ 2) + ker a b E x_1 x_2 * (3 / 5 * y x_2 ^ 2))
    refine sum_le_sum fun m _ => sum_le_sum fun n _ => ?_
    --> m : ℕ;  x✝¹ : m ∈ range N;  n : ℕ;  x✝ : n ∈ range N
    --> ⊢ 2 * (ker a b E m n * (x m * y n)) ≤ ker a b E m n * (5 / 3 * x m ^ 2) + ker a b E m n * (3 / 5 * y n ^ 2)
    nlinarith [mul_nonneg (h.ker_pos m n).le (sq_nonneg (5 * x m - 3 * y n))]
  unfold form; /-> ⊢ … ≤ ∑ m ∈ range N, dg a b E m * x m ^ 2 + ∑ n ∈ range N, dg b a E n * y n ^ 2 - 2 * ∑ m ∈ range N, ∑ n ∈ range N, ker a b E m n * (x m * y n) -/ linarith

lemma form_sub (N : ℕ) (t : ℝ) :
    form a b E N (fun m => x m - t * g m) (fun n => y n - t * k n) = form a b E N x y + t ^ 2 * form a b E N g k
    - 2 * t * (∑ m ∈ range N, x m * (dg a b E m * g m - ∑ n ∈ range N, ker a b E m n * k n)
      + ∑ n ∈ range N, y n * (dg b a E n * k n - ∑ m ∈ range N, ker b a E n m * g m)) := by
  have : ∑ n ∈ range N, y n * (dg b a E n * k n - ∑ m ∈ range N, ker b a E n m * g m) =
      ∑ n ∈ range N, y n * (dg b a E n * k n) - ∑ m ∈ range N, ∑ n ∈ range N, y n * (ker a b E m n * g m) := by
    rw [sum_comm]; /-> ⊢ … = … - ∑ y_1 ∈ range N, ∑ x ∈ range N, y y_1 * (ker a b E x y_1 * g x) -/ simp only [mul_sub, sum_sub_distrib, mul_sum, ker_symm a b]
  have e (m) : ∑ n ∈ range N, ker a b E m n * ((x m - t * g m) * (y n - t * k n)) =
      ∑ n ∈ range N, ker a b E m n * (x m * y n) + t ^ 2 * ∑ n ∈ range N, ker a b E m n * (g m * k n)
      - t * x m * ∑ n ∈ range N, ker a b E m n * k n - t * ∑ n ∈ range N, y n * (ker a b E m n * g m) := by
    simp only [mul_sum, ← sum_add_distrib, ← sum_sub_distrib]
    --> ⊢ … = ∑ x_1 ∈ range N, (ker a b E m x_1 * (x m * y x_1) + t ^ 2 * (ker a b E m x_1 * (g m * k x_1)) - t * x m * (ker a b E m x_1 * k x_1) - t * (y x_1 * (ker a b E m x_1 * g m)))
    exact sum_congr rfl fun n _ => by ring
  have f (x y : ℕ → ℝ) : form a b E N x y = ∑ m ∈ range N, (dg a b E m * x m ^ 2 + dg b a E m * y m ^ 2
      - 2 * ∑ n ∈ range N, ker a b E m n * (x m * y n)) := by
    rw [sum_sub_distrib, sum_add_distrib, ← mul_sum, form]
  rw [this, f, f, f, ← sum_sub_distrib, ← sum_add_distrib, mul_sum, mul_sum, ← sum_add_distrib, ← sum_sub_distrib]
  exact sum_congr rfl fun m _ => by rw [e]; /-> m : ℕ;  x✝ : m ∈ range N  ⊢ (long) -/ ring

lemma Ok.temple (h : Ok a b E) (hb : E ≤ 2 / 3 * al b 0 ^ 2) (h1 : Share a b E g k r A R)
    (h2 : Share b a E k g s B S) (N : ℕ) {t : ℝ} (ht : x 0 = t * g 0) (hN : 0 < N) :
    t ^ 2 * (A + B - 16 * (R + S)) ≤ form a b E N x y := by
  let c (x : ℕ → ℝ) (m : ℕ) : ℝ := if m < N then x m else 0
  have cut {L : ℕ} (hL : N ≤ L) (x : ℕ → ℝ) (F : ℕ → ℝ → ℝ) (hF : ∀ m, F m 0 = 0) :
      ∑ m ∈ range L, F m (c x m) = ∑ m ∈ range N, F m (x m) := by
    rw [← sum_subset (range_mono hL) fun m _ hm => by simp only [c, if_neg (mt mem_range.2 hm), hF]]
    --> ⊢ ∑ x_1 ∈ range N, F x_1 (c x x_1) = ∑ m ∈ range N, F m (x m)
    exact sum_congr rfl fun m hm => by simp only [c, if_pos (mem_range.1 hm)]
  have side {a b : ℝ} {g k r : ℕ → ℝ} {A R : ℝ} (h : Ok a b E) (h1 : Share a b E g k r A R) (x : ℕ → ℝ)
      {L : ℕ} (hL : N ≤ L) : 2 * t ^ 2 * ∑ m ∈ range L, g m * r m - 2 * t * ∑ m ∈ range N, x m * r m
        - 16 * t ^ 2 * R ≤ (∑ m ∈ range L, dg a b E m * (c x m - t * g m) ^ 2) / 16 := by
    rw [← cut hL x (fun m v => v * r m) (by simp)]
    --> ⊢ … - 2 * t * ∑ m ∈ range L, c x m * r m - 16 * t ^ 2 * R ≤ …
    grw [← h1.sq L]
    --> ⊢ … - 16 * t ^ 2 * ∑ m ∈ range L, r m ^ 2 / dg a b E m ≤ …
    simp only [mul_sum, sum_div, ← sum_sub_distrib]
    --> ⊢ ∑ x_1 ∈ range L, (2 * t ^ 2 * (g x_1 * r x_1) - 2 * t * (c x x_1 * r x_1) - 16 * t ^ 2 * (r x_1 ^ 2 / dg a b E x_1)) ≤ ∑ i ∈ range L, dg a b E i * (c x i - t * g i) ^ 2 / 16
    refine sum_le_sum fun m _ => ?_
    --> ht : x✝¹ 0 = t * g✝ 0;  m : ℕ;  x✝ : m ∈ range L
    --> ⊢ 2 * t ^ 2 * (g m * r m) - 2 * t * (c x m * r m) - 16 * t ^ 2 * (r m ^ 2 / dg a b E m) ≤ dg a b E m * (c x m - t * g m) ^ 2 / 16
    have hd := h.dg_pos m
    --> hd : 0 < dg a b E m
    obtain ⟨v, hv⟩ : ∃ v, r m = dg a b E m * v := ⟨r m / dg a b E m, by field_simp⟩
    rw [hv, show (dg a b E m * v) ^ 2 / dg a b E m = dg a b E m * v ^ 2 by field_simp]
    --> ⊢ 2 * t ^ 2 * (g m * (dg a b E m * v)) - 2 * t * (c x m * (dg a b E m * v)) - 16 * t ^ 2 * (dg a b E m * v ^ 2) ≤ …
    nlinarith [mul_nonneg hd.le (sq_nonneg (c x m - t * g m + 16 * t * v))]
  have lim {a b : ℝ} {g k r : ℕ → ℝ} {A R : ℝ} (h1 : Share a b E g k r A R) (x : ℕ → ℝ) :
      Tendsto (fun L => ∑ m ∈ range N, x m * (dg a b E m * g m - ∑ n ∈ range L, ker a b E m n * k n)
        - ∑ m ∈ range N, x m * r m + t * ∑ m ∈ range L, g m * r m) atTop (𝓝 (t * A)) := by
    simpa using ((tendsto_finsetSum (range N) fun m _ =>
      ((h1.res m).tendsto_sum_nat.const_sub (dg a b E m * g m)).const_mul (x m)).sub_const
        (∑ m ∈ range N, x m * r m)).add (h1.en.tendsto_sum_nat.const_mul t)
  have := le_of_tendsto (b := form a b E N x y + 16 * t ^ 2 * (R + S))
    ((((lim h1 x).add (lim h2 y)).const_mul (2 * t)).sub ((h.tendsto_trial h1 h2).const_mul (t ^ 2))) (by
    --> ⊢ ∀ᶠ (c : ℕ) in atTop, 2 * t * (∑ m ∈ range N, x m * (dg a b E m * g m - ∑ n ∈ range c, ker a b E m n * k n) - ∑ m ∈ range N, x m * r m + t * ∑ m ∈ range c, g m * r m + (∑ m ∈ range N, y m * (dg b a E m * k m - ∑ n ∈ range c, ker b a E m n * g n) - ∑ m ∈ range N, y m * s m + t * ∑ m ∈ range c, k m * s m)) - t ^ 2 * form a b E c g k ≤ form a b E N x y + 16 * t ^ 2 * (R + S)
    filter_upwards [eventually_ge_atTop N] with L hL
    --> L : ℕ;  hL : N ≤ L
    --> ⊢ 2 * t * (∑ m ∈ range N, x m * (dg a b E m * g m - ∑ n ∈ range L, ker a b E m n * k n) - ∑ m ∈ range N, x m * r m + t * ∑ m ∈ range L, g m * r m + (∑ m ∈ range N, y m * (dg b a E m * k m - ∑ n ∈ range L, ker b a E m n * g n) - ∑ m ∈ range N, y m * s m + t * ∑ m ∈ range L, k m * s m)) - t ^ 2 * form a b E L g k ≤ …
    have e := h.gap hb L (x := fun m => c x m - t * g m) (y := fun n => c y n - t * k n) (by simp [c, hN, ht])
    --> e : (∑ m ∈ range L, dg a b E m * (c x m - t * g m) ^ 2 + ∑ n ∈ range L, dg b a E n * (c y n - t * k n) ^ 2) / 16 ≤ form a b E L (fun m => c x m - t * g m) fun n => c y n - t * k n
    have e0 : form a b E L (c x) (c y) = form a b E N x y := by
      unfold form
      --> ⊢ ∑ m ∈ range L, dg a b E m * c x m ^ 2 + ∑ n ∈ range L, dg b a E n * c y n ^ 2 - 2 * ∑ m ∈ range L, ∑ n ∈ range L, ker a b E m n * (c x m * c y n) = ∑ m ∈ range N, dg a b E m * x m ^ 2 + ∑ n ∈ range N, dg b a E n * y n ^ 2 - 2 * ∑ m ∈ range N, ∑ n ∈ range N, ker a b E m n * (x m * y n)
      rw [cut hL x (fun m v => dg a b E m * v ^ 2) (by simp), cut hL y (fun m v => dg b a E m * v ^ 2) (by simp),
        cut hL x (fun m v => ∑ n ∈ range L, ker a b E m n * (v * c y n)) (by simp)]
      --> ⊢ ∑ m ∈ range N, dg a b E m * x m ^ 2 + ∑ m ∈ range N, dg b a E m * y m ^ 2 - 2 * ∑ m ∈ range N, ∑ n ∈ range L, ker a b E m n * (x m * c y n) = …
      congr 2
      --> ⊢ ∑ m ∈ range N, ∑ n ∈ range L, ker a b E m n * (x m * c y n) = ∑ m ∈ range N, ∑ n ∈ range N, ker a b E m n * (x m * y n)
      exact sum_congr rfl fun m _ => cut hL y (fun n v => ker a b E m n * (x m * v)) (by simp)
    rw [form_sub, e0, cut hL x (fun m v => v * (dg a b E m * g m - ∑ n ∈ range L, ker a b E m n * k n)) (by simp),
      cut hL y (fun n v => v * (dg b a E n * k n - ∑ m ∈ range L, ker b a E n m * g m)) (by simp)] at e
    --> e : … ≤ form a b E N x y + t ^ 2 * form a b E L g k - 2 * t * (∑ m ∈ range N, x m * (dg a b E m * g m - ∑ n ∈ range L, ker a b E m n * k n) + ∑ m ∈ range N, y m * (dg b a E m * k m - ∑ m_1 ∈ range L, ker b a E m m_1 * g m_1))
    linarith [side h h1 x hL, side h.symm h2 y hL])
  --> this : 2 * t * (t * A + t * B) - t ^ 2 * (A + B) ≤ form a b E N x y + 16 * t ^ 2 * (R + S)
  linarith

lemma dg_anti {E' : ℝ} (h : Ok a b E) (h' : Ok a b E') (hE : E ≤ E') (m : ℕ) : dg a b E' m ≤ dg a b E m := by
  have h1 : ga a E' m ≤ ga a E m := by unfold ga; /-> ⊢ √(al a m ^ 2 - E') ≤ √(al a m ^ 2 - E) -/ gcongr
  have := h'.tanh_pos m; have := h.ga_pos m; have := h.hb
  --> this✝¹ : 0 < tanh (ga a E' m * b);  this✝ : 0 < ga a E m;  this : 0 < b
  have : tanh (ga a E' m * b) ≤ tanh (ga a E m * b) := by
    simp only [tanh_eq_sinh_div_cosh]
    --> ⊢ sinh (ga a E' m * b) / cosh (ga a E' m * b) ≤ sinh (ga a E m * b) / cosh (ga a E m * b)
    rw [div_le_div_iff₀ (cosh_pos _) (cosh_pos _)]
    --> ⊢ sinh (ga a E' m * b) * cosh (ga a E m * b) ≤ sinh (ga a E m * b) * cosh (ga a E' m * b)
    have : 0 ≤ sinh (ga a E m * b - ga a E' m * b) := sinh_nonneg_iff.2 (by nlinarith)
    rw [sinh_sub] at this; /-> this : 0 ≤ sinh (ga a E m * b) * cosh (ga a E' m * b) - cosh (ga a E m * b) * sinh (ga a E' m * b) -/ linarith
  unfold dg; /-> ⊢ b / 2 * ga a E' m * (1 + tanh (ga a E' m * b)) / al a m ^ 2 ≤ b / 2 * ga a E m * (1 + tanh (ga a E m * b)) / al a m ^ 2 -/ gcongr

lemma form_anti {E' : ℝ} (h : Ok a b E) (h' : Ok a b E') (hE : E ≤ E') {N : ℕ} (hN : 0 < N) (x y : ℕ → ℝ) :
    form a b E' N (fun m => |x m|) (fun n => |y n|) + (dg a b E 0 - dg a b E' 0) * x 0 ^ 2 ≤ form a b E N x y := by
  have h1 := single_le_sum (f := fun m => (dg a b E m - dg a b E' m) * x m ^ 2)
    (fun m _ => mul_nonneg (sub_nonneg.2 (dg_anti h h' hE m)) (sq_nonneg _)) (mem_range.2 hN)
  --> h1 : (dg a b E 0 - dg a b E' 0) * x 0 ^ 2 ≤ ∑ x_1 ∈ range N, (dg a b E x_1 - dg a b E' x_1) * x x_1 ^ 2
  have h2 : ∑ n ∈ range N, dg b a E' n * y n ^ 2 ≤ ∑ n ∈ range N, dg b a E n * y n ^ 2 := by
    gcongr; /-> n : ℕ;  a✝ : n ∈ range N  ⊢ dg b a E' n ≤ dg b a E n -/ exact dg_anti h.symm h'.symm hE _
  have h3 : ∑ m ∈ range N, ∑ n ∈ range N, ker a b E m n * (x m * y n) ≤
      ∑ m ∈ range N, ∑ n ∈ range N, ker a b E' m n * (|x m| * |y n|) := by
    refine sum_le_sum fun m _ => sum_le_sum fun n _ => ?_
    --> m : ℕ;  x✝¹ : m ∈ range N;  n : ℕ;  x✝ : n ∈ range N
    --> ⊢ ker a b E m n * (x m * y n) ≤ ker a b E' m n * (|x m| * |y n|)
    have := h.ker_pos m n; have := h'.den_pos m n
    --> this✝ : 0 < ker a b E m n;  this : 0 < al a m ^ 2 + al b n ^ 2 - E'
    calc _ ≤ ker a b E m n * (|x m| * |y n|) := by rw [← abs_mul]; gcongr; /-> ⊢ x m * y n ≤ |x m * y n| -/ exact le_abs_self _
      _ ≤ _ := by unfold ker; /-> ⊢ 1 / (al a m ^ 2 + al b n ^ 2 - E) * (|x m| * |y n|) ≤ 1 / (al a m ^ 2 + al b n ^ 2 - E') * (|x m| * |y n|) -/ gcongr
  simp only [sub_mul, sum_sub_distrib] at h1
  --> h1 : dg a b E 0 * x 0 ^ 2 - dg a b E' 0 * x 0 ^ 2 ≤ ∑ x_1 ∈ range N, dg a b E x_1 * x x_1 ^ 2 - ∑ x_1 ∈ range N, dg a b E' x_1 * x x_1 ^ 2
  simp only [form, sq_abs]; /-> ⊢ ∑ x_1 ∈ range N, dg a b E' x_1 * x x_1 ^ 2 + ∑ x ∈ range N, dg b a E' x * y x ^ 2 - 2 * ∑ x_1 ∈ range N, ∑ x_2 ∈ range N, ker a b E' x_1 x_2 * (|x x_1| * |y x_2|) + … ≤ ∑ m ∈ range N, dg a b E m * x m ^ 2 + ∑ n ∈ range N, dg b a E n * y n ^ 2 - 2 * ∑ m ∈ range N, ∑ n ∈ range N, ker a b E m n * (x m * y n) -/ linarith

theorem enclosure {lo hi : ℝ} (hl : Ok a b lo) (h : Ok a b E) (hh : Ok a b hi) (l1 : lo ≤ E) (l2 : E ≤ hi)
    (hb : E ≤ 2 / 3 * al b 0 ^ 2) (h1 : Share a b E g k r A R) (h2 : Share b a E k g s B S) (hg : g 0 ≠ 0)
    (c1 : 16 * (R + S) - (A + B) ≤ (dg a b lo 0 - dg a b E 0) * g 0 ^ 2)
    (c2 : A + B < (dg a b E 0 - dg a b hi 0) * g 0 ^ 2) : Pos a b lo ∧ ¬Pos a b hi := by
  constructor
  --> ⊢ Pos a b lo
  · intro N x y
    --> N : ℕ;  x y : ℕ → ℝ  ⊢ 0 ≤ form a b lo N x y
    rcases N.eq_zero_or_pos with rfl | hN
    --> ⊢ 0 ≤ form a b lo 0 x y
    · simp [form]
    --> hN : N > 0
    obtain ⟨t, ht⟩ : ∃ t, |x 0| = t * g 0 := ⟨|x 0| / g 0, by field_simp⟩
    have e1 := form_anti hl h l1 hN x y
    --> e1 : (form a b E N (fun m => |x m|) fun n => |y n|) + (dg a b lo 0 - dg a b E 0) * x 0 ^ 2 ≤ form a b lo N x y
    have e2 := h.temple hb h1 h2 N (x := fun m => |x m|) (y := fun n => |y n|) ht hN
    --> e2 : t ^ 2 * (A + B - 16 * (R + S)) ≤ form a b E N (fun m => |x m|) fun n => |y n|
    rw [← sq_abs (x 0), ht] at e1
    --> e1 : … + (dg a b lo 0 - dg a b E 0) * (t * g 0) ^ 2 ≤ form a b lo N x y
    nlinarith [mul_le_mul_of_nonneg_left c1 (sq_nonneg t)]
  --> ⊢ ¬Pos a b hi
  · intro hp
    --> hp : Pos a b hi  ⊢ False
    refine c2.not_ge (ge_of_tendsto (h.tendsto_trial h1 h2) ?_)
    --> ⊢ ∀ᶠ (c : ℕ) in atTop, (dg a b E 0 - dg a b hi 0) * g 0 ^ 2 ≤ form a b E c g k
    filter_upwards [eventually_gt_atTop 0] with N hN
    --> N : ℕ;  hN : 0 < N  ⊢ (dg a b E 0 - dg a b hi 0) * g 0 ^ 2 ≤ form a b E N g k
    linarith [form_anti h hh l2 hN g k, hp N (fun m => |g m|) (fun n => |k n|)]

end Cross
end

noncomputable section
namespace Cross
open Real MeasureTheory Filter Topology Finset

/-! ## 3. If the form is positive, then so is `H - E` -/

variable {a b E : ℝ} {u ux uy F : ℝ × ℝ → ℝ}

macro "ii" : term => `(Continuous.intervalIntegrable (by fun_prop) _ _)

lemma swap_int (hF : Continuous F) (a b c d : ℝ) :
    ∫ x in a..b, ∫ y in c..d, F (x, y) = ∫ y in c..d, ∫ x in a..b, F (x, y) :=
  intervalIntegral_intervalIntegral_swap (F := fun x y => F (x, y))
    ((hF.continuousOn.integrableOn_compact (isCompact_uIcc.prod isCompact_uIcc)).mono_set
      (Set.prod_mono Set.uIoc_subset_uIcc Set.uIoc_subset_uIcc))

/-- The coefficient of `q` in the slice of `F` at `x`. -/
def slice (b : ℝ) (F : ℝ × ℝ → ℝ) (q : ℝ → ℝ) (x : ℝ) : ℝ := ∫ y in 0..b, F (x, y) * q y

lemma slice_cont {q : ℝ → ℝ} (hF : Continuous F) (hq : Continuous q) : Continuous (slice b F q) :=
  intervalIntegral.continuous_parametric_intervalIntegral_of_continuous' (by unfold Function.uncurry; fun_prop) _ _

lemma Complete.slice {q : ℕ → ℝ → ℝ} (hq : Complete b q) (hF : Continuous F) (c d : ℝ) :
    HasSum (fun n => ∫ x in c..d, slice b F (q n) x ^ 2) (b / 2 * ∫ x in c..d, ∫ y in 0..b, F (x, y) ^ 2) := by
  have h (x) : HasSum (fun n => Cross.slice b F (q n) x ^ 2) _ := hq.2 (fun y => F (x, y)) (by fun_prop)
  --> h : ∀ (x : ℝ), HasSum (fun n => Cross.slice b F (q n) x ^ 2) (b / 2 * ∫ (x_1 : ℝ) in 0..b, F (x, x_1) ^ 2)
  rw [← intervalIntegral.integral_const_mul]
  --> ⊢ HasSum … (∫ (x : ℝ) in c..d, b / 2 * ∫ (y : ℝ) in 0..b, F (x, y) ^ 2)
  refine intervalIntegral.hasSum_integral_of_dominated_convergence (fun n x => Cross.slice b F (q n) x ^ 2)
    (fun n => ((slice_cont hF (hq.1 n)).pow 2).aestronglyMeasurable) (fun n => by simp)
    (.of_forall fun x _ => (h x).summable) ?_ (.of_forall fun x _ => h x)
  --> ⊢ IntervalIntegrable (fun t => ∑' (n : ℕ), Cross.slice b F (q n) t ^ 2) volume c d
  simp only [(h _).tsum_eq]
  --> ⊢ IntervalIntegrable (fun t => b / 2 * ∫ (x : ℝ) in 0..b, F (t, x) ^ 2) volume c d
  exact ii

lemma Complete.plane {p q : ℕ → ℝ → ℝ} (hp : Complete a p) (hq : Complete b q) (hF : Continuous F) :
    HasSum (fun i : ℕ × ℕ => (∫ x in 0..a, Cross.slice b F (q i.2) x * p i.1 x) ^ 2)
      (a / 2 * (b / 2 * ∫ x in 0..a, ∫ y in 0..b, F (x, y) ^ 2)) :=
  hasSum_swap (hasSum_pairs (F := fun n m => (∫ x in 0..a, Cross.slice b F (q n) x * p m x) ^ 2)
    (fun _ _ => sq_nonneg _) (fun n => hp.2 _ (slice_cont hF (hq.1 n))) ((hq.slice hF 0 a).mul_left _))

lemma slice_swap {p q : ℝ → ℝ} (hF : Continuous F) (hp : Continuous p) (hq : Continuous q) :
    ∫ y in 0..b, slice a (fun z => F (z.2, z.1)) p y * q y = ∫ x in 0..a, slice b F q x * p x := by
  simp only [slice, ← intervalIntegral.integral_mul_const]
  --> ⊢ ∫ (y : ℝ) in 0..b, ∫ (x : ℝ) in 0..a, F (x, y) * p x * q y = ∫ (x : ℝ) in 0..a, ∫ (x_1 : ℝ) in 0..b, F (x, x_1) * q x_1 * p x
  rw [swap_int (F := fun z => F z * q z.2 * p z.1) (by fun_prop)]
  --> ⊢ … = ∫ (y : ℝ) in 0..b, ∫ (x : ℝ) in 0..a, F (x, y) * q (x, y).2 * p (x, y).1
  simp only [mul_right_comm]

/-- A continuously differentiable function that vanishes outside the cross. -/
structure Wave (a b : ℝ) (u ux uy : ℝ × ℝ → ℝ) : Prop where
  c : Continuous u
  cx : Continuous ux
  cy : Continuous uy
  dx : ∀ x y, HasDerivAt (fun x => u (x, y)) (ux (x, y)) x
  dy : ∀ x y, HasDerivAt (fun y => u (x, y)) (uy (x, y)) y
  wall : ∀ x y, a ≤ |x| → b ≤ |y| → u (x, y) = 0

lemma Wave.swap (w : Wave a b u ux uy) :
    Wave b a (fun z => u (z.2, z.1)) (fun z => uy (z.2, z.1)) (fun z => ux (z.2, z.1)) := by
  obtain ⟨c, cx, cy, dx, dy, wall⟩ := w
  --> c : Continuous u;  cx : Continuous ux;  cy : Continuous uy
  --> dx : ∀ (x y : ℝ), HasDerivAt (fun x => u (x, y)) (ux (x, y)) x
  --> dy : ∀ (x y : ℝ), HasDerivAt (fun y => u (x, y)) (uy (x, y)) y
  --> wall : ∀ (x y : ℝ), a ≤ |x| → b ≤ |y| → u (x, y) = 0
  exact ⟨by fun_prop, by fun_prop, by fun_prop, fun x y => dy y x, fun x y => dx y x, fun x y h k => wall y x k h⟩

lemma Wave.flip (w : Wave a b u ux uy) :
    Wave a b (fun z => u (-z.1, z.2)) (fun z => -ux (-z.1, z.2)) (fun z => uy (-z.1, z.2)) := by
  obtain ⟨c, cx, cy, dx, dy, wall⟩ := w
  --> c : Continuous u;  cx : Continuous ux;  cy : Continuous uy
  --> dx : ∀ (x y : ℝ), HasDerivAt (fun x => u (x, y)) (ux (x, y)) x
  --> dy : ∀ (x y : ℝ), HasDerivAt (fun y => u (x, y)) (uy (x, y)) y
  --> wall : ∀ (x y : ℝ), a ≤ |x| → b ≤ |y| → u (x, y) = 0
  exact ⟨by fun_prop, by fun_prop, by fun_prop,
    fun x y => ((dx (-x) y).comp x (hasDerivAt_neg' x)).congr_deriv (by simp),
    fun x y => dy (-x) y, fun x y h k => wall _ _ (by simpa) k⟩

lemma by_parts (ha : 0 < a) (m : ℕ) {f f' : ℝ → ℝ} (d : ∀ x, HasDerivAt f (f' x) x) (hc : Continuous f') :
    ∫ x in 0..a, f' x * Cs a m x = f a - al a m * ∫ x in 0..a, f x * Sn a m x := by
  have := intervalIntegral.integral_mul_deriv_eq_deriv_mul (a := 0) (b := a) (fun x _ => d x)
    (fun x _ => Cs_deriv a m x) ii ii
  --> this : ∫ (x : ℝ) in 0..a, f x * (al a m * Sn a m x) = f a * Cs a m a - f 0 * Cs a m 0 - ∫ (x : ℝ) in 0..a, f' x * Cs a m x
  simp only [Cs_end, Cs_zero ha, mul_left_comm _ (al a m), intervalIntegral.integral_const_mul] at this
  --> this : al a m * ∫ (x : ℝ) in 0..a, f x * Sn a m x = f a * 1 - f 0 * 0 - ∫ (x : ℝ) in 0..a, f' x * Cs a m x
  linarith

lemma Wave.slice_deriv (w : Wave a b u ux uy) {q : ℝ → ℝ} (hq : Continuous q) (x : ℝ) :
    HasDerivAt (slice b u q) (slice b ux q x) x := by
  obtain ⟨c, cx, -, dx, -, -⟩ := w
  --> c : Continuous u;  cx : Continuous ux;  dx : ∀ (x y : ℝ), HasDerivAt (fun x => u (x, y)) (ux (x, y)) x
  have : slice b u q = fun x => slice b u q 0 + ∫ t in 0..x, slice b ux q t := by
    ext x
    --> ⊢ slice b u q x = slice b u q 0 + ∫ (t : ℝ) in 0..x, slice b ux q t
    unfold slice
    --> ⊢ ∫ (y : ℝ) in 0..b, u (x, y) * q y = (∫ (y : ℝ) in 0..b, u (0, y) * q y) + ∫ (t : ℝ) in 0..x, ∫ (y : ℝ) in 0..b, ux (t, y) * q y
    rw [swap_int (F := fun z => ux z * q z.2) (by fun_prop)]
    --> ⊢ ∫ (y : ℝ) in 0..b, u (x, y) * q y = (∫ (y : ℝ) in 0..b, u (0, y) * q y) + ∫ (y : ℝ) in 0..b, ∫ (x : ℝ) in 0..x, ux (x, y) * q (x, y).2
    have (y : ℝ) : ∫ t in 0..x, ux (t, y) * q y = u (x, y) * q y - u (0, y) * q y :=
      intervalIntegral.integral_eq_sub_of_hasDerivAt (fun t _ => (dx t y).mul_const _) ii
    simp only [this]
    --> ⊢ ∫ (y : ℝ) in 0..b, u (x, y) * q y = (∫ (y : ℝ) in 0..b, u (0, y) * q y) + ∫ (y : ℝ) in 0..b, u (x, y) * q y - u (0, y) * q y
    rw [intervalIntegral.integral_sub ii ii]; /-> ⊢ ∫ (y : ℝ) in 0..b, u (x, y) * q y = (∫ (y : ℝ) in 0..b, u (0, y) * q y) + ((∫ (x_1 : ℝ) in 0..b, u (x, x_1) * q x_1) - ∫ (x : ℝ) in 0..b, u (0, x) * q x) -/ ring
  rw [this]
  --> ⊢ HasDerivAt (fun x => slice b u q 0 + ∫ (t : ℝ) in 0..x, slice b ux q t) (slice b ux q x) x
  exact ((slice_cont cx hq).integral_hasStrictDerivAt 0 x).hasDerivAt.const_add _

def dens (E : ℝ) (u ux uy : ℝ × ℝ → ℝ) (z : ℝ × ℝ) : ℝ := ux z ^ 2 + uy z ^ 2 - E * u z ^ 2

lemma Wave.cont (w : Wave a b u ux uy) (E : ℝ) : Continuous (dens E u ux uy) := by
  obtain ⟨c, cx, cy, -⟩ := w
  --> c : Continuous u;  cx : Continuous ux;  cy : Continuous uy
  --> dy✝ : ∀ (x y : ℝ), HasDerivAt (fun y => u (x, y)) (uy (x, y)) y
  --> wall✝ : ∀ (x y : ℝ), a ≤ |x| → b ≤ |y| → u (x, y) = 0
  unfold dens; /-> ⊢ Continuous fun z => ux z ^ 2 + uy z ^ 2 - E * u z ^ 2 -/ fun_prop

lemma Wave.split (w : Wave a b u ux uy) (c d e : ℝ) : ∫ x in c..d, ∫ y in 0..e, dens E u ux uy (x, y) =
    (∫ x in c..d, ∫ y in 0..e, ux (x, y) ^ 2) + (∫ x in c..d, ∫ y in 0..e, uy (x, y) ^ 2)
      - E * ∫ x in c..d, ∫ y in 0..e, u (x, y) ^ 2 := by
  obtain ⟨_, cx, cy, -⟩ := w
  --> c✝ : Continuous u;  cx : Continuous ux;  cy : Continuous uy
  --> dy✝ : ∀ (x y : ℝ), HasDerivAt (fun y => u (x, y)) (uy (x, y)) y
  --> wall✝ : ∀ (x y : ℝ), a ≤ |x| → b ≤ |y| → u (x, y) = 0
  rw [← intervalIntegral.integral_const_mul, ← intervalIntegral.integral_add ii ii,
    ← intervalIntegral.integral_sub ii ii]
  --> ⊢ … = ∫ (x : ℝ) in c..d, ((∫ (y : ℝ) in 0..e, ux (x, y) ^ 2) + ∫ (y : ℝ) in 0..e, uy (x, y) ^ 2) - E * ∫ (y : ℝ) in 0..e, u (x, y) ^ 2
  congr 1; ext x
  --> x : ℝ
  --> ⊢ ∫ (y : ℝ) in 0..e, dens E u ux uy (x, y) = ((∫ (y : ℝ) in 0..e, ux (x, y) ^ 2) + ∫ (y : ℝ) in 0..e, uy (x, y) ^ 2) - E * ∫ (y : ℝ) in 0..e, u (x, y) ^ 2
  rw [← intervalIntegral.integral_const_mul, ← intervalIntegral.integral_add ii ii,
    ← intervalIntegral.integral_sub ii ii]
  --> ⊢ … = ∫ (x_1 : ℝ) in 0..e, ux (x, x_1) ^ 2 + uy (x, x_1) ^ 2 - E * u (x, x_1) ^ 2
  rfl

/-- In an arm, each mode costs at least its rate of decay. -/
lemma Wave.arm (w : Wave a b u ux uy) (h : Ok a b E) {L : ℝ} (hL : a ≤ L) (far : ∀ y, u (L, y) = 0) :
    ∃ S, HasSum (fun n => ga b E n * slice b u (Sn b n) a ^ 2) S ∧
      S ≤ b / 2 * ∫ x in a..L, ∫ y in 0..b, dens E u ux uy (x, y) := by
  have H := (((Sn_complete h.hb).slice w.cx a L).add ((Cs_complete h.hb).slice w.cy a L)).sub
    (((Sn_complete h.hb).slice w.c a L).mul_left E)
  --> H : HasSum (fun b_1 => ((∫ (x : ℝ) in a..L, slice b ux (Sn b b_1) x ^ 2) + ∫ (x : ℝ) in a..L, slice b uy (Cs b b_1) x ^ 2) - E * ∫ (x : ℝ) in a..L, slice b u (Sn b b_1) x ^ 2) (((b / 2 * ∫ (x : ℝ) in a..L, ∫ (y : ℝ) in 0..b, ux (x, y) ^ 2) + b / 2 * ∫ (x : ℝ) in a..L, ∫ (y : ℝ) in 0..b, uy (x, y) ^ 2) - E * (b / 2 * ∫ (x : ℝ) in a..L, ∫ (y : ℝ) in 0..b, u (x, y) ^ 2))
  have le (n) : ga b E n * slice b u (Sn b n) a ^ 2 ≤ (∫ x in a..L, slice b ux (Sn b n) x ^ 2)
      + (∫ x in a..L, slice b uy (Cs b n) x ^ 2) - E * ∫ x in a..L, slice b u (Sn b n) x ^ 2 := by
    have c0 := slice_cont (b := b) w.c (Sn_cont b n)
    --> c0 : Continuous (slice b u (Sn b n))
    have c1 := slice_cont (b := b) w.cx (Sn_cont b n)
    --> c1 : Continuous (slice b ux (Sn b n))
    have c2 := slice_cont (b := b) w.cy (Cs_cont b n)
    --> c2 : Continuous (slice b uy (Cs b n))
    rw [← intervalIntegral.integral_const_mul, ← intervalIntegral.integral_add ii ii,
      ← intervalIntegral.integral_sub ii ii]
    --> ⊢ ga b E n * slice b u (Sn b n) a ^ 2 ≤ ∫ (x : ℝ) in a..L, slice b ux (Sn b n) x ^ 2 + slice b uy (Cs b n) x ^ 2 - E * slice b u (Sn b n) x ^ 2
    have : ∫ x in a..L, -ga b E n * (2 * slice b u (Sn b n) x * slice b ux (Sn b n) x)
        = ga b E n * slice b u (Sn b n) a ^ 2 := by
      rw [intervalIntegral.integral_eq_sub_of_hasDerivAt (f := fun x => -ga b E n * slice b u (Sn b n) x ^ 2)
        (fun x _ => (((w.slice_deriv (Sn_cont b n) x).fun_pow 2).const_mul _).congr_deriv (by simp)) ii]
      --> ⊢ -ga b E n * slice b u (Sn b n) L ^ 2 - -ga b E n * slice b u (Sn b n) a ^ 2 = ga b E n * slice b u (Sn b n) a ^ 2
      simp [slice, far]
    rw [← this]
    --> ⊢ ∫ (x : ℝ) in a..L, -ga b E n * (2 * slice b u (Sn b n) x * slice b ux (Sn b n) x) ≤ …
    refine intervalIntegral.integral_mono_on hL ii ii fun x hx => ?_
    --> x : ℝ;  hx : x ∈ Set.Icc a L
    --> ⊢ -ga b E n * (2 * slice b u (Sn b n) x * slice b ux (Sn b n) x) ≤ slice b ux (Sn b n) x ^ 2 + slice b uy (Cs b n) x ^ 2 - E * slice b u (Sn b n) x ^ 2
    have : slice b uy (Cs b n) x = u (x, b) - al b n * slice b u (Sn b n) x :=
      by_parts h.hb n (w.dy x) (by have := w.cy; /-> this : Continuous uy  ⊢ Continuous fun x_1 => uy (x, x_1) -/ fun_prop)
    rw [this, w.wall x b (hx.1.trans (le_abs_self _)) (le_abs_self _)]
    --> ⊢ … ≤ slice b ux (Sn b n) x ^ 2 + (0 - al b n * slice b u (Sn b n) x) ^ 2 - E * slice b u (Sn b n) x ^ 2
    have e := congrArg (· * slice b u (Sn b n) x ^ 2) (h.symm.ga_sq n)
    --> e : ga b E n ^ 2 * slice b u (Sn b n) x ^ 2 = (al b n ^ 2 - E) * slice b u (Sn b n) x ^ 2
    nlinarith [sq_nonneg (slice b ux (Sn b n) x + ga b E n * slice b u (Sn b n) x)]
  have sm := H.summable.of_nonneg_of_le (fun n => by have := h.symm.ga_pos n; positivity) le
  --> sm : Summable fun b_1 => ga b E b_1 * slice b u (Sn b b_1) a ^ 2
  refine ⟨_, sm.hasSum, (hasSum_le le sm.hasSum H).trans_eq ?_⟩
  --> ⊢ ((b / 2 * ∫ (x : ℝ) in a..L, ∫ (y : ℝ) in 0..b, ux (x, y) ^ 2) + b / 2 * ∫ (x : ℝ) in a..L, ∫ (y : ℝ) in 0..b, uy (x, y) ^ 2) - E * (b / 2 * ∫ (x : ℝ) in a..L, ∫ (y : ℝ) in 0..b, u (x, y) ^ 2) = …
  rw [w.split]; /-> ⊢ … = b / 2 * (((∫ (x : ℝ) in a..L, ∫ (y : ℝ) in 0..b, ux (x, y) ^ 2) + ∫ (x : ℝ) in a..L, ∫ (y : ℝ) in 0..b, uy (x, y) ^ 2) - E * ∫ (x : ℝ) in a..L, ∫ (y : ℝ) in 0..b, u (x, y) ^ 2) -/ ring

lemma Ok.side (h : Ok a b E) {f : ℕ → ℝ} {S : ℝ} (hS : HasSum (fun m => ga a E m * f m ^ 2) S) :
    ∃ T, HasSum (fun m => dg a b E m * (al a m * f m) ^ 2) (b / 2 * S + T) ∧
      HasSum (fun p : ℕ × ℕ => ker a b E p.1 p.2 * ((al a p.1 ^ 2 - E) * f p.1 ^ 2)) T := by
  have sm : Summable fun m => tanh (ga a E m * b) * (ga a E m * f m ^ 2) :=
    hS.summable.of_nonneg_of_le (fun m => by have := h.tanh_pos m; have := h.ga_pos m; /-> m : ℕ;  this✝ : 0 < tanh (ga a E m * b);  this : 0 < ga a E m  ⊢ 0 ≤ tanh (ga a E m * b) * (ga a E m * f m ^ 2) -/ positivity)
      fun m => mul_le_of_le_one_left (by have := h.ga_pos m; positivity) (tanh_lt_one _).le
  have H := sm.hasSum.mul_left (b / 2)
  --> H : HasSum (fun i => b / 2 * (tanh (ga a E i * b) * (ga a E i * f i ^ 2))) (b / 2 * ∑' (b_1 : ℕ), tanh (ga a E b_1 * b) * (ga a E b_1 * f b_1 ^ 2))
  refine ⟨_, ((hS.mul_left _).add H).congr_fun fun m => ?_,
    hasSum_pairs (F := fun m n => ker a b E m n * ((al a m ^ 2 - E) * f m ^ 2)) (fun m n => ?_)
      (fun m => (h.row m).mul_right _) (H.congr_fun fun m => ?_)⟩
  --> m : ℕ
  --> ⊢ dg a b E m * (al a m * f m) ^ 2 = b / 2 * (ga a E m * f m ^ 2) + b / 2 * (tanh (ga a E m * b) * (ga a E m * f m ^ 2))
  · have := al_pos h.ha m; unfold dg; /-> this : 0 < al a m  ⊢ b / 2 * ga a E m * (1 + tanh (ga a E m * b)) / al a m ^ 2 * (al a m * f m) ^ 2 = … -/ field_simp
  --> m n : ℕ  ⊢ 0 ≤ ker a b E m n * ((al a m ^ 2 - E) * f m ^ 2)
  · have := h.ker_pos m n; rw [← h.ga_sq]; /-> this : 0 < ker a b E m n  ⊢ 0 ≤ ker a b E m n * (ga a E m ^ 2 * f m ^ 2) -/ positivity
  --> m : ℕ
  --> ⊢ rowSum a b E m * ((al a m ^ 2 - E) * f m ^ 2) = b / 2 * (tanh (ga a E m * b) * (ga a E m * f m ^ 2))
  · have := h.ga_pos m; rw [← h.ga_sq, rowSum]; /-> this : 0 < ga a E m  ⊢ b / 2 * tanh (ga a E m * b) / ga a E m * (ga a E m ^ 2 * f m ^ 2) = … -/ field_simp

lemma Wave.quadrant (w : Wave a b u ux uy) (h : Ok a b E) (hp : Pos a b E) {L : ℝ} (ha : a ≤ L) (hb : b ≤ L)
    (far : ∀ t, u (L, t) = 0 ∧ u (t, L) = 0) : 0 ≤ ∫ x in 0..L, ∫ y in 0..L, dens E u ux uy (x, y) := by
  have hc := w.cont E
  --> hc : Continuous (dens E u ux uy)
  have ⟨c, cx, cy, _, _, _⟩ := w
  --> c : Continuous u;  cx : Continuous ux;  cy : Continuous uy
  --> dx✝ : ∀ (x y : ℝ), HasDerivAt (fun x => u (x, y)) (ux (x, y)) x
  --> dy✝ : ∀ (x y : ℝ), HasDerivAt (fun y => u (x, y)) (uy (x, y)) y
  --> wall✝ : ∀ (x y : ℝ), a ≤ |x| → b ≤ |y| → u (x, y) = 0
  obtain ⟨S2, s2, l2⟩ := w.arm h ha fun t => (far t).1
  --> S2 : ℝ;  s2 : HasSum (fun n => ga b E n * slice b u (Sn b n) a ^ 2) S2
  --> l2 : S2 ≤ b / 2 * ∫ (x : ℝ) in a..L, ∫ (y : ℝ) in 0..b, dens E u ux uy (x, y)
  obtain ⟨S1, s1, l1⟩ := w.swap.arm h.symm hb fun t => (far t).2
  --> S1 : ℝ;  s1 : HasSum (fun n => ga a E n * slice a (fun z => u (z.2, z.1)) (Sn a n) b ^ 2) S1
  --> l1 : S1 ≤ a / 2 * ∫ (x : ℝ) in b..L, ∫ (y : ℝ) in 0..a, dens E (fun z => u (z.2, z.1)) (fun z => uy (z.2, z.1)) (fun z => ux (z.2, z.1)) (x, y)
  obtain ⟨T1, d1, t1⟩ := h.side s1
  --> T1 : ℝ
  --> d1 : HasSum (fun m => dg a b E m * (al a m * slice a (fun z => u (z.2, z.1)) (Sn a m) b) ^ 2) (b / 2 * S1 + T1)
  --> t1 : HasSum (fun p => ker a b E p.1 p.2 * ((al a p.1 ^ 2 - E) * slice a (fun z => u (z.2, z.1)) (Sn a p.1) b ^ 2)) T1
  obtain ⟨T2, d2, t2⟩ := h.symm.side s2
  --> T2 : ℝ;  d2 : HasSum (fun m => dg b a E m * (al b m * slice b u (Sn b m) a) ^ 2) (a / 2 * S2 + T2)
  --> t2 : HasSum (fun p => ker b a E p.1 p.2 * ((al b p.1 ^ 2 - E) * slice b u (Sn b p.1) a ^ 2)) T2
  have pos := ge_of_tendsto' (h.tendsto_form d1.summable d2.summable) fun N => hp N _ _
  --> pos : 0 ≤ ∑' (m : ℕ), dg a b E m * (al a m * slice a (fun z => u (z.2, z.1)) (Sn a m) b) ^ 2 + ∑' (n : ℕ), dg b a E n * (al b n * slice b u (Sn b n) a) ^ 2 - 2 * ∑' (p : ℕ × ℕ), ker a b E p.1 p.2 * (al a p.1 * slice a (fun z => u (z.2, z.1)) (Sn a p.1) b * (al b p.2 * slice b u (Sn b p.2) a))
  rw [d1.tsum_eq, d2.tsum_eq] at pos
  --> pos : 0 ≤ b / 2 * S1 + T1 + (a / 2 * S2 + T2) - …
  have centre := hasSum_le (fun p => ?_)
    ((t1.add (hasSum_swap t2)).sub ((h.summable_cross d1.summable d2.summable).hasSum.mul_left 2))
    ((((Cs_complete h.ha).plane (Sn_complete h.hb) cx).add
      (hasSum_swap ((Cs_complete h.hb).plane (Sn_complete h.ha) w.swap.cx))).sub
      (((Sn_complete h.ha).plane (Sn_complete h.hb) c).mul_left E))
  swap
  --> p : ℕ × ℕ  ⊢ (long)
  · dsimp only
    rw [by_parts h.ha _ (w.slice_deriv (Sn_cont _ _)) (slice_cont cx (Sn_cont _ _)),
      by_parts h.hb _ (w.swap.slice_deriv (Sn_cont _ _)) (slice_cont w.swap.cx (Sn_cont _ _)),
      slice_swap c (Sn_cont _ _) (Sn_cont _ _), ker_symm a b]
    generalize (∫ x in 0..a, slice b u (Sn b p.2) x * Sn a p.1 x) = v
    --> v : ℝ
    --> ⊢ ker a b E p.1 p.2 * ((al a p.1 ^ 2 - E) * slice a (fun z => u (z.2, z.1)) (Sn a p.1) b ^ 2) + ker a b E p.1 p.2 * ((al b p.2 ^ 2 - E) * slice b u (Sn b p.2) a ^ 2) - 2 * (ker a b E p.1 p.2 * (al a p.1 * slice a (fun z => u (z.2, z.1)) (Sn a p.1) b * (al b p.2 * slice b u (Sn b p.2) a))) ≤ (slice b u (Sn b p.2) a - al a p.1 * v) ^ 2 + (slice a (fun z => u (z.2, z.1)) (Sn a p.1) b - al b p.2 * v) ^ 2 - E * v ^ 2
    generalize slice b u (Sn b p.2) a = g
    --> g : ℝ
    --> ⊢ … + ker a b E p.1 p.2 * ((al b p.2 ^ 2 - E) * g ^ 2) - 2 * (ker a b E p.1 p.2 * (… * (al b p.2 * g))) ≤ (g - al a p.1 * v) ^ 2 + … - E * v ^ 2
    generalize slice a _ (Sn a p.1) b = f
    --> f : ℝ
    --> ⊢ ker a b E p.1 p.2 * ((al a p.1 ^ 2 - E) * f ^ 2) + … - 2 * (ker a b E p.1 p.2 * (al a p.1 * f * (al b p.2 * g))) ≤ (g - al a p.1 * v) ^ 2 + (f - al b p.2 * v) ^ 2 - E * v ^ 2
    have := h.den_pos p.1 p.2
    --> this : 0 < al a p.1 ^ 2 + al b p.2 ^ 2 - E
    rw [← sub_nonneg]
    --> ⊢ 0 ≤ … - (ker a b E p.1 p.2 * ((al a p.1 ^ 2 - E) * f ^ 2) + ker a b E p.1 p.2 * ((al b p.2 ^ 2 - E) * g ^ 2) - 2 * (ker a b E p.1 p.2 * (al a p.1 * f * (al b p.2 * g))))
    convert! mul_nonneg (h.ker_pos p.1 p.2).le
      (sq_nonneg ((al a p.1 ^ 2 + al b p.2 ^ 2 - E) * v - al a p.1 * g - al b p.2 * f)) using 1
    --> ⊢ … = ker a b E p.1 p.2 * ((al a p.1 ^ 2 + al b p.2 ^ 2 - E) * v - al a p.1 * g - al b p.2 * f) ^ 2
    unfold ker; field_simp; /-> ⊢ ((g - al a p.1 * v) ^ 2 + (f - v * al b p.2) ^ 2 - v ^ 2 * E) * (al a p.1 ^ 2 + al b p.2 ^ 2 - E) - (f ^ 2 * (al a p.1 ^ 2 - E) + g ^ 2 * (al b p.2 ^ 2 - E) - g * al a p.1 * f * al b p.2 * 2) = (v * (al a p.1 ^ 2 + al b p.2 ^ 2 - E) - g * al a p.1 - f * al b p.2) ^ 2 -/ ring
  --> centre : T1 + T2 - 2 * ∑' (b_1 : ℕ × ℕ), ker a b E b_1.1 b_1.2 * (al a b_1.1 * slice a (fun z => u (z.2, z.1)) (Sn a b_1.1) b * (al b b_1.2 * slice b u (Sn b b_1.2) a)) ≤ a / 2 * (b / 2 * ∫ (x : ℝ) in 0..a, ∫ (y : ℝ) in 0..b, ux (x, y) ^ 2) + b / 2 * (a / 2 * ∫ (x : ℝ) in 0..b, ∫ (y : ℝ) in 0..a, uy ((x, y).2, (x, y).1) ^ 2) - E * (a / 2 * (b / 2 * ∫ (x : ℝ) in 0..a, ∫ (y : ℝ) in 0..b, u (x, y) ^ 2))
  have corner : 0 ≤ ∫ x in a..L, ∫ y in b..L, dens E u ux uy (x, y) :=
    intervalIntegral.integral_nonneg ha fun x hx => intervalIntegral.integral_nonneg hb fun y hy => by
      --> x : ℝ;  hx : x ∈ Set.Icc a L;  y : ℝ;  hy : y ∈ Set.Icc b L  ⊢ 0 ≤ dens E u ux uy (x, y)
      rw [dens, w.wall x y (hx.1.trans (le_abs_self _)) (hy.1.trans (le_abs_self _))]
      --> ⊢ 0 ≤ ux (x, y) ^ 2 + uy (x, y) ^ 2 - E * 0 ^ 2
      simp; /-> ⊢ 0 ≤ ux (x, y) ^ 2 + uy (x, y) ^ 2 -/ positivity
  have l1' : S1 ≤ a / 2 * ∫ x in 0..a, ∫ y in b..L, dens E u ux uy (x, y) := by
    rw [swap_int hc]; /-> ⊢ S1 ≤ a / 2 * ∫ (y : ℝ) in b..L, ∫ (x : ℝ) in 0..a, dens E u ux uy (x, y) -/ simpa only [dens, add_comm] using l1
  have parts (x) : ∫ y in 0..L, dens E u ux uy (x, y) =
      (∫ y in 0..b, dens E u ux uy (x, y)) + ∫ y in b..L, dens E u ux uy (x, y) :=
    (intervalIntegral.integral_add_adjacent_intervals ii ii).symm
  rw [← intervalIntegral.integral_add_adjacent_intervals (b := a) ii ii]
  --> ⊢ 0 ≤ (∫ (x : ℝ) in 0..a, ∫ (y : ℝ) in 0..L, dens E u ux uy (x, y)) + ∫ (x : ℝ) in a..L, ∫ (y : ℝ) in 0..L, dens E u ux uy (x, y)
  simp only [parts]
  --> ⊢ 0 ≤ (∫ (x : ℝ) in 0..a, (∫ (y : ℝ) in 0..b, dens E u ux uy (x, y)) + ∫ (y : ℝ) in b..L, dens E u ux uy (x, y)) + ∫ (x : ℝ) in a..L, (∫ (y : ℝ) in 0..b, dens E u ux uy (x, y)) + ∫ (y : ℝ) in b..L, dens E u ux uy (x, y)
  rw [intervalIntegral.integral_add ii ii, intervalIntegral.integral_add ii ii, w.split 0 a b]
  --> ⊢ 0 ≤ ((((∫ (x : ℝ) in 0..a, ∫ (y : ℝ) in 0..b, ux (x, y) ^ 2) + ∫ (x : ℝ) in 0..a, ∫ (y : ℝ) in 0..b, uy (x, y) ^ 2) - E * ∫ (x : ℝ) in 0..a, ∫ (y : ℝ) in 0..b, u (x, y) ^ 2) + ∫ (x : ℝ) in 0..a, …) + ((∫ (x : ℝ) in a..L, ∫ (y : ℝ) in 0..b, dens E u ux uy (x, y)) + ∫ (x : ℝ) in a..L, …)
  dsimp only at centre
  --> centre : … ≤ … + b / 2 * (a / 2 * ∫ (x : ℝ) in 0..b, ∫ (y : ℝ) in 0..a, uy (y, x) ^ 2) - …
  rw [← swap_int (F := fun z => uy z ^ 2) (by fun_prop)] at centre
  --> centre : … ≤ … + b / 2 * (a / 2 * ∫ (x : ℝ) in 0..a, ∫ (y : ℝ) in 0..b, uy (x, y) ^ 2) - …
  have := h.ha; have := h.hb
  --> this✝ : 0 < a;  this : 0 < b
  refine nonneg_of_mul_nonneg_right (a := a * b / 4) ?_ (by positivity)
  --> ⊢ 0 ≤ a * b / 4 * (… + …)
  linarith [mul_le_mul_of_nonneg_left l1' h.hb.le, mul_le_mul_of_nonneg_left l2 h.ha.le,
    mul_nonneg (mul_pos h.ha h.hb).le corner]

theorem Wave.nonneg (w : Wave a b u ux uy) (h : Ok a b E) (hp : Pos a b E) (R : ℝ)
    (far : ∀ x y, R < |x| ∨ R < |y| → u (x, y) = 0 ∧ dens E u ux uy (x, y) = 0) :
    0 ≤ ∫ z, dens E u ux uy z := by
  by_cases hi : Integrable (dens E u ux uy)
  swap; /-> hi : ¬Integrable (dens E u ux uy) volume -/ · rw [integral_undef hi]
  --> hi : Integrable (dens E u ux uy) volume
  obtain ⟨L, ha, hb, hR⟩ : ∃ L, a ≤ L ∧ b ≤ L ∧ R < L := ⟨max a (max b (R + 1)), by simp, by simp, by simp⟩
  have hL : R < |L| := hR.trans_le (le_abs_self _)
  have out {f : ℝ → ℝ} (hf : ∀ x, R < |x| → f x = 0) : ∫ x, f x = ∫ x in -L..L, f x := by
    refine (intervalIntegral.integral_eq_integral_of_support_subset fun x hx => ?_).symm
    --> x : ℝ;  hx : x ∈ Function.support f  ⊢ x ∈ Set.Ioc (-L) L
    have := abs_le.1 (not_lt.1 (mt (hf x) hx))
    --> this : -R ≤ x ∧ x ≤ R
    constructor <;> linarith
  have hc := w.cont E
  --> hc : Continuous (dens E u ux uy)
  have z1 (t) := (far L t (.inl hL)).1
  --> z1 : ∀ (t : ℝ), u (L, t) = 0
  have z2 (t) := (far (-L) t (.inl (by simpa))).1
  --> z2 : ∀ (t : ℝ), u (-L, t) = 0
  have z3 (t) := (far t L (.inr hL)).1
  --> z3 : ∀ (t : ℝ), u (t, L) = 0
  have z4 (t) := (far t (-L) (.inr (by simpa))).1
  --> z4 : ∀ (t : ℝ), u (t, -L) = 0
  have q1 := w.quadrant h hp ha hb fun t => ⟨z1 _, z3 _⟩
  --> q1 : 0 ≤ ∫ (x : ℝ) (y : ℝ) in 0..L, dens E u ux uy (x, y)
  have q2 := w.flip.quadrant h hp ha hb fun t => ⟨z2 _, z3 _⟩
  --> q2 : 0 ≤ ∫ (x : ℝ) (y : ℝ) in 0..L, dens E (fun z => u (-z.1, z.2)) (fun z => -ux (-z.1, z.2)) (fun z => uy (-z.1, z.2)) (x, y)
  have q3 := w.swap.flip.swap.quadrant h hp ha hb fun t => ⟨z1 _, z4 _⟩
  --> q3 : 0 ≤ ∫ (x : ℝ) (y : ℝ) in 0..L, dens E (fun z => u ((-(z.2, z.1).1, (z.2, z.1).2).2, (-(z.2, z.1).1, (z.2, z.1).2).1)) (fun z => ux ((-(z.2, z.1).1, (z.2, z.1).2).2, (-(z.2, z.1).1, (z.2, z.1).2).1)) (fun z => -uy ((-(z.2, z.1).1, (z.2, z.1).2).2, (-(z.2, z.1).1, (z.2, z.1).2).1)) (x, y)
  have q4 := w.swap.flip.swap.flip.quadrant h hp ha hb fun t => ⟨z2 _, z4 _⟩
  have (x : ℝ) : ∫ y, dens E u ux uy (x, y) =
      (∫ y in 0..L, dens E u ux uy (x, y)) + ∫ y in 0..L, dens E u ux uy (x, -y) := by
    rw [out fun y hy => (far x y (.inr hy)).2, integral_fold (by fun_prop)]
  rw [Measure.volume_eq_prod, integral_prod _ hi, out fun x hx => by simp [(far x _ (.inl hx)).2]]
  --> ⊢ 0 ≤ ∫ (x : ℝ) in -L..L, ∫ (y : ℝ), dens E u ux uy (x, y)
  simp only [this]
  --> ⊢ 0 ≤ ∫ (x : ℝ) in -L..L, (∫ (y : ℝ) in 0..L, dens E u ux uy (x, y)) + ∫ (y : ℝ) in 0..L, dens E u ux uy (x, -y)
  rw [integral_fold (by fun_prop), intervalIntegral.integral_add ii ii, intervalIntegral.integral_add ii ii]
  --> ⊢ 0 ≤ ((∫ (x : ℝ) (y : ℝ) in 0..L, dens E u ux uy (x, y)) + ∫ (x : ℝ) (y : ℝ) in 0..L, dens E u ux uy (x, -y)) + ((∫ (x : ℝ) (y : ℝ) in 0..L, dens E u ux uy (-x, y)) + ∫ (x : ℝ) (y : ℝ) in 0..L, dens E u ux uy (-x, -y))
  simp only [dens, neg_sq] at q1 q2 q3 q4 ⊢
  --> q1 : 0 ≤ ∫ (x : ℝ) (y : ℝ) in 0..L, ux (x, y) ^ 2 + uy (x, y) ^ 2 - E * u (x, y) ^ 2
  --> q2 : 0 ≤ ∫ (x : ℝ) (y : ℝ) in 0..L, ux (-x, y) ^ 2 + uy (-x, y) ^ 2 - E * u (-x, y) ^ 2
  --> q3 : 0 ≤ ∫ (x : ℝ) (y : ℝ) in 0..L, ux (x, -y) ^ 2 + uy (x, -y) ^ 2 - E * u (x, -y) ^ 2
  --> q4 : 0 ≤ ∫ (x : ℝ) (y : ℝ) in 0..L, ux (-x, -y) ^ 2 + uy (-x, -y) ^ 2 - E * u (-x, -y) ^ 2
  --> ⊢ 0 ≤ ((∫ (x : ℝ) (y : ℝ) in 0..L, ux (x, y) ^ 2 + uy (x, y) ^ 2 - E * u (x, y) ^ 2) + ∫ (x : ℝ) (y : ℝ) in 0..L, ux (x, -y) ^ 2 + uy (x, -y) ^ 2 - E * u (x, -y) ^ 2) + ((∫ (x : ℝ) (y : ℝ) in 0..L, ux (-x, y) ^ 2 + uy (-x, y) ^ 2 - E * u (-x, y) ^ 2) + ∫ (x : ℝ) (y : ℝ) in 0..L, ux (-x, -y) ^ 2 + uy (-x, -y) ^ 2 - E * u (-x, -y) ^ 2)
  linarith

end Cross
end

noncomputable section
namespace Cross
open Real MeasureTheory Filter Topology Finset

/-! ## 4. The claim is equivalent to positivity of the form -/

variable {a b E : ℝ}

def ClaimAB (a b E : ℝ) : Prop :=
  ∀ ψ, IsState {x | |x 0| < a ∨ |x 1| < b} ψ → E * ∫ x, ψ x ^ 2 ≤ ∫ x, gradSq ψ x

def pt (z : ℝ × ℝ) : Space := z.1 • EuclideanSpace.single 0 1 + z.2 • EuclideanSpace.single 1 1
@[simp] lemma pt_zero (z : ℝ × ℝ) : pt z 0 = z.1 := by simp [pt]
@[simp] lemma pt_one (z : ℝ × ℝ) : pt z 1 = z.2 := by simp [pt]
@[fun_prop] lemma pt_cont : Continuous pt := by unfold pt; fun_prop

lemma integral_pt (F : Space → ℝ) : ∫ z, F (pt z) = ∫ x, F x := by
  have := (volume_preserving_finTwoArrow ℝ).comp (EuclideanSpace.volume_preserving_symm_measurableEquiv_toLp (Fin 2))
  --> this : MeasurePreserving (⇑MeasurableEquiv.finTwoArrow ∘ ⇑(MeasurableEquiv.toLp 2 (Fin 2 → ℝ)).symm) volume volume
  rw [← this.integral_comp ((MeasurableEquiv.measurableEmbedding _).comp (MeasurableEquiv.measurableEmbedding _))]
  --> ⊢ ∫ (x : WithLp 2 (Fin 2 → ℝ)), F (pt ((⇑MeasurableEquiv.finTwoArrow ∘ ⇑(MeasurableEquiv.toLp 2 (Fin 2 → ℝ)).symm) x)) ∂volume = ∫ (x : Space), F x
  congr 1; ext x; congr 1; ext i
  --> x : WithLp 2 (Fin 2 → ℝ);  i : Fin 2
  --> ⊢ (pt ((⇑MeasurableEquiv.finTwoArrow ∘ ⇑(MeasurableEquiv.toLp 2 (Fin 2 → ℝ)).symm) x)).ofLp i = x.ofLp i
  fin_cases i <;> simp

def pd (ψ : Space → ℝ) (k : Fin 2) (z : ℝ × ℝ) : ℝ := fderiv ℝ ψ (pt z) (EuclideanSpace.single k 1)

lemma pd_zero {ψ : Space → ℝ} (h : ContDiff ℝ (⊤ : ℕ∞) ψ) (x y : ℝ) :
    HasDerivAt (fun x => ψ (pt (x, y))) (pd ψ 0 (x, y)) x := by
  refine (h.differentiable (by simp) _).hasFDerivAt.comp_hasDerivAt (f := fun x => pt (x, y)) x ?_
  --> ⊢ HasDerivAt (fun x => pt (x, y)) (EuclideanSpace.single 0 1) x
  exact (((hasDerivAt_id' x).smul_const (EuclideanSpace.single 0 1 : Space)).add_const
    (y • EuclideanSpace.single 1 1)).congr_deriv (one_smul _ _)

lemma pd_one {ψ : Space → ℝ} (h : ContDiff ℝ (⊤ : ℕ∞) ψ) (x y : ℝ) :
    HasDerivAt (fun y => ψ (pt (x, y))) (pd ψ 1 (x, y)) y := by
  refine (h.differentiable (by simp) _).hasFDerivAt.comp_hasDerivAt (f := fun y => pt (x, y)) y ?_
  --> ⊢ HasDerivAt (fun y => pt (x, y)) (EuclideanSpace.single 1 1) y
  exact (((hasDerivAt_id' y).smul_const (EuclideanSpace.single 1 1 : Space)).const_add
    (x • EuclideanSpace.single 0 1)).congr_deriv (one_smul _ _)

lemma energy_eq {ψ : Space → ℝ} (h : ContDiff ℝ (⊤ : ℕ∞) ψ) (hs : HasCompactSupport ψ) (E : ℝ) :
    ∫ z, dens E (fun z => ψ (pt z)) (pd ψ 0) (pd ψ 1) z = (∫ x, gradSq ψ x) - E * ∫ x, ψ x ^ 2 := by
  have c := h.continuous_fderiv (by simp)
  --> c : Continuous (fderiv ℝ ψ)
  have c0 := h.continuous
  --> c0 : Continuous ψ
  rw [← integral_const_mul, ← integral_sub, ← integral_pt]
  --> ⊢ … = ∫ (z : ℝ × ℝ), gradSq ψ (pt z) - E * ψ (pt z) ^ 2
  · simp [dens, gradSq, pd]
  --> ⊢ Integrable (gradSq ψ) volume
  · exact Continuous.integrable_of_hasCompactSupport (by unfold gradSq; /-> ⊢ Continuous fun x => ∑ k, (fderiv ℝ ψ x) (EuclideanSpace.single k 1) ^ 2 -/ fun_prop)
      ((hs.fderiv ℝ).mono fun x hx h0 => hx (by simp [gradSq, h0]))
  --> ⊢ Integrable (fun a => E * ψ a ^ 2) volume
  · exact Continuous.integrable_of_hasCompactSupport (by fun_prop) (hs.mono fun x hx h0 => hx (by simp [h0]))

theorem Ok.claim (h : Ok a b E) (hp : Pos a b E) : ClaimAB a b E := by
  rintro ψ ⟨sm, hs, sub⟩
  --> ψ : Space → ℝ;  sm : ContDiff ℝ (↑⊤) ψ;  hs : HasCompactSupport ψ
  --> sub : tsupport ψ ⊆ {x | |x.ofLp 0| < a ∨ |x.ofLp 1| < b}
  --> ⊢ E * ∫ (x : Space), ψ x ^ 2 ≤ ∫ (x : Space), gradSq ψ x
  have c := sm.continuous_fderiv (by simp)
  --> c : Continuous (fderiv ℝ ψ)
  have c0 := sm.continuous
  --> c0 : Continuous ψ
  have w : Wave a b (fun z => ψ (pt z)) (pd ψ 0) (pd ψ 1) :=
    ⟨by fun_prop, by unfold pd; fun_prop, by unfold pd; fun_prop, pd_zero sm, pd_one sm, fun x y hx hy =>
      image_eq_zero_of_notMem_tsupport fun hm => by simpa [hx.not_gt, hy.not_gt] using sub hm⟩
  obtain ⟨R, hR⟩ := hs.isCompact.isBounded.exists_norm_le
  --> R : ℝ;  hR : ∀ x ∈ tsupport ψ, ‖x‖ ≤ R
  rw [← sub_nonneg, ← energy_eq sm hs]
  --> ⊢ 0 ≤ ∫ (z : ℝ × ℝ), dens E (fun z => ψ (pt z)) (pd ψ 0) (pd ψ 1) z
  refine w.nonneg h hp R fun x y hxy => ?_
  --> x y : ℝ;  hxy : R < |x| ∨ R < |y|
  --> ⊢ ψ (pt (x, y)) = 0 ∧ dens E (fun z => ψ (pt z)) (pd ψ 0) (pd ψ 1) (x, y) = 0
  have : pt (x, y) ∉ tsupport ψ := fun hm => by
    --> hm : pt (x, y) ∈ tsupport ψ  ⊢ False
    have h0 := (PiLp.norm_apply_le (pt (x, y)) 0).trans (hR _ hm)
    --> h0 : ‖(pt (x, y)).ofLp 0‖ ≤ R
    have h1 := (PiLp.norm_apply_le (pt (x, y)) 1).trans (hR _ hm)
    --> h1 : ‖(pt (x, y)).ofLp 1‖ ≤ R
    simp only [pt_zero, pt_one, norm_eq_abs] at h0 h1
    --> h0 : |x| ≤ R;  h1 : |y| ≤ R
    rcases hxy with _ | _ <;> linarith
  simp [dens, pd, image_eq_zero_of_notMem_tsupport this, fderiv_of_notMem_tsupport ℝ this]

/-- Dominated convergence in `L²`. -/
structure Dom (g : ℕ → ℝ → ℝ) (f : ℝ → ℝ) : Prop where
  cont : ∀ k, Continuous (g k)
  int : Integrable fun x => f x * f x
  le : ∀ k x, |g k x| ≤ |f x|
  lim : ∀ᵐ x, Tendsto (fun k => g k x) atTop (𝓝 (f x))

def ip (f g : ℝ → ℝ) : ℝ := ∫ x, f x * g x
lemma ip_comm (f g : ℝ → ℝ) : ip f g = ip g f := by simp only [ip, mul_comm]

lemma Dom.pair {g g' : ℕ → ℝ → ℝ} {f f' : ℝ → ℝ} (h : Dom g f) (h' : Dom g' f') :
    (∀ k, Integrable fun x => g k x * g' k x) ∧ Tendsto (fun k => ip (g k) (g' k)) atTop (𝓝 (ip f f')) := by
  have m (k) : AEStronglyMeasurable (fun x => g k x * g' k x) := ((h.cont k).mul (h'.cont k)).aestronglyMeasurable
  have le (k) : ∀ᵐ x, ‖g k x * g' k x‖ ≤ f x * f x + f' x * f' x := .of_forall fun x => by
    --> k : ℕ;  x : ℝ  ⊢ ‖g k x * g' k x‖ ≤ f x * f x + f' x * f' x
    rw [norm_eq_abs, abs_mul]; grw [h.le, h'.le]
    --> ⊢ |f x| * |f' x| ≤ f x * f x + f' x * f' x
    nlinarith [sq_nonneg (|f x| - |f' x|), sq_abs (f x), sq_abs (f' x), abs_nonneg (f x), abs_nonneg (f' x)]
  exact ⟨fun k => (h.int.add h'.int).mono' (m k) (le k),
    tendsto_integral_of_dominated_convergence _ m (h.int.add h'.int) le (by
      --> ⊢ ∀ᵐ (a : ℝ), Tendsto (fun n => g n a * g' n a) atTop (𝓝 (f a * f' a))
      filter_upwards [h.lim, h'.lim] with x h1 h2 using h1.mul h2)⟩

lemma Dom.tensor {ι : Type} (s : Finset ι) (c : ι → ℝ) {g k : ι → ℕ → ℝ → ℝ} {p q : ι → ℝ → ℝ}
    (hp : ∀ i, Dom (g i) (p i)) (hq : ∀ i, Dom (k i) (q i)) :
    (∀ n, Integrable fun z : ℝ × ℝ => (∑ i ∈ s, c i * (g i n z.1 * k i n z.2)) ^ 2) ∧
    Tendsto (fun n => ∫ z : ℝ × ℝ, (∑ i ∈ s, c i * (g i n z.1 * k i n z.2)) ^ 2) atTop
      (𝓝 (∑ i ∈ s, ∑ j ∈ s, c i * c j * (ip (p i) (p j) * ip (q i) (q j)))) := by
  have e (n) (z : ℝ × ℝ) : (∑ i ∈ s, c i * (g i n z.1 * k i n z.2)) ^ 2 =
      ∑ i ∈ s, ∑ j ∈ s, c i * c j * ((g i n z.1 * g j n z.1) * (k i n z.2 * k j n z.2)) := by
    rw [sq, sum_mul_sum]; /-> ⊢ ∑ i ∈ s, ∑ j ∈ s, c i * (g i n z.1 * k i n z.2) * (c j * (g j n z.1 * k j n z.2)) = … -/ exact sum_congr rfl fun _ _ => sum_congr rfl fun _ _ => by ring
  have int (n i j) : Integrable fun z : ℝ × ℝ => c i * c j * ((g i n z.1 * g j n z.1) * (k i n z.2 * k j n z.2)) :=
    ((((hp i).pair (hp j)).1 n).mul_prod (((hq i).pair (hq j)).1 n)).const_mul _
  simp only [e]
  --> ⊢ (∀ (n : ℕ), Integrable (fun z => ∑ i ∈ s, ∑ j ∈ s, c i * c j * (g i n z.1 * g j n z.1 * (k i n z.2 * k j n z.2))) volume) ∧ Tendsto (fun n => ∫ (z : ℝ × ℝ), ∑ i ∈ s, ∑ j ∈ s, c i * c j * (g i n z.1 * g j n z.1 * (k i n z.2 * k j n z.2))) atTop …
  refine ⟨fun n => integrable_finsetSum _ fun i _ => integrable_finsetSum _ fun j _ => int n i j, ?_⟩
  --> ⊢ Tendsto (fun n => ∫ (z : ℝ × ℝ), ∑ i ∈ s, ∑ j ∈ s, c i * c j * (g i n z.1 * g j n z.1 * (k i n z.2 * k j n z.2))) atTop (𝓝 (∑ i ∈ s, ∑ j ∈ s, c i * c j * (ip (p i) (p j) * ip (q i) (q j))))
  refine (tendsto_finsetSum s fun i _ => tendsto_finsetSum s fun j _ =>
    (((hp i).pair (hp j)).2.mul ((hq i).pair (hq j)).2).const_mul (c i * c j)).congr fun n => ?_
  --> n : ℕ  ⊢ ∑ c_1 ∈ s, ∑ c_2 ∈ s, c c_1 * c c_2 * (ip (g c_1 n) (g c_2 n) * ip (k c_1 n) (k c_2 n)) = …
  rw [integral_finsetSum _ fun i _ => integrable_finsetSum _ fun j _ => int n i j]
  --> ⊢ … = ∑ i ∈ s, ∫ (a : ℝ × ℝ), ∑ i_1 ∈ s, c i * c i_1 * (g i n a.1 * g i_1 n a.1 * (k i n a.2 * k i_1 n a.2))
  refine sum_congr rfl fun i _ => ?_
  --> i : ι;  x✝ : i ∈ s  ⊢ ∑ c_1 ∈ s, c i * c c_1 * (ip (g i n) (g c_1 n) * ip (k i n) (k c_1 n)) = …
  rw [integral_finsetSum _ fun j _ => int n i j]
  --> ⊢ … = ∑ i_1 ∈ s, ∫ (a : ℝ × ℝ), …
  refine sum_congr rfl fun j _ => ?_
  --> j : ι;  x✝ : j ∈ s
  --> ⊢ c i * c j * (ip (g i n) (g j n) * ip (k i n) (k j n)) = ∫ (a : ℝ × ℝ), c i * c j * (g i n a.1 * g j n a.1 * (k i n a.2 * k j n a.2))
  rw [integral_const_mul, ip, ip, ← integral_prod_mul]; /-> ⊢ c i * c j * ∫ (z : ℝ × ℝ), g i n z.1 * g j n z.1 * (k i n z.2 * k j n z.2) ∂volume.prod volume = c i * c j * ∫ (a : ℝ × ℝ), g i n a.1 * g j n a.1 * (k i n a.2 * k j n a.2) -/ rfl

/-- `f` is a limit in `H¹` of test functions that are supported where it isn't zero. -/
def Sob (f f' : ℝ → ℝ) : Prop := ∃ g : ℕ → ℝ → ℝ, (∀ k, ContDiff ℝ (⊤ : ℕ∞) (g k)) ∧
  (∀ k, HasCompactSupport (g k)) ∧ (∀ k, ∀ x ∈ tsupport (g k), f x ≠ 0) ∧ Dom g f ∧ Dom (fun k => deriv (g k)) f'

lemma sob_of {f f' : ℝ → ℝ} (c : ℝ) (hc : Continuous f) (h0 : Tendsto f (cocompact ℝ) (𝓝 0))
    (sm : ∀ x, f x ≠ 0 → f x ≠ c → ContDiffAt ℝ (⊤ : ℕ∞) f x ∧ HasDerivAt f (f' x) x)
    (null : ∀ᵐ x, f' x = 0 ∨ f x ≠ 0 ∧ f x ≠ c) (i0 : ip f f ≠ 0) (i1 : ip f' f' ≠ 0) : Sob f f' := by
  let φ (k : ℕ) (t : ℝ) : ℝ := smoothTransition (k * (t * (t - c)) ^ 2 - 1)
  let Φ (k : ℕ) (t : ℝ) : ℝ := ∫ s in 0..t, φ k s
  have φs (k) : ContDiff ℝ (⊤ : ℕ∞) (φ k) := smoothTransition.contDiff.comp (by fun_prop)
  have φ1 (k t) : |φ k t| ≤ 1 := by
    rw [abs_of_nonneg (smoothTransition.nonneg _)]; /-> ⊢ (↑k * (t * (t - c)) ^ 2 - 1).smoothTransition ≤ 1 -/ exact smoothTransition.le_one _
  have φl (t) (h1 : t ≠ 0) (h2 : t ≠ c) : Tendsto (fun k => φ k t) atTop (𝓝 1) := by
    have := sub_ne_zero.2 h2
    --> this : t - c ≠ 0
    refine tendsto_const_nhds.congr' ?_
    --> ⊢ (fun x => 1) =ᶠ[atTop] fun k => φ k t
    filter_upwards [(tendsto_natCast_atTop_atTop.atTop_mul_const
      (by positivity : 0 < (t * (t - c)) ^ 2)).eventually_ge_atTop 2] with k hk
    --> k : ℕ;  hk : 2 ≤ ↑k * (t * (t - c)) ^ 2  ⊢ 1 = φ k t
    exact (smoothTransition.one_of_one_le (by linarith)).symm
  have Φd (k t) : HasDerivAt (Φ k) (φ k t) t := ((φs k).continuous.integral_hasStrictDerivAt 0 t).hasDerivAt
  have Φs (k) : ContDiff ℝ (⊤ : ℕ∞) (Φ k) := contDiff_infty_iff_deriv.2
    ⟨fun t => (Φd k t).differentiableAt, by rw [funext fun t => (Φd k t).deriv]; /-> k : ℕ  ⊢ ContDiff ℝ (↑⊤) (φ k) -/ exact φs k⟩
  have flat (k : ℕ) (t : ℝ) (ht : t * (t - c) = 0) : φ k t = 0 ∧ ∀ᶠ s in 𝓝 t, Φ k s = Φ k t := by
    have : ∀ᶠ s in 𝓝 t, φ k s = 0 := by
      have : Continuous fun t : ℝ => k * (t * (t - c)) ^ 2 - 1 := by fun_prop
      filter_upwards [(this.tendsto t).eventually_lt_const (u := 0) (by simp [ht])] with s hs
      --> s : ℝ;  hs : ↑k * (s * (s - c)) ^ 2 - 1 < 0
      exact smoothTransition.zero_of_nonpos hs.le
    refine ⟨this.self_of_nhds, ?_⟩
    --> ⊢ ∀ᶠ (s : ℝ) in 𝓝 t, Φ k s = Φ k t
    obtain ⟨ε, hε, h⟩ := Metric.eventually_nhds_iff_ball.1 this
    --> ε : ℝ;  hε : ε > 0;  h : ∀ y ∈ Metric.ball t ε, φ k y = 0
    filter_upwards [Metric.ball_mem_nhds t hε] with s hs
    --> s : ℝ;  hs : s ∈ Metric.ball t ε
    exact Metric.isOpen_ball.is_const_of_deriv_eq_zero (convex_ball t ε).isPreconnected
      (fun x _ => (Φd k x).differentiableAt.differentiableWithinAt)
      (fun x hx => (Φd k x).deriv.trans (h x hx)) hs (Metric.mem_ball_self hε)
  have zero (k) : ∀ᶠ s in 𝓝 0, Φ k s = 0 := by simpa [Φ] using (flat k 0 (by simp)).2
  have both (k x) : ContDiffAt ℝ (⊤ : ℕ∞) (fun x => Φ k (f x)) x ∧
      HasDerivAt (fun x => Φ k (f x)) (φ k (f x) * f' x) x := by
    by_cases hx : f x * (f x - c) = 0
    --> hx : f x * (f x - c) = 0
    · have e : (fun x => Φ k (f x)) =ᶠ[𝓝 x] fun _ => Φ k (f x) := (hc.tendsto x).eventually (flat k _ hx).2
      --> e : (fun x => Φ k (f x)) =ᶠ[𝓝 x] fun x_1 => Φ k (f x)
      rw [(flat k _ hx).1, zero_mul]
      --> ⊢ ContDiffAt ℝ (↑⊤) (fun x => Φ k (f x)) x ∧ HasDerivAt (fun x => Φ k (f x)) 0 x
      exact ⟨contDiffAt_const.congr_of_eventuallyEq e, (hasDerivAt_const _ _).congr_of_eventuallyEq e⟩
    --> hx : ¬f x * (f x - c) = 0
    · have := sm x (left_ne_zero_of_mul hx) (sub_ne_zero.1 (right_ne_zero_of_mul hx))
      --> this : ContDiffAt ℝ (↑⊤) f x ∧ HasDerivAt f (f' x) x
      exact ⟨(Φs k).contDiffAt.comp x this.1, (Φd k _).comp x this.2⟩
  have gs (k) : ContDiff ℝ (⊤ : ℕ∞) fun x => Φ k (f x) := contDiff_iff_contDiffAt.2 fun x => (both k x).1
  refine ⟨fun k x => Φ k (f x), gs, fun k => ?_, fun k x hx hz => ?_,
    ⟨fun k => (gs k).continuous, .of_integral_ne_zero i0, fun k x => ?_, .of_forall fun x => ?_⟩,
    ⟨fun k => (gs k).continuous_deriv (by simp), .of_integral_ne_zero i1, fun k x => ?_, ?_⟩⟩
  --> k : ℕ  ⊢ HasCompactSupport ((fun k x => Φ k (f x)) k)
  · rw [hasCompactSupport_iff_eventuallyEq, coclosedCompact_eq_cocompact]
    --> ⊢ (fun k x => Φ k (f x)) k =ᶠ[cocompact ℝ] 0
    exact h0.eventually (zero k)
  --> k : ℕ;  x : ℝ;  hx : x ∈ tsupport ((fun k x => Φ k (f x)) k);  hz : f x = 0  ⊢ False
  · exact notMem_tsupport_iff_eventuallyEq.2 ((hc.tendsto' x 0 hz).eventually (zero k)) hx
  --> k : ℕ;  x : ℝ  ⊢ |Φ k (f x)| ≤ |f x|
  · simpa using intervalIntegral.norm_integral_le_of_norm_le_const (a := 0) (b := f x) (f := φ k) fun t _ => φ1 k t
  --> x : ℝ  ⊢ Tendsto (fun k => Φ k (f x)) atTop (𝓝 (f x))
  · simpa using intervalIntegral.tendsto_integral_filter_of_dominated_convergence (μ := volume) (l := atTop)
      (a := 0) (b := f x) (F := φ) (f := fun _ => 1) (fun _ => 1)
      (.of_forall fun k => (φs k).continuous.aestronglyMeasurable)
      (.of_forall fun k => .of_forall fun t _ => φ1 k t) intervalIntegrable_const (by
        --> ⊢ ∀ᵐ (x_1 : ℝ), x_1 ∈ Set.uIoc 0 (f x) → Tendsto (fun n => φ n x_1) atTop (𝓝 1)
        filter_upwards [Measure.ae_ne volume 0, Measure.ae_ne volume c] with t h1 h2 _ using φl t h1 h2)
  --> k : ℕ;  x : ℝ  ⊢ |deriv ((fun k x => Φ k (f x)) k) x| ≤ |f' x|
  · rw [(both k x).2.deriv, abs_mul]; /-> ⊢ |φ k (f x)| * |f' x| ≤ |f' x| -/ exact mul_le_of_le_one_left (abs_nonneg _) (φ1 _ _)
  --> ⊢ ∀ᵐ (x : ℝ), Tendsto (fun k => deriv ((fun k x => Φ k (f x)) k) x) atTop (𝓝 (f' x))
  · filter_upwards [null] with x hx
    --> x : ℝ;  hx : f' x = 0 ∨ f x ≠ 0 ∧ f x ≠ c
    --> ⊢ Tendsto (fun k => deriv (fun x => Φ k (f x)) x) atTop (𝓝 (f' x))
    simp only [(both _ x).2.deriv]
    --> ⊢ Tendsto (fun k => φ k (f x) * f' x) atTop (𝓝 (f' x))
    rcases hx with hx | hx
    --> hx : f' x = 0
    · simp [hx]
    --> hx : f x ≠ 0 ∧ f x ≠ c
    · simpa using (φl _ hx.1 hx.2).mul_const (f' x)

lemma ClaimAB.tensor (h : ClaimAB a b E) {ι : Type} (s : Finset ι) (c : ι → ℝ) (p p' q q' : ι → ℝ → ℝ)
    (hp : ∀ i, Sob (p i) (p' i)) (hq : ∀ i, Sob (q i) (q' i))
    (sub : ∀ i x y, p i x ≠ 0 → q i y ≠ 0 → |x| < a ∨ |y| < b) :
    0 ≤ ∑ i ∈ s, ∑ j ∈ s, c i * c j * (ip (p' i) (p' j) * ip (q i) (q j) + ip (p i) (p j) * ip (q' i) (q' j)
      - E * (ip (p i) (p j) * ip (q i) (q j))) := by
  choose g gs gc gt g0 g1 using hp
  --> g : ι → ℕ → ℝ → ℝ;  gs : ∀ (i : ι) (k : ℕ), ContDiff ℝ (↑⊤) (g i k)
  --> gc : ∀ (i : ι) (k : ℕ), HasCompactSupport (g i k)
  --> gt : ∀ (i : ι) (k : ℕ), ∀ x ∈ tsupport (g i k), p i x ≠ 0;  g0 : ∀ (i : ι), Dom (g i) (p i)
  --> g1 : ∀ (i : ι), Dom (fun k => deriv (g i k)) (p' i)
  choose k ks kc kt k0 k1 using hq
  --> k : ι → ℕ → ℝ → ℝ;  ks : ∀ (i : ι) (k_1 : ℕ), ContDiff ℝ (↑⊤) (k i k_1)
  --> kc : ∀ (i : ι) (k_1 : ℕ), HasCompactSupport (k i k_1)
  --> kt : ∀ (i : ι) (k_1 : ℕ), ∀ x ∈ tsupport (k i k_1), q i x ≠ 0;  k0 : ∀ (i : ι), Dom (k i) (q i)
  --> k1 : ∀ (i : ι), Dom (fun k_1 => deriv (k i k_1)) (q' i)
  obtain ⟨i1, t1⟩ := Dom.tensor s c g1 k0
  --> i1 : ∀ (n : ℕ), Integrable (fun z => (∑ i ∈ s, c i * (deriv (g i n) z.1 * k i n z.2)) ^ 2) volume
  --> t1 : Tendsto (fun n => ∫ (z : ℝ × ℝ), (∑ i ∈ s, c i * (deriv (g i n) z.1 * k i n z.2)) ^ 2) atTop (𝓝 (∑ i ∈ s, ∑ j ∈ s, c i * c j * (ip (p' i) (p' j) * ip (q i) (q j))))
  obtain ⟨i2, t2⟩ := Dom.tensor s c g0 k1
  --> i2 : ∀ (n : ℕ), Integrable (fun z => (∑ i ∈ s, c i * (g i n z.1 * deriv (k i n) z.2)) ^ 2) volume
  --> t2 : Tendsto (fun n => ∫ (z : ℝ × ℝ), (∑ i ∈ s, c i * (g i n z.1 * deriv (k i n) z.2)) ^ 2) atTop (𝓝 (∑ i ∈ s, ∑ j ∈ s, c i * c j * (ip (p i) (p j) * ip (q' i) (q' j))))
  obtain ⟨i3, t3⟩ := Dom.tensor s c g0 k0
  --> i3 : ∀ (n : ℕ), Integrable (fun z => (∑ i ∈ s, c i * (g i n z.1 * k i n z.2)) ^ 2) volume
  --> t3 : Tendsto (fun n => ∫ (z : ℝ × ℝ), (∑ i ∈ s, c i * (g i n z.1 * k i n z.2)) ^ 2) atTop (𝓝 (∑ i ∈ s, ∑ j ∈ s, c i * c j * (ip (p i) (p j) * ip (q i) (q j))))
  refine (ge_of_tendsto' (b := 0) ((t1.add t2).sub (t3.const_mul E)) fun n => ?_).trans_eq ?_
  swap
  --> ⊢ ∑ i ∈ s, ∑ j ∈ s, c i * c j * (ip (p' i) (p' j) * ip (q i) (q j)) + ∑ i ∈ s, ∑ j ∈ s, c i * c j * (ip (p i) (p j) * ip (q' i) (q' j)) - E * ∑ i ∈ s, ∑ j ∈ s, c i * c j * (ip (p i) (p j) * ip (q i) (q j)) = …
  · simp only [mul_sum, ← sum_add_distrib, ← sum_sub_distrib]
    --> ⊢ ∑ x ∈ s, ∑ x_1 ∈ s, (c x * c x_1 * (ip (p' x) (p' x_1) * ip (q x) (q x_1)) + c x * c x_1 * (ip (p x) (p x_1) * ip (q' x) (q' x_1)) - E * (c x * c x_1 * (ip (p x) (p x_1) * ip (q x) (q x_1)))) = …
    exact sum_congr rfl fun _ _ => sum_congr rfl fun _ _ => by ring
  --> n : ℕ
  --> ⊢ 0 ≤ ((∫ (z : ℝ × ℝ), (∑ i ∈ s, c i * (deriv (g i n) z.1 * k i n z.2)) ^ 2) + ∫ (z : ℝ × ℝ), (∑ i ∈ s, c i * (g i n z.1 * deriv (k i n) z.2)) ^ 2) - E * ∫ (z : ℝ × ℝ), (∑ i ∈ s, c i * (g i n z.1 * k i n z.2)) ^ 2
  let ψ (x : Space) : ℝ := ∑ i ∈ s, c i * (g i n (x 0) * k i n (x 1))
  have sm : ContDiff ℝ (⊤ : ℕ∞) ψ := ContDiff.sum fun i _ => by
    --> i : ι;  x✝ : i ∈ s  ⊢ ContDiff ℝ ↑⊤ fun x => c i * (g i n (x.ofLp 0) * k i n (x.ofLp 1))
    have := gs i n; have := ks i n; /-> this✝ : ContDiff ℝ (↑⊤) (g i n);  this : ContDiff ℝ (↑⊤) (k i n) -/ fun_prop
  have cpt : IsCompact (⋃ i ∈ s, pt '' (tsupport (g i n) ×ˢ tsupport (k i n))) :=
    s.isCompact_biUnion fun i _ => (IsCompact.prod (gc i n) (kc i n)).image pt_cont
  have supp : tsupport ψ ⊆ ⋃ i ∈ s, pt '' (tsupport (g i n) ×ˢ tsupport (k i n)) := by
    refine closure_minimal (fun x hx => ?_) cpt.isClosed
    --> x : Space;  hx : x ∈ Function.support ψ  ⊢ x ∈ ⋃ i ∈ s, pt '' tsupport (g i n) ×ˢ tsupport (k i n)
    obtain ⟨i, hi, hx⟩ := exists_ne_zero_of_sum_ne_zero hx
    --> i : ι;  hi : i ∈ s;  hx : c i * (g i n (x.ofLp 0) * k i n (x.ofLp 1)) ≠ 0
    have hx := right_ne_zero_of_mul hx
    --> hx : g i n (x.ofLp 0) * k i n (x.ofLp 1) ≠ 0
    exact Set.mem_biUnion hi ⟨(x 0, x 1), ⟨subset_tsupport _ (left_ne_zero_of_mul hx),
      subset_tsupport _ (right_ne_zero_of_mul hx)⟩, by ext j; /-> j : Fin 2  ⊢ (pt (x.ofLp 0, x.ofLp 1)).ofLp j = x.ofLp j -/ fin_cases j <;> simp⟩
  have hs : HasCompactSupport ψ := cpt.of_isClosed_subset (isClosed_tsupport _) supp
  have := h ψ ⟨sm, hs, fun x hx => by
    --> x : Space;  hx : x ∈ tsupport ψ  ⊢ x ∈ {x | |x.ofLp 0| < a ∨ |x.ofLp 1| < b}
    obtain ⟨i, -, z, hz, rfl⟩ := Set.mem_iUnion₂.1 (supp hx)
    --> i : ι;  z : ℝ × ℝ;  hz : z ∈ tsupport (g i n) ×ˢ tsupport (k i n);  hx : pt z ∈ tsupport ψ
    --> ⊢ pt z ∈ {x | |x.ofLp 0| < a ∨ |x.ofLp 1| < b}
    simpa using sub i _ _ (gt i n _ hz.1) (kt i n _ hz.2)⟩
  --> this : E * ∫ (x : Space), ψ x ^ 2 ≤ ∫ (x : Space), gradSq ψ x
  rw [← sub_nonneg, ← energy_eq sm hs] at this
  --> this : 0 ≤ ∫ (z : ℝ × ℝ), dens E (fun z => ψ (pt z)) (pd ψ 0) (pd ψ 1) z
  rw [← integral_const_mul, ← integral_add (i1 n) (i2 n), ← integral_sub ((i1 n).fun_add (i2 n)) ((i3 n).const_mul E)]
  --> ⊢ 0 ≤ ∫ (a : ℝ × ℝ), (∑ i ∈ s, c i * (deriv (g i n) a.1 * k i n a.2)) ^ 2 + (∑ i ∈ s, c i * (g i n a.1 * deriv (k i n) a.2)) ^ 2 - E * (∑ i ∈ s, c i * (g i n a.1 * k i n a.2)) ^ 2 ∂volume
  refine this.trans_eq (integral_congr_ae (.of_forall fun ⟨x, y⟩ => ?_))
  --> x✝ : ℝ × ℝ;  x y : ℝ  ⊢ dens E (fun z => ψ (pt z)) (pd ψ 0) (pd ψ 1) (x, y) = (fun a => …) (x, y)
  have d0 := pd_zero sm x y
  --> d0 : HasDerivAt (fun x => ψ (pt (x, y))) (pd ψ 0 (x, y)) x
  have d1 := pd_one sm x y
  --> d1 : HasDerivAt (fun y => ψ (pt (x, y))) (pd ψ 1 (x, y)) y
  have e (x y : ℝ) : ψ (pt (x, y)) = ∑ i ∈ s, c i * (g i n x * k i n y) := by simp [ψ]
  simp only [e] at d0 d1
  --> d0 : HasDerivAt (fun x => ∑ i ∈ s, c i * (g i n x * k i n y)) (pd ψ 0 (x, y)) x
  --> d1 : HasDerivAt (fun y => ∑ i ∈ s, c i * (g i n x * k i n y)) (pd ψ 1 (x, y)) y
  rw [dens, e, d0.unique (HasDerivAt.fun_sum fun i _ =>
      ((((gs i n).differentiable (by simp)) x).hasDerivAt.mul_const _).const_mul _),
    d1.unique (HasDerivAt.fun_sum fun i _ =>
      ((((ks i n).differentiable (by simp)) y).hasDerivAt.const_mul _).const_mul _)]

/-- A transverse mode, and its profile along the wire. -/
def Tr (a : ℝ) (m : ℕ) (x : ℝ) : ℝ := if |x| < a then Sn a m x else 0
def Tr' (a : ℝ) (m : ℕ) (x : ℝ) : ℝ := if |x| < a then -al a m * Cs a m x else 0
def Lg (b g y : ℝ) : ℝ := if |y| < b then cosh (g * y) / cosh (g * b) else exp (-g * (|y| - b))
def Lg' (b g y : ℝ) : ℝ :=
  if |y| < b then g * sinh (g * y) / cosh (g * b) else -g * SignType.sign y * exp (-g * (|y| - b))

lemma int_inside (ha : 0 < a) {F : ℝ → ℝ} (G : ℝ → ℝ) (c : ℝ) (h1 : ∀ x, |x| < a → F x = c * G x)
    (h2 : ∀ x, ¬|x| < a → F x = 0) : ∫ x, F x = c * ∫ x in -a..a, G x := by
  rw [intervalIntegral.integral_of_le (by linarith), integral_Ioc_eq_integral_Ioo, ← integral_const_mul,
    ← setIntegral_eq_integral_of_forall_compl_eq_zero (s := Set.Ioo (-a) a) fun x hx => h2 x (mt abs_lt.1 hx)]
  --> ⊢ ∫ (x : ℝ) in Set.Ioo (-a) a, F x = ∫ (a : ℝ) in Set.Ioo (-a) a, c * G a ∂volume
  exact setIntegral_congr_fun measurableSet_Ioo fun x hx => h1 x (abs_lt.2 hx)

lemma int_wave (ha : 0 < a) (k : ℤ) : ∫ x in -a..a, cos (k * π / a * (a - x)) = if k = 0 then 2 * a else 0 := by
  split_ifs with hk
  --> hk : k = 0  ⊢ ∫ (x : ℝ) in -a..a, cos (↑k * π / a * (a - x)) = 2 * a
  · simp [hk]; /-> ⊢ a + a = 2 * a -/ ring
  --> hk : ¬k = 0  ⊢ ∫ (x : ℝ) in -a..a, cos (↑k * π / a * (a - x)) = 0
  have : (k : ℝ) ≠ 0 := by exact_mod_cast hk
  rw [intervalIntegral.integral_comp_sub_left (fun x => cos (k * π / a * x)),
    intervalIntegral.integral_comp_mul_left _ (by positivity), integral_cos,
    show k * π / a * (a - -a) = (2 * k : ℤ) * π by push_cast; field_simp; ring, sin_int_mul_pi]
  --> ⊢ (↑k * π / a)⁻¹ • (0 - sin (↑k * π / a * (a - a))) = 0
  simp

lemma int_orth (ha : 0 < a) (m n : ℕ) (c : ℝ) :
    ∫ x in -a..a, (cos (al a m * (a - x) - al a n * (a - x)) + c * cos (al a m * (a - x) + al a n * (a - x)))
      = if m = n then 2 * a else 0 := by
  have e1 (x : ℝ) : al a m * (a - x) - al a n * (a - x) = (m - n : ℤ) * π / a * (a - x) := by
    unfold al hf; push_cast; /-> ⊢ π * (↑m + 1 / 2) / a * (a - x) - π * (↑n + 1 / 2) / a * (a - x) = (↑m - ↑n) * π / a * (a - x) -/ ring
  have e2 (x : ℝ) : al a m * (a - x) + al a n * (a - x) = (m + n + 1 : ℤ) * π / a * (a - x) := by
    unfold al hf; push_cast; /-> ⊢ π * (↑m + 1 / 2) / a * (a - x) + π * (↑n + 1 / 2) / a * (a - x) = (↑m + ↑n + 1) * π / a * (a - x) -/ ring
  rw [intervalIntegral.integral_add ii ii, intervalIntegral.integral_const_mul]
  --> ⊢ (∫ (x : ℝ) in -a..a, …) + c * ∫ (x : ℝ) in -a..a, … = if m = n then 2 * a else 0
  simp only [e1, e2, int_wave ha, show (m + n + 1 : ℤ) ≠ 0 by omega, if_false, sub_eq_zero, Nat.cast_inj,
    mul_zero, add_zero]

lemma ip_Tr (ha : 0 < a) (m n : ℕ) : ip (Tr a m) (Tr a n) = if m = n then a else 0 := by
  refine (int_inside ha _ (1 / 2) ?_ ?_).trans ((congrArg _ (int_orth ha m n (-1))).trans ?_)
  --> ⊢ ∀ (x : ℝ), |x| < a → Tr a m x * Tr a n x = 1 / 2 * (cos (al a m * (a - x) - al a n * (a - x)) + -1 * cos (al a m * (a - x) + al a n * (a - x)))
  · intro x hx; simp only [Tr, if_pos hx, Sn, cos_sub, cos_add]; /-> x : ℝ;  hx : |x| < a  ⊢ sin (al a m * (a - x)) * sin (al a n * (a - x)) = 1 / 2 * (cos (al a m * (a - x)) * cos (al a n * (a - x)) + sin (al a m * (a - x)) * sin (al a n * (a - x)) + -1 * (cos (al a m * (a - x)) * cos (al a n * (a - x)) - sin (al a m * (a - x)) * sin (al a n * (a - x)))) -/ ring
  --> ⊢ ∀ (x : ℝ), ¬|x| < a → Tr a m x * Tr a n x = 0
  · intro x hx; /-> x : ℝ;  hx : ¬|x| < a -/ simp [Tr, hx]
  --> ⊢ (1 / 2 * if m = n then 2 * a else 0) = if m = n then a else 0
  · split_ifs <;> ring

lemma ip_Tr' (ha : 0 < a) (m n : ℕ) : ip (Tr' a m) (Tr' a n) = if m = n then al a m ^ 2 * a else 0 := by
  refine (int_inside ha _ (al a m * al a n / 2) ?_ ?_).trans ((congrArg _ (int_orth ha m n 1)).trans ?_)
  --> ⊢ ∀ (x : ℝ), |x| < a → Tr' a m x * Tr' a n x = al a m * al a n / 2 * (cos (al a m * (a - x) - al a n * (a - x)) + 1 * cos (al a m * (a - x) + al a n * (a - x)))
  · intro x hx; simp only [Tr', if_pos hx, Cs, cos_sub, cos_add]; /-> x : ℝ;  hx : |x| < a  ⊢ -al a m * cos (al a m * (a - x)) * (-al a n * cos (al a n * (a - x))) = al a m * al a n / 2 * (cos (al a m * (a - x)) * cos (al a n * (a - x)) + sin (al a m * (a - x)) * sin (al a n * (a - x)) + 1 * (cos (al a m * (a - x)) * cos (al a n * (a - x)) - sin (al a m * (a - x)) * sin (al a n * (a - x)))) -/ ring
  --> ⊢ ∀ (x : ℝ), ¬|x| < a → Tr' a m x * Tr' a n x = 0
  · intro x hx; simp [Tr', hx]
  --> ⊢ (al a m * al a n / 2 * if m = n then 2 * a else 0) = if m = n then al a m ^ 2 * a else 0
  · split_ifs with h
    --> h : m = n  ⊢ al a m * al a n / 2 * (2 * a) = al a m ^ 2 * a
    · subst h; /-> ⊢ al a m * al a m / 2 * (2 * a) = al a m ^ 2 * a -/ ring
    --> h : ¬m = n  ⊢ al a m * al a n / 2 * 0 = 0
    · ring

lemma ip_Tr_Lg (ha : 0 < a) (m : ℕ) (g : ℝ) : ip (Tr a m) (Lg a g) = 2 * al a m / (al a m ^ 2 + g ^ 2) := by
  rw [ip, int_inside ha (fun x => cosh (g * x) * Sn a m x) (1 / cosh (g * a)), int_cosh ha, Sn_neg ha, Cs_neg ha,
    mul_neg g, cosh_neg]
  --> ⊢ 1 / cosh (g * a) * ((al a m * cosh (g * a) - (al a m * -1 * cosh (g * a) + g * 0 * sinh (-(g * a)))) / (al a m ^ 2 + g ^ 2)) = 2 * al a m / (al a m ^ 2 + g ^ 2)
  · have := cosh_pos (g * a); generalize cosh (g * a) = c at this; field_simp; /-> c : ℝ;  this : 0 < c  ⊢ (c * al a m - (-(c * al a m) + g * 0 * sinh (-(g * a)))) / (al a m ^ 2 + g ^ 2) = c * al a m * 2 / (al a m ^ 2 + g ^ 2) -/ ring
  --> ⊢ ∀ (x : ℝ), |x| < a → Tr a m x * Lg a g x = 1 / cosh (g * a) * (cosh (g * x) * Sn a m x)
  · intro x hx; simp only [Tr, Lg, if_pos hx]; /-> x : ℝ;  hx : |x| < a  ⊢ Sn a m x * (cosh (g * x) / cosh (g * a)) = 1 / cosh (g * a) * (cosh (g * x) * Sn a m x) -/ ring
  --> ⊢ ∀ (x : ℝ), ¬|x| < a → Tr a m x * Lg a g x = 0
  · intro x hx; simp [Tr, hx]

lemma ip_Tr_Lg' (ha : 0 < a) (m : ℕ) (g : ℝ) :
    ip (Tr' a m) (Lg' a g) = -g ^ 2 * (2 * al a m / (al a m ^ 2 + g ^ 2)) := by
  rw [ip, int_inside ha (fun x => sinh (g * x) * Cs a m x) (-al a m * g / cosh (g * a)), int_sinh ha, Sn_neg ha,
    Cs_neg ha, mul_neg g a, cosh_neg]
  --> ⊢ -al a m * g / cosh (g * a) * ((g * cosh (g * a) - (g * -1 * cosh (g * a) - al a m * 0 * sinh (-(g * a)))) / (al a m ^ 2 + g ^ 2)) = …
  · have := cosh_pos (g * a); generalize cosh (g * a) = c at this; field_simp; /-> c : ℝ;  this : 0 < c  ⊢ -(al a m * g * (g * c - (-(g * c) - al a m * 0 * sinh (-(g * a)))) / (al a m ^ 2 + g ^ 2)) = -(al a m * g ^ 2 * c * 2 / (al a m ^ 2 + g ^ 2)) -/ ring
  --> ⊢ ∀ (x : ℝ), |x| < a → Tr' a m x * Lg' a g x = -al a m * g / cosh (g * a) * (sinh (g * x) * Cs a m x)
  · intro x hx; simp only [Tr', Lg', if_pos hx]; /-> x : ℝ;  hx : |x| < a  ⊢ -al a m * Cs a m x * (g * sinh (g * x) / cosh (g * a)) = … -/ ring
  --> ⊢ ∀ (x : ℝ), ¬|x| < a → Tr' a m x * Lg' a g x = 0
  · intro x hx; simp [Tr', hx]

lemma int_even (hb : 0 < b) {g : ℝ} (hg : 0 < g) {F : ℝ → ℝ} (G : ℝ → ℝ) (hG : Continuous G) (c d : ℝ)
    (h1 : ∀ x, |x| < b → F x = c * G |x|) (h2 : ∀ x, ¬|x| < b → F x = d * exp (-g * (|x| - b)) ^ 2) :
    ∫ x, F x = 2 * c * (∫ x in 0..b, G x) + d / g := by
  let H (t : ℝ) : ℝ := if t < b then c * G t else d * exp (2 * g * b) * exp (-(2 * g) * t)
  have e (x : ℝ) : F x = H |x| := by
    simp only [H]; split_ifs with hx
    --> hx : |x| < b  ⊢ F x = c * G |x|
    · exact h1 x hx
    --> hx : ¬|x| < b  ⊢ F x = d * rexp (2 * g * b) * rexp (-(2 * g) * |x|)
    · rw [h2 x hx, sq, mul_assoc d, ← exp_add, ← exp_add]; congr 2; /-> ⊢ -g * (|x| - b) + -g * (|x| - b) = 2 * g * b + -(2 * g) * |x| -/ ring
  have e1 : Set.EqOn H (fun t => c * G t) (Set.Ioo 0 b) := fun t ht => if_pos ht.2
  have e2 : Set.EqOn H (fun t => d * exp (2 * g * b) * exp (-(2 * g) * t)) (Set.Ici b) :=
    fun t ht => if_neg (not_lt.2 ht)
  simp only [e]
  --> ⊢ ∫ (x : ℝ), H |x| = (2 * c * ∫ (x : ℝ) in 0..b, G x) + d / g
  rw [integral_comp_abs, ← Set.Ioo_union_Ici_eq_Ioi hb, setIntegral_union (by grind) measurableSet_Ici,
    setIntegral_congr_fun measurableSet_Ioo e1, setIntegral_congr_fun measurableSet_Ici e2, integral_const_mul,
    integral_const_mul, integral_Ici_eq_integral_Ioi, integral_exp_mul_Ioi (by linarith),
    intervalIntegral.integral_of_le hb.le, integral_Ioc_eq_integral_Ioo, neg_mul, exp_neg]
  --> ⊢ 2 * (c * ∫ (a : ℝ) in Set.Ioo 0 b, G a ∂volume + d * rexp (2 * g * b) * (-(rexp (2 * g * b))⁻¹ / -(2 * g))) = 2 * c * ∫ (t : ℝ) in Set.Ioo 0 b, G t ∂volume + d / g
  · field_simp
  --> ⊢ IntegrableOn H (Set.Ioo 0 b) volume
  · exact ((continuous_const.mul hG).integrableOn_Icc.mono_set Set.Ioo_subset_Icc_self).congr_fun e1.symm
      measurableSet_Ioo
  --> ⊢ IntegrableOn H (Set.Ici b) volume
  · refine IntegrableOn.congr_fun ?_ e2.symm measurableSet_Ici
    --> ⊢ IntegrableOn (fun t => d * rexp (2 * g * b) * rexp (-(2 * g) * t)) (Set.Ici b) volume
    rw [integrableOn_Ici_iff_integrableOn_Ioi]
    --> ⊢ IntegrableOn (fun t => d * rexp (2 * g * b) * rexp (-(2 * g) * t)) (Set.Ioi b) volume
    exact (integrableOn_exp_mul_Ioi (by linarith) b).const_mul _

lemma ip_Lg (hb : 0 < b) {g : ℝ} (hg : 0 < g) : 0 < ip (Lg b g) (Lg b g) ∧ 0 < ip (Lg' b g) (Lg' b g) ∧
    ip (Lg' b g) (Lg' b g) = 2 * g * (1 + tanh (g * b)) - g ^ 2 * ip (Lg b g) (Lg b g) := by
  have ga (x : ℝ) : g * |x| = |g * x| := by rw [abs_mul, abs_of_pos hg]
  have e1 : ip (Lg b g) (Lg b g) = _ := int_even hb hg (fun x => cosh (g * x) ^ 2) (by fun_prop)
    (1 / cosh (g * b) ^ 2) 1 (fun x hx => by simp only [Lg, if_pos hx, ga, cosh_abs]; /-> x : ℝ;  hx : |x| < b  ⊢ cosh (g * x) / cosh (g * b) * (cosh (g * x) / cosh (g * b)) = 1 / cosh (g * b) ^ 2 * cosh (g * x) ^ 2 -/ ring)
    (fun x hx => by simp only [Lg, if_neg hx]; /-> x : ℝ;  hx : ¬|x| < b  ⊢ rexp (-g * (|x| - b)) * rexp (-g * (|x| - b)) = 1 * rexp (-g * (|x| - b)) ^ 2 -/ ring)
  --> e1 : ip (Lg b g) (Lg b g) = (2 * (1 / cosh (g * b) ^ 2) * ∫ (x : ℝ) in 0..b, cosh (g * x) ^ 2) + 1 / g
  have e2 : ip (Lg' b g) (Lg' b g) = _ := int_even hb hg (fun x => sinh (g * x) ^ 2) (by fun_prop)
    (g ^ 2 / cosh (g * b) ^ 2) (g ^ 2) (fun x hx => by simp only [Lg', if_pos hx, ga, ← abs_sinh, sq_abs]; /-> x : ℝ;  hx : |x| < b  ⊢ g * sinh (g * x) / cosh (g * b) * (g * sinh (g * x) / cosh (g * b)) = g ^ 2 / cosh (g * b) ^ 2 * sinh (g * x) ^ 2 -/ ring)
    (fun x hx => by
      --> x : ℝ;  hx : ¬|x| < b  ⊢ Lg' b g x * Lg' b g x = g ^ 2 * rexp (-g * (|x| - b)) ^ 2
      simp only [Lg', if_neg hx]
      --> ⊢ -g * ↑(SignType.sign x) * rexp (-g * (|x| - b)) * (-g * ↑(SignType.sign x) * rexp (-g * (|x| - b))) = g ^ 2 * rexp (-g * (|x| - b)) ^ 2
      rcases lt_trichotomy x 0 with h | rfl | h
      --> h : x < 0
      · simp [h]; /-> ⊢ g * rexp (-(g * (|x| - b))) * (g * rexp (-(g * (|x| - b)))) = g ^ 2 * rexp (-(g * (|x| - b))) ^ 2 -/ ring
      --> hx : ¬|0| < b
      --> ⊢ -g * ↑(SignType.sign 0) * rexp (-g * (|0| - b)) * (-g * ↑(SignType.sign 0) * rexp (-g * (|0| - b))) = g ^ 2 * rexp (-g * (|0| - b)) ^ 2
      · simp [hb] at hx
      --> h : 0 < x
      · simp [h]; ring)
  --> e2 : ip (Lg' b g) (Lg' b g) = (2 * (g ^ 2 / cosh (g * b) ^ 2) * ∫ (x : ℝ) in 0..b, sinh (g * x) ^ 2) + g ^ 2 / g
  have p1 : 0 ≤ ∫ x in 0..b, cosh (g * x) ^ 2 := intervalIntegral.integral_nonneg hb.le fun _ _ => sq_nonneg _
  have p2 : 0 ≤ ∫ x in 0..b, sinh (g * x) ^ 2 := intervalIntegral.integral_nonneg hb.le fun _ _ => sq_nonneg _
  rw [e1, e2]
  --> ⊢ 0 < (2 * (1 / cosh (g * b) ^ 2) * ∫ (x : ℝ) in 0..b, cosh (g * x) ^ 2) + 1 / g ∧ 0 < (2 * (g ^ 2 / cosh (g * b) ^ 2) * ∫ (x : ℝ) in 0..b, sinh (g * x) ^ 2) + g ^ 2 / g ∧ (2 * (g ^ 2 / cosh (g * b) ^ 2) * ∫ (x : ℝ) in 0..b, sinh (g * x) ^ 2) + g ^ 2 / g = 2 * g * (1 + tanh (g * b)) - g ^ 2 * ((2 * (1 / cosh (g * b) ^ 2) * ∫ (x : ℝ) in 0..b, cosh (g * x) ^ 2) + 1 / g)
  refine ⟨by positivity, by positivity, ?_⟩
  --> ⊢ (2 * (g ^ 2 / cosh (g * b) ^ 2) * ∫ (x : ℝ) in 0..b, sinh (g * x) ^ 2) + g ^ 2 / g = 2 * g * (1 + tanh (g * b)) - g ^ 2 * ((2 * (1 / cosh (g * b) ^ 2) * ∫ (x : ℝ) in 0..b, cosh (g * x) ^ 2) + 1 / g)
  rw [eq_sub_of_add_eq (int_hyp hg b), tanh_eq_sinh_div_cosh]
  --> ⊢ … = 2 * g * (1 + sinh (g * b) / cosh (g * b)) - g ^ 2 * (2 * (1 / cosh (g * b) ^ 2) * (sinh (g * b) * cosh (g * b) / g - ∫ (x : ℝ) in 0..b, sinh (g * x) ^ 2) + 1 / g)
  have := cosh_pos (g * b)
  --> this : 0 < cosh (g * b)
  field_simp; /-> ⊢ (2 * g * ∫ (x : ℝ) in 0..b, sinh (g * x) ^ 2) + cosh (g * b) ^ 2 = 2 * cosh (g * b) * (cosh (g * b) + sinh (g * b)) - (2 * (cosh (g * b) * sinh (g * b) - g * ∫ (x : ℝ) in 0..b, sinh (g * x) ^ 2) + cosh (g * b) ^ 2) -/ ring

lemma sob_Tr (ha : 0 < a) (m : ℕ) : Sob (Tr a m) (Tr' a m) := by
  have hα := al_pos ha m
  --> hα : 0 < al a m
  refine sob_of 0 ?_ ?_ ?_ ?_ (by simp [ip_Tr ha, ha.ne']) (by simp [ip_Tr' ha, ha.ne', hα.ne'])
  --> ⊢ Continuous (Tr a m)
  · refine Continuous.if (fun x hx => ?_) (Sn_cont a m) continuous_const
    --> x : ℝ;  hx : x ∈ frontier {x | |x| < a}  ⊢ Sn a m x = 0
    rcases eq_or_eq_neg_of_abs_eq (frontier_lt_subset_eq continuous_abs continuous_const hx) with rfl | rfl
    --> ha : 0 < x;  hα : 0 < al x m;  hx : x ∈ frontier {x_1 | |x_1| < x}  ⊢ Sn x m x = 0
    exacts [Sn_end _ _, Sn_neg ha _]
  --> ⊢ Tendsto (Tr a m) (cocompact ℝ) (𝓝 0)
  · refine tendsto_const_nhds.congr' ?_
    --> ⊢ (fun x => 0) =ᶠ[cocompact ℝ] Tr a m
    filter_upwards [tendsto_norm_cocompact_atTop.eventually_ge_atTop a] with x hx
    --> x : ℝ;  hx : a ≤ ‖x‖  ⊢ 0 = Tr a m x
    exact (if_neg (not_lt.2 hx)).symm
  --> ⊢ ∀ (x : ℝ), Tr a m x ≠ 0 → Tr a m x ≠ 0 → ContDiffAt ℝ (↑⊤) (Tr a m) x ∧ HasDerivAt (Tr a m) (Tr' a m x) x
  · intro x hx _
    --> x : ℝ;  hx a✝ : Tr a m x ≠ 0
    have hx : |x| < a := by_contra fun h => hx (if_neg h)
    have e : Tr a m =ᶠ[𝓝 x] Sn a m := ((continuous_abs.tendsto x).eventually_lt_const hx).mono fun y hy => if_pos hy
    rw [Tr', if_pos hx]
    --> ⊢ ContDiffAt ℝ (↑⊤) (Tr a m) x ∧ HasDerivAt (Tr a m) (-al a m * Cs a m x) x
    exact ⟨ContDiffAt.congr_of_eventuallyEq (by unfold Sn; fun_prop) e, (Sn_deriv a m x).congr_of_eventuallyEq e⟩
  --> ⊢ ∀ᵐ (x : ℝ), Tr' a m x = 0 ∨ Tr a m x ≠ 0 ∧ Tr a m x ≠ 0
  · filter_upwards [(Set.countable_range fun k : ℤ => a - k * π / al a m).ae_notMem volume] with x hx
    --> x : ℝ;  hx : x ∉ Set.range fun k => a - ↑k * π / al a m
    by_cases h : |x| < a
    --> h : |x| < a
    · simp only [Tr, if_pos h, and_self]
      --> ⊢ Tr' a m x = 0 ∨ Sn a m x ≠ 0
      refine .inr fun h0 => hx ?_
      --> h0 : Sn a m x = 0  ⊢ x ∈ Set.range fun k => a - ↑k * π / al a m
      obtain ⟨k, hk⟩ := sin_eq_zero_iff.1 h0
      --> k : ℤ;  hk : ↑k * π = al a m * (a - x)
      exact ⟨k, by simp only [hk]; field_simp; /-> ⊢ a - (a - x) = x -/ ring⟩
    --> h : ¬|x| < a
    · exact .inl (if_neg h)

lemma sob_Lg (hb : 0 < b) {g : ℝ} (hg : 0 < g) : Sob (Lg b g) (Lg' b g) := by
  have hc := cosh_pos (g * b)
  --> hc : 0 < cosh (g * b)
  refine sob_of 1 ?_ ?_ ?_ ?_ (ip_Lg hb hg).1.ne' (ip_Lg hb hg).2.1.ne'
  --> ⊢ Continuous (Lg b g)
  · refine Continuous.if (fun x hx => ?_) (by fun_prop) (by fun_prop)
    --> x : ℝ;  hx : x ∈ frontier {x | |x| < b}  ⊢ cosh (g * x) / cosh (g * b) = rexp (-g * (|x| - b))
    rcases eq_or_eq_neg_of_abs_eq (frontier_lt_subset_eq continuous_abs continuous_const hx) with rfl | rfl <;>
      simp [abs_of_pos hb, hc.ne']
  --> ⊢ Tendsto (Lg b g) (cocompact ℝ) (𝓝 0)
  · refine (tendsto_exp_atBot.comp ((tendsto_atTop_add_const_right _ (-b)
      (tendsto_norm_cocompact_atTop (E := ℝ))).const_mul_atTop_of_neg (neg_neg_of_pos hg))).congr' ?_
    --> ⊢ (rexp ∘ fun x => -g * (‖x‖ + -b)) =ᶠ[cocompact ℝ] Lg b g
    filter_upwards [tendsto_norm_cocompact_atTop.eventually_ge_atTop b] with x hx
    --> x : ℝ;  hx : b ≤ ‖x‖  ⊢ (rexp ∘ fun x => -g * (‖x‖ + -b)) x = Lg b g x
    exact (if_neg (not_lt.2 hx)).symm
  --> ⊢ ∀ (x : ℝ), Lg b g x ≠ 0 → Lg b g x ≠ 1 → ContDiffAt ℝ (↑⊤) (Lg b g) x ∧ HasDerivAt (Lg b g) (Lg' b g x) x
  · intro x _ hx
    --> x : ℝ;  a✝ : Lg b g x ≠ 0;  hx : Lg b g x ≠ 1
    rcases lt_trichotomy |x| b with h | h | h
    --> h : |x| < b
    · have e : Lg b g =ᶠ[𝓝 x] fun y => cosh (g * y) / cosh (g * b) :=
        ((continuous_abs.tendsto x).eventually_lt_const h).mono fun y hy => if_pos hy
      rw [Lg', if_pos h]
      --> ⊢ ContDiffAt ℝ (↑⊤) (Lg b g) x ∧ HasDerivAt (Lg b g) (g * sinh (g * x) / cosh (g * b)) x
      exact ⟨ContDiffAt.congr_of_eventuallyEq (by fun_prop) e,
        ((((hasDerivAt_id' x).const_mul g).cosh.div_const _).congr_of_eventuallyEq e).congr_deriv (by ring)⟩
    --> h : |x| = b
    · simp [Lg, h] at hx
    --> h : b < |x|
    · have e : Lg b g =ᶠ[𝓝 x] fun y => exp (-g * (|y| - b)) :=
        ((continuous_abs.tendsto x).eventually_const_lt h).mono fun y hy => if_neg hy.not_gt
      have x0 : x ≠ 0 := abs_pos.1 (hb.trans h)
      rw [Lg', if_neg h.not_gt]
      --> ⊢ ContDiffAt ℝ (↑⊤) (Lg b g) x ∧ HasDerivAt (Lg b g) (-g * ↑(SignType.sign x) * rexp (-g * (|x| - b))) x
      exact ⟨(contDiffAt_const.mul ((contDiffAt_abs x0).sub contDiffAt_const)).exp.congr_of_eventuallyEq e,
        ((((hasDerivAt_abs x0).sub_const b).const_mul (-g)).exp.congr_of_eventuallyEq e).congr_deriv (by ring)⟩
  --> ⊢ ∀ᵐ (x : ℝ), Lg' b g x = 0 ∨ Lg b g x ≠ 0 ∧ Lg b g x ≠ 1
  · filter_upwards [Measure.ae_ne volume b, Measure.ae_ne volume (-b)] with x h1 h2
    --> x : ℝ;  h1 : x ≠ b;  h2 : x ≠ -b
    right; unfold Lg; split_ifs with h
    --> h : |x| < b  ⊢ cosh (g * x) / cosh (g * b) ≠ 0 ∧ cosh (g * x) / cosh (g * b) ≠ 1
    · refine ⟨by have := cosh_pos (g * x); positivity, ((div_lt_one hc).2 (cosh_lt_cosh.2 ?_)).ne⟩
      --> ⊢ |g * x| < |g * b|
      rw [abs_mul, abs_mul, abs_of_pos hb]; /-> ⊢ |g| * |x| < |g| * b -/ gcongr
    --> h : ¬|x| < b  ⊢ rexp (-g * (|x| - b)) ≠ 0 ∧ rexp (-g * (|x| - b)) ≠ 1
    · simp [hg.ne', sub_eq_zero, abs_eq hb.le, h1, h2]

theorem Ok.pos (h : Ok a b E) (hc : ClaimAB a b E) : Pos a b E := by
  intro N x y
  --> N : ℕ;  x y : ℕ → ℝ  ⊢ 0 ≤ form a b E N x y
  have ha := h.ha; have hb := h.hb
  --> ha : 0 < a;  hb : 0 < b
  have key := hc.tensor ((range N).disjSum (range N))
    (Sum.elim (fun m => x m / (al a m * a)) fun n => y n / (al b n * b))
    (Sum.elim (Tr a) fun n => Lg a (ga b E n)) (Sum.elim (Tr' a) fun n => Lg' a (ga b E n))
    (Sum.elim (fun m => Lg b (ga a E m)) (Tr b)) (Sum.elim (fun m => Lg' b (ga a E m)) (Tr' b))
    (Sum.rec (sob_Tr ha) fun n => sob_Lg ha (h.symm.ga_pos n)) (Sum.rec (fun m => sob_Lg hb (h.ga_pos m)) (sob_Tr hb))
    (Sum.rec (fun m x y hx _ => .inl (by_contra fun h => hx (if_neg h)))
      fun m x y _ hy => .inr (by_contra fun h => hy (if_neg h)))
  have diag {a b : ℝ} (h : Ok a b E) (x : ℕ → ℝ) (m : ℕ) (hm : m ∈ range N) :
      ∑ n ∈ range N, x m / (al a m * a) * (x n / (al a n * a)) *
        (ip (Tr' a m) (Tr' a n) * ip (Lg b (ga a E m)) (Lg b (ga a E n))
        + ip (Tr a m) (Tr a n) * ip (Lg' b (ga a E m)) (Lg' b (ga a E n))
        - E * (ip (Tr a m) (Tr a n) * ip (Lg b (ga a E m)) (Lg b (ga a E n)))) = 4 / (a * b) * (dg a b E m * x m ^ 2) := by
    have ha := h.ha; have hb := h.hb; have := al_pos ha m
    --> ha : 0 < a;  hb : 0 < b;  this : 0 < al a m
    rw [sum_eq_single_of_mem m hm fun n _ hn => by simp [ip_Tr ha, ip_Tr' ha, hn.symm],
      ip_Tr ha, ip_Tr' ha, if_pos rfl, if_pos rfl, (ip_Lg hb (h.ga_pos m)).2.2, h.ga_sq, dg]
    --> ⊢ x m / (al a m * a) * (x m / (al a m * a)) * (al a m ^ 2 * a * ip (Lg b (ga a E m)) (Lg b (ga a E m)) + a * (2 * ga a E m * (1 + tanh (ga a E m * b)) - (al a m ^ 2 - E) * ip (Lg b (ga a E m)) (Lg b (ga a E m))) - E * (a * ip (Lg b (ga a E m)) (Lg b (ga a E m)))) = 4 / (a * b) * (b / 2 * ga a E m * (1 + tanh (ga a E m * b)) / al a m ^ 2 * x m ^ 2)
    generalize tanh _ = t
    --> t : ℝ
    --> ⊢ … * (… + a * (2 * ga a E m * (1 + t) - …) - …) = 4 / (a * b) * (b / 2 * ga a E m * (1 + t) / al a m ^ 2 * x m ^ 2)
    field_simp; /-> ⊢ x m ^ 2 * 2 * (al a m ^ 2 * … + (2 * ga a E m * (1 + t) - … * (al a m ^ 2 - E)) - … * E) = x m ^ 2 * ga a E m * (1 + t) * 4 -/ ring
  have off {a b : ℝ} (h : Ok a b E) (x y : ℝ) (m n : ℕ) : x / (al a m * a) * (y / (al b n * b)) *
        (ip (Tr' a m) (Lg' a (ga b E n)) * ip (Lg b (ga a E m)) (Tr b n)
        + ip (Tr a m) (Lg a (ga b E n)) * ip (Lg' b (ga a E m)) (Tr' b n)
        - E * (ip (Tr a m) (Lg a (ga b E n)) * ip (Lg b (ga a E m)) (Tr b n)))
        = -(4 / (a * b)) * (ker a b E m n * (x * y)) := by
    have ha := h.ha; have hb := h.hb; have := al_pos ha m; have := al_pos hb n; have := h.den_pos m n
    --> ha : 0 < a;  hb : 0 < b;  this✝¹ : 0 < al a m;  this✝ : 0 < al b n
    --> this : 0 < al a m ^ 2 + al b n ^ 2 - E
    rw [ip_comm (Lg _ _), ip_comm (Lg' _ _), ip_Tr_Lg ha, ip_Tr_Lg hb, ip_Tr_Lg' ha, ip_Tr_Lg' hb, h.ga_sq,
      h.symm.ga_sq, ker, add_sub, add_sub, add_comm (al b n ^ 2)]
    --> ⊢ … * (-(al b n ^ 2 - E) * (2 * al a m / (al a m ^ 2 + al b n ^ 2 - E)) * (2 * al b n / (al a m ^ 2 + al b n ^ 2 - E)) + 2 * al a m / (al a m ^ 2 + al b n ^ 2 - E) * (-(al a m ^ 2 - E) * (2 * al b n / (al a m ^ 2 + al b n ^ 2 - E))) - E * (2 * al a m / (al a m ^ 2 + al b n ^ 2 - E) * (2 * al b n / (al a m ^ 2 + al b n ^ 2 - E)))) = -(4 / (a * b)) * (1 / (al a m ^ 2 + al b n ^ 2 - E) * (x * y))
    field_simp; /-> ⊢ x * y * 2 ^ 2 * (-(al b n ^ 2 - E) + -(al a m ^ 2 - E) - E) = -(x * y * (al a m ^ 2 + al b n ^ 2 - E) * 4) -/ ring
  simp only [sum_disjSum, Sum.elim_inl, Sum.elim_inr] at key
  refine nonneg_of_mul_nonneg_right (a := 4 / (a * b)) (key.trans_eq ?_) (by positivity)
  calc _ = ∑ m ∈ range N, (4 / (a * b) * (dg a b E m * x m ^ 2)
          + ∑ n ∈ range N, -(4 / (a * b)) * (ker a b E m n * (x m * y n)))
        + ∑ n ∈ range N, (∑ m ∈ range N, -(4 / (b * a)) * (ker b a E n m * (y n * x m))
          + 4 / (b * a) * (dg b a E n * y n ^ 2)) := by
        congr 1 <;> refine sum_congr rfl fun m hm => ?_
        --> m : ℕ;  hm : m ∈ range N  ⊢ (long)
        · simp only [diag h x m hm, off h]
        --> m : ℕ;  hm : m ∈ range N  ⊢ (long)
        · simp only [← diag h.symm y m hm, ← off h.symm]
          congr 1 <;> exact sum_congr rfl fun _ _ => by ring
    _ = _ := by
      simp only [sum_add_distrib, ← mul_sum, ker_symm a b, mul_comm (y _) (x _)]
      --> ⊢ 4 / (a * b) * ∑ i ∈ range N, dg a b E i * x i ^ 2 + -(4 / (a * b)) * ∑ i ∈ range N, ∑ i_1 ∈ range N, ker a b E i i_1 * (x i * y i_1) + (-(4 / (b * a)) * ∑ i ∈ range N, ∑ i_1 ∈ range N, ker a b E i_1 i * (x i_1 * y i) + 4 / (b * a) * ∑ i ∈ range N, dg b a E i * y i ^ 2) = 4 / (a * b) * form a b E N x y
      rw [sum_comm (f := fun n m => ker a b E m n * (x m * y n)), form]; /-> ⊢ … + (-(4 / (b * a)) * ∑ y_1 ∈ range N, ∑ x_1 ∈ range N, ker a b E y_1 x_1 * (x y_1 * y x_1) + …) = 4 / (a * b) * (∑ m ∈ range N, dg a b E m * x m ^ 2 + ∑ n ∈ range N, dg b a E n * y n ^ 2 - 2 * ∑ m ∈ range N, ∑ n ∈ range N, ker a b E m n * (x m * y n)) -/ ring

end Cross
end

noncomputable section
namespace Cross
open Real Filter Topology Finset
open scoped Nat

/-! ## 5. Truncated power series -/

def poch (e : ℝ) (n : ℕ) : ℝ := ∏ i ∈ range n, (e + i)
def bin (e : ℝ) (n : ℕ) : ℝ := poch e n / n !
def nrm (K : ℕ) (Y : ℝ) (a : ℕ → ℝ) : ℝ := ∑ k ∈ range K, |a k| * Y ^ k
def cv (a b : ℕ → ℝ) (n : ℕ) : ℝ := ∑ k ∈ range (n + 1), a k * b (n - k)
def ev (K : ℕ) (a : ℕ → ℝ) (x : ℝ) : ℝ := ∑ k ∈ range K, a k * x ^ k
def evC (K : ℕ) (a : ℕ → ℝ) (x : ℂ) : ℂ := ∑ k ∈ range K, a k * x ^ k

variable {K : ℕ} {X Y : ℝ} {a b : ℕ → ℝ}

lemma evC_ofReal (x : ℝ) : evC K a x = ev K a x := by simp [evC, ev]
lemma poch_succ (e : ℝ) (n : ℕ) : poch e (n + 1) = poch e n * (e + n) := prod_range_succ _ _
lemma poch_add (e : ℝ) (k j : ℕ) : poch e (k + j) = poch e k * poch (e + k) j := by
  simp [poch, prod_range_add, add_assoc]
lemma poch_pos {e : ℝ} (he : 0 < e) (n : ℕ) : 0 < poch e n := prod_pos fun _ _ => by positivity
lemma nrm_nonneg (hY : 0 ≤ Y) : 0 ≤ nrm K Y a := by unfold nrm; /-> ⊢ 0 ≤ ∑ k ∈ range K, |a k| * Y ^ k -/ positivity

lemma ev_le {x : ℝ} (h : |x| ≤ Y) : |ev K a x| ≤ nrm K Y a :=
  (abs_sum_le_sum_abs _ _).trans (sum_le_sum fun k _ => by rw [abs_mul, abs_pow]; /-> ⊢ |a k| * |x| ^ k ≤ |a k| * Y ^ k -/ gcongr)

lemma evC_sub_le {x : ℂ} (hK : 0 < K) (hX : 0 < X) (h : ‖x‖ ≤ X) :
    ‖evC K a x - a 0‖ ≤ ‖x‖ / X * (nrm K X a - |a 0|) := by
  obtain ⟨K, rfl⟩ := Nat.exists_eq_succ_of_ne_zero hK.ne'
  --> hK : 0 < K.succ  ⊢ ‖evC K.succ a x - ↑(a 0)‖ ≤ ‖x‖ / X * (nrm K.succ X a - |a 0|)
  simp only [evC, nrm, sum_range_succ', pow_zero, mul_one, add_sub_cancel_right, mul_sum]
  --> ⊢ ‖∑ k ∈ range K, ↑(a (k + 1)) * x ^ (k + 1)‖ ≤ ∑ i ∈ range K, ‖x‖ / X * (|a (i + 1)| * X ^ (i + 1))
  refine norm_sum_le_of_le _ fun k _ => ?_
  --> k : ℕ;  x✝ : k ∈ range K  ⊢ ‖↑(a (k + 1)) * x ^ (k + 1)‖ ≤ ‖x‖ / X * (|a (k + 1)| * X ^ (k + 1))
  calc _ = |a (k + 1)| * (‖x‖ ^ k * ‖x‖) := by simp [pow_succ]
    _ ≤ |a (k + 1)| * (X ^ k * ‖x‖) := by gcongr
    _ = _ := by field_simp; /-> ⊢ |a (k + 1)| * X ^ k * ‖x‖ * X = |a (k + 1)| * ‖x‖ * X ^ (k + 1) -/ ring

lemma hasSum_bin (e : ℝ) {x : ℂ} (hx : ‖x‖ < 1) :
    HasSum (fun j => (bin e j : ℂ) * x ^ j) ((1 - x) ^ (-e : ℂ)) := by
  have := (Complex.one_div_one_sub_cpow_hasFPowerSeriesOnBall_zero e).hasSum (y := x)
    (by simpa [← ofReal_norm] using hx)
  --> this : HasSum (fun n => (FormalMultilinearSeries.ofScalars ℂ (fun n => Ring.choose (↑e + ↑n - 1) n) n) fun x_1 => x) (1 / (1 - (0 + x)) ^ ↑e)
  simp only [FormalMultilinearSeries.ofScalars_apply_eq, zero_add, one_div, ← Complex.cpow_neg] at this
  --> this : HasSum (fun n => Ring.choose (↑e + ↑n - 1) n • x ^ n) ((1 - x) ^ (-↑e))
  refine this.congr_fun fun j => ?_
  --> j : ℕ  ⊢ ↑(bin e j) * x ^ j = Ring.choose (↑e + ↑j - 1) j • x ^ j
  have h := Ring.factorial_nsmul_multichoose_eq_ascPochhammer (e : ℂ) j
  --> h : j ! • Ring.multichoose (↑e) j = (ascPochhammer ℕ j).smeval ↑e
  have p : (ascPochhammer ℂ j).eval (e : ℂ) = poch e j := by
    clear h
    induction j with
    --> ⊢ Polynomial.eval (↑e) (ascPochhammer ℂ 0) = ↑(poch e 0)
    | zero => simp [poch]
    --> ih : Polynomial.eval (↑e) (ascPochhammer ℂ j) = ↑(poch e j)
    --> ⊢ Polynomial.eval (↑e) (ascPochhammer ℂ (j + 1)) = ↑(poch e (j + 1))
    | succ j ih => simp [ascPochhammer_succ_eval, ih, poch_succ]
  rw [Ring.multichoose_eq, Polynomial.ascPochhammer_smeval_eq_eval, p] at h
  --> h : j ! • Ring.choose (↑e + ↑j - 1) j = ↑(poch e j)
  have : (j ! : ℂ) ≠ 0 := by exact_mod_cast j.factorial_ne_zero
  simp [bin, ← h, this]

lemma bin_le {e r : ℝ} {N : ℕ} (he : |e| ≤ N) (h0 : 0 ≤ r) (h1 : r < 1) (j : ℕ) :
    |bin e j| * r ^ j ≤ 1 / (1 - r) ^ N := by
  have h := hasSum_bin N (x := r) (by simpa [abs_of_nonneg h0])
  --> h : HasSum (fun j => ↑(bin (↑N) j) * ↑r ^ j) ((1 - ↑r) ^ (-↑↑N))
  rw [Complex.cpow_neg, Complex.ofReal_natCast, Complex.cpow_natCast, ← one_div] at h
  --> h : HasSum (fun j => ↑(bin (↑N) j) * ↑r ^ j) (1 / (1 - ↑r) ^ N)
  have h : HasSum (fun j => bin N j * r ^ j) (1 / (1 - r) ^ N) := by exact_mod_cast h
  refine le_trans ?_ (le_hasSum h j fun i _ => by unfold bin poch; /-> i : ℕ;  x✝ : i ≠ j  ⊢ 0 ≤ (∏ i ∈ range i, (↑N + ↑i)) / ↑i ! * r ^ i -/ positivity)
  --> ⊢ |bin e j| * r ^ j ≤ bin (↑N) j * r ^ j
  simp only [bin, poch, abs_div, abs_prod, Nat.abs_cast]
  --> ⊢ (∏ x ∈ range j, |e + ↑x|) / ↑j ! * r ^ j ≤ (∏ i ∈ range j, (↑N + ↑i)) / ↑j ! * r ^ j
  gcongr with i
  --> i : ℕ;  a✝ : i ∈ range j  ⊢ |e + ↑i| ≤ ↑N + ↑i
  exact (abs_add_le _ _).trans (by simpa)

lemma compose {x : ℂ} {g : ℕ → ℂ} {C : ℕ → ℕ → ℝ} {B : ℝ} (u : ℕ → ℝ) (hY : 0 < Y) (hx : 2 * ‖x‖ ≤ Y)
    (hg : ∀ k, HasSum (fun j => (C k j : ℂ) * x ^ j) (g k)) (hC : ∀ k < K, ∀ j, |C k j| * Y ^ j ≤ B) :
    ‖∑ k ∈ range K, u k * x ^ k * g k - evC K (fun n => ∑ k ∈ range (n + 1), u k * C k (n - k)) x‖
      ≤ 2 * (‖x‖ / Y) ^ K * B * nrm K Y u := by
  have e : evC K (fun n => ∑ k ∈ range (n + 1), u k * C k (n - k)) x =
      ∑ k ∈ range K, u k * x ^ k * ∑ j ∈ range (K - k), C k j * x ^ j := by
    simp only [evC, mul_sum]
    --> ⊢ ∑ x_1 ∈ range K, ↑(∑ k ∈ range (x_1 + 1), u k * C k (x_1 - k)) * x ^ x_1 = ∑ x_1 ∈ range K, ∑ i ∈ range (K - x_1), ↑(u x_1) * x ^ x_1 * (↑(C x_1 i) * x ^ i)
    rw [← sum_range_diag_flip]
    --> ⊢ … = ∑ m ∈ range K, ∑ k ∈ range (m + 1), ↑(u k) * x ^ k * (↑(C k (m - k)) * x ^ (m - k))
    refine sum_congr rfl fun n _ => ?_
    --> n : ℕ;  x✝ : n ∈ range K
    --> ⊢ ↑(∑ k ∈ range (n + 1), u k * C k (n - k)) * x ^ n = ∑ k ∈ range (n + 1), ↑(u k) * x ^ k * (↑(C k (n - k)) * x ^ (n - k))
    push_cast; rw [sum_mul]
    --> ⊢ ∑ i ∈ range (n + 1), ↑(u i) * ↑(C i (n - i)) * x ^ n = …
    refine sum_congr rfl fun k hk => ?_
    --> k : ℕ;  hk : k ∈ range (n + 1)
    --> ⊢ ↑(u k) * ↑(C k (n - k)) * x ^ n = ↑(u k) * x ^ k * (↑(C k (n - k)) * x ^ (n - k))
    rw [← pow_mul_pow_sub x (mem_range_succ_iff.1 hk)]; /-> ⊢ ↑(u k) * ↑(C k (n - k)) * (x ^ k * x ^ (n - k)) = ↑(u k) * x ^ k * (↑(C k (n - k)) * x ^ (n - k)) -/ ring
  rw [e, ← sum_sub_distrib, nrm, mul_sum]
  --> ⊢ ‖∑ x_1 ∈ range K, (↑(u x_1) * x ^ x_1 * g x_1 - ↑(u x_1) * x ^ x_1 * ∑ j ∈ range (K - x_1), ↑(C x_1 j) * x ^ j)‖ ≤ ∑ i ∈ range K, 2 * (‖x‖ / Y) ^ K * B * (|u i| * Y ^ i)
  refine norm_sum_le_of_le _ fun k hk => ?_
  --> k : ℕ;  hk : k ∈ range K
  --> ⊢ ‖↑(u k) * x ^ k * g k - ↑(u k) * x ^ k * ∑ j ∈ range (K - k), ↑(C k j) * x ^ j‖ ≤ 2 * (‖x‖ / Y) ^ K * B * (|u k| * Y ^ k)
  have hk := mem_range.1 hk
  --> hk : k < K
  have hB : 0 ≤ B := le_trans (by positivity) (hC k hk 0)
  set t := ‖x‖ / Y with ht
  --> ⊢ … ≤ 2 * t ^ K * B * (|u k| * Y ^ k)
  have t0 : 0 ≤ t := by positivity
  have t1 : t ≤ 1 / 2 := by rw [ht, div_le_iff₀ hY]; /-> ⊢ ‖x‖ ≤ 1 / 2 * Y -/ linarith
  have ex : ‖x‖ = t * Y := by rw [ht]; /-> ⊢ ‖x‖ = ‖x‖ / Y * Y -/ field_simp
  have := ((hasSum_nat_add_iff' (K - k)).2 (hg k)).norm_le_of_bounded
    (hasSum_geometric_two.mul_left (B * t ^ (K - k))) fun j => by
      --> j : ℕ  ⊢ ‖↑(C k (j + (K - k))) * x ^ (j + (K - k))‖ ≤ B * t ^ (K - k) * (1 / 2) ^ j
      calc _ = |C k (j + (K - k))| * Y ^ (j + (K - k)) * t ^ (K - k) * t ^ j := by
            rw [norm_mul, norm_pow, ex, Complex.norm_real, norm_eq_abs]; /-> ⊢ |C k (j + (K - k))| * (t * Y) ^ (j + (K - k)) = |C k (j + (K - k))| * Y ^ (j + (K - k)) * t ^ (K - k) * t ^ j -/ ring
        _ ≤ _ := by gcongr; /-> ⊢ |C k (j + (K - k))| * Y ^ (j + (K - k)) ≤ B -/ exact hC k hk _
  --> this : ‖g k - ∑ i ∈ range (K - k), ↑(C k i) * x ^ i‖ ≤ B * t ^ (K - k) * 2
  rw [← mul_sub, norm_mul, norm_mul, norm_pow, ex, Complex.norm_real, norm_eq_abs, ← pow_mul_pow_sub t hk.le]
  --> ⊢ |u k| * (t * Y) ^ k * ‖g k - …‖ ≤ 2 * (t ^ k * t ^ (K - k)) * B * (|u k| * Y ^ k)
  grw [this]; /-> ⊢ |u k| * (t * Y) ^ k * (B * t ^ (K - k) * 2) ≤ 2 * (t ^ k * t ^ (K - k)) * B * (|u k| * Y ^ k) -/ exact le_of_eq (by ring)

def mulErr (e na ea nb eb : ℝ) : ℝ := ea * (nb + eb) + na * eb + e * na * nb

lemma ev_mul {x p q ea eb : ℝ} (hY : 0 < Y) (hx : |x| ≤ X) (hXY : X ≤ Y) (hp : |p - ev K a x| ≤ ea)
    (hq : |q - ev K b x| ≤ eb) :
    |p * q - ev K (cv a b) x| ≤ mulErr ((X / Y) ^ K) (nrm K Y a) ea (nrm K Y b) eb := by
  have hX := (abs_nonneg x).trans hx
  --> hX : 0 ≤ X
  have e : ev K (cv a b) x = ∑ k ∈ range K, ∑ j ∈ range (K - k), a k * x ^ k * (b j * x ^ j) := by
    rw [← sum_range_diag_flip]
    --> ⊢ ev K (cv a b) x = ∑ m ∈ range K, ∑ k ∈ range (m + 1), a k * x ^ k * (b (m - k) * x ^ (m - k))
    refine sum_congr rfl fun n _ => ?_
    --> n : ℕ;  x✝ : n ∈ range K
    --> ⊢ cv a b n * x ^ n = ∑ k ∈ range (n + 1), a k * x ^ k * (b (n - k) * x ^ (n - k))
    rw [cv, sum_mul]
    --> ⊢ ∑ i ∈ range (n + 1), a i * b (n - i) * x ^ n = ∑ k ∈ range (n + 1), a k * x ^ k * (b (n - k) * x ^ (n - k))
    refine sum_congr rfl fun k hk => ?_
    --> k : ℕ;  hk : k ∈ range (n + 1)  ⊢ a k * b (n - k) * x ^ n = a k * x ^ k * (b (n - k) * x ^ (n - k))
    rw [← pow_mul_pow_sub x (mem_range_succ_iff.1 hk)]; /-> ⊢ a k * b (n - k) * (x ^ k * x ^ (n - k)) = a k * x ^ k * (b (n - k) * x ^ (n - k)) -/ ring
  have h : |ev K a x * ev K b x - ev K (cv a b) x| ≤ (X / Y) ^ K * nrm K Y a * nrm K Y b := by
    rw [e, ev, ev, mul_assoc, nrm, nrm, sum_mul_sum, sum_mul_sum, ← sum_sub_distrib, mul_sum]
    --> ⊢ |∑ x_1 ∈ range K, (∑ j ∈ range K, a x_1 * x ^ x_1 * (b j * x ^ j) - ∑ j ∈ range (K - x_1), a x_1 * x ^ x_1 * (b j * x ^ j))| ≤ ∑ i ∈ range K, (X / Y) ^ K * ∑ j ∈ range K, |a i| * Y ^ i * (|b j| * Y ^ j)
    refine (abs_sum_le_sum_abs _ _).trans (sum_le_sum fun k _ => ?_)
    --> k : ℕ;  x✝ : k ∈ range K
    --> ⊢ |∑ j ∈ range K, a k * x ^ k * (b j * x ^ j) - ∑ j ∈ range (K - k), a k * x ^ k * (b j * x ^ j)| ≤ (X / Y) ^ K * ∑ j ∈ range K, |a k| * Y ^ k * (|b j| * Y ^ j)
    rw [← sum_Ico_eq_sub _ (Nat.sub_le _ _), mul_sum]
    --> ⊢ |∑ k_1 ∈ Ico (K - k) K, a k * x ^ k * (b k_1 * x ^ k_1)| ≤ ∑ i ∈ range K, (X / Y) ^ K * (|a k| * Y ^ k * (|b i| * Y ^ i))
    refine (abs_sum_le_sum_abs _ _).trans (le_trans (sum_le_sum fun j hj => ?_)
      (sum_le_sum_of_subset_of_nonneg (s := Ico (K - k) K) (fun j hj => by grind) fun _ _ _ => by positivity))
    --> j : ℕ;  hj : j ∈ Ico (K - k) K
    --> ⊢ |a k * x ^ k * (b j * x ^ j)| ≤ (X / Y) ^ K * (|a k| * Y ^ k * (|b j| * Y ^ j))
    have : (X / Y) ^ (k + j) ≤ (X / Y) ^ K :=
      pow_le_pow_of_le_one (by positivity) ((div_le_one hY).2 hXY) (by grind)
    grw [← this]
    --> ⊢ |a k * x ^ k * (b j * x ^ j)| ≤ (X / Y) ^ (k + j) * (|a k| * Y ^ k * (|b j| * Y ^ j))
    simp only [abs_mul, abs_pow]
    --> ⊢ |a k| * |x| ^ k * (|b j| * |x| ^ j) ≤ (X / Y) ^ (k + j) * (|a k| * Y ^ k * (|b j| * Y ^ j))
    grw [hx, hx]
    --> ⊢ |a k| * X ^ k * (|b j| * X ^ j) ≤ (X / Y) ^ (k + j) * (|a k| * Y ^ k * (|b j| * Y ^ j))
    exact le_of_eq (by rw [div_pow, pow_add, pow_add]; /-> ⊢ |a k| * X ^ k * (|b j| * X ^ j) = X ^ k * X ^ j / (Y ^ k * Y ^ j) * (|a k| * Y ^ k * (|b j| * Y ^ j)) -/ field_simp)
  rw [show p * q - ev K (cv a b) x = (p - ev K a x) * (ev K b x + (q - ev K b x)) + ev K a x * (q - ev K b x)
    + (ev K a x * ev K b x - ev K (cv a b) x) by ring, mulErr]
  --> ⊢ |(p - ev K a x) * (ev K b x + (q - ev K b x)) + ev K a x * (q - ev K b x) + (ev K a x * ev K b x - ev K (cv a b) x)| ≤ ea * (nrm K Y b + eb) + nrm K Y a * eb + (X / Y) ^ K * nrm K Y a * nrm K Y b
  have := (abs_nonneg _).trans hp
  --> this : 0 ≤ ea
  have := nrm_nonneg (K := K) (a := a) hY.le
  --> this : 0 ≤ nrm K Y a
  grw [abs_add_three, h, abs_mul, abs_mul, abs_add_le, hp, hq, ev_le (hx.trans hXY), ev_le (hx.trans hXY)]
  --> ⊢ 0 ≤ eb
  exact (abs_nonneg _).trans hq

lemma ev_shift {x κ e : ℝ} (u : ℕ → ℝ) (hY : 0 < Y) (hx : |x| ≤ X) (hXY : 2 * X ≤ Y) (k0 : 0 ≤ κ) (k1 : κ * Y < 1)
    (he : |e| ≤ 2) : |(1 - κ * x) ^ (-e) * ev K u (x / (1 - κ * x))
      - ev K (fun n => ∑ k ∈ range (n + 1), u k * (bin (e + k) (n - k) * κ ^ (n - k))) x|
      ≤ 2 * (X / Y) ^ K * (1 / (1 - κ * Y) ^ (K + 2)) * nrm K Y u := by
  have k2 : κ * |x| < 1 := by nlinarith [abs_nonneg x]
  have k3 : 0 < 1 - κ * x := by nlinarith [le_abs_self x]
  have := compose (K := K) (x := x) (g := fun k => ((1 - κ * x) ^ (-(e + k)) : ℝ))
    (C := fun k j => bin (e + k) j * κ ^ j) (B := 1 / (1 - κ * Y) ^ (K + 2)) u hY (by simp; /-> ⊢ 2 * |x| ≤ Y -/ linarith)
    (fun k => by
      --> k : ℕ  ⊢ HasSum (fun j => ↑(bin (e + ↑k) j * κ ^ j) * ↑x ^ j) ↑((1 - κ * x) ^ (-(e + ↑k)))
      rw [Complex.ofReal_cpow k3.le]
      --> ⊢ HasSum (fun j => ↑(bin (e + ↑k) j * κ ^ j) * ↑x ^ j) (↑(1 - κ * x) ^ ↑(-(e + ↑k)))
      simpa [mul_pow, mul_assoc] using hasSum_bin (e + k) (x := κ * x) (by simpa [abs_of_nonneg k0]))
    (fun k hk j => by
      --> k : ℕ;  hk : k < K;  j : ℕ  ⊢ |bin (e + ↑k) j * κ ^ j| * Y ^ j ≤ 1 / (1 - κ * Y) ^ (K + 2)
      rw [abs_mul, abs_pow, abs_of_nonneg k0, mul_assoc, ← mul_pow]
      --> ⊢ |bin (e + ↑k) j| * (κ * Y) ^ j ≤ 1 / (1 - κ * Y) ^ (K + 2)
      refine bin_le ((abs_add_le _ _).trans ?_) (by positivity) k1 j
      --> ⊢ |e| + |↑k| ≤ ↑(K + 2)
      have : (k : ℝ) < K := by exact_mod_cast hk
      simp; /-> ⊢ |e| + ↑k ≤ ↑K + 2 -/ linarith)
  --> this : ‖∑ k ∈ range K, ↑(u k) * ↑x ^ k * ↑((1 - κ * x) ^ (-(e + ↑k))) - evC K (fun n => ∑ k ∈ range (n + 1), u k * (bin (e + ↑k) (n - k) * κ ^ (n - k))) ↑x‖ ≤ 2 * (‖↑x‖ / Y) ^ K * (1 / (1 - κ * Y) ^ (K + 2)) * nrm K Y u
  rw [evC_ofReal] at this
  --> this : ‖… - ↑(ev K … x)‖ ≤ …
  norm_cast at this
  --> this : ‖∑ x_1 ∈ range K, u x_1 * x ^ x_1 * (1 - κ * x) ^ (-(e + ↑x_1)) - ev K … x‖ ≤ 2 * (‖x‖ / Y) ^ K * (1 / (1 - κ * Y) ^ (K + 2)) * nrm K Y u
  simp only [norm_eq_abs] at this
  --> this : |…| ≤ 2 * (|x| / Y) ^ K * (1 / (1 - κ * Y) ^ (K + 2)) * nrm K Y u
  have h1 := nrm_nonneg (K := K) (a := u) hY.le
  --> h1 : 0 ≤ nrm K Y u
  have h2 := sub_pos.2 k1
  --> h2 : 0 < 1 - κ * Y
  refine le_trans (le_of_eq ?_) (this.trans (by gcongr))
  --> ⊢ … = |∑ x_1 ∈ range K, u x_1 * x ^ x_1 * (1 - κ * x) ^ (-(e + ↑x_1)) - ev K (fun n => ∑ k ∈ range (n + 1), u k * (bin (e + ↑k) (n - k) * κ ^ (n - k))) x|
  congr 2
  --> ⊢ (1 - κ * x) ^ (-e) * ev K u (x / (1 - κ * x)) = ∑ x_1 ∈ range K, u x_1 * x ^ x_1 * (1 - κ * x) ^ (-(e + ↑x_1))
  rw [ev, mul_sum]
  --> ⊢ ∑ i ∈ range K, (1 - κ * x) ^ (-e) * (u i * (x / (1 - κ * x)) ^ i) = …
  refine sum_congr rfl fun k _ => ?_
  --> k : ℕ;  x✝ : k ∈ range K
  --> ⊢ (1 - κ * x) ^ (-e) * (u k * (x / (1 - κ * x)) ^ k) = u k * x ^ k * (1 - κ * x) ^ (-(e + ↑k))
  rw [neg_add, rpow_add k3, rpow_neg k3.le k, rpow_natCast, div_pow]; /-> ⊢ (1 - κ * x) ^ (-e) * (u k * (x ^ k / (1 - κ * x) ^ k)) = u k * x ^ k * ((1 - κ * x) ^ (-e) * ((1 - κ * x) ^ k)⁻¹) -/ ring

def sh (j : ℕ) : ℝ := 1 / (4 ^ j * (2 * j + 1)!)
def ch (j : ℕ) : ℝ := 1 / (4 ^ j * (2 * j)!)
def dfc (e γ : ℝ) (v : ℕ → ℝ) (n : ℕ) : ℝ := poch e (2 * n) * ((e + 2 * n) * cv v sh n - γ * cv v ch n)
/-- A power times a series in `1 / ζ ^ 2`. -/
def asym (K : ℕ) (e : ℝ) (u : ℕ → ℝ) (ζ : ℂ) : ℂ := ζ ^ (-e : ℂ) * evC K u (1 / ζ ^ 2)

lemma asym_ofReal (e : ℝ) {w : ℝ} (hw : 0 ≤ w) : asym K e a w = (w ^ (-e) * ev K a (1 / w ^ 2) : ℝ) := by
  rw [Complex.ofReal_mul, ← evC_ofReal, Complex.ofReal_cpow hw]; /-> ⊢ asym K e a ↑w = ↑w ^ ↑(-e) * evC K a ↑(1 / w ^ 2) -/ simp [asym]

lemma asym_mul (e : ℝ) (u : ℕ → ℝ) {η c : ℂ} (h1 : 0 < η.re) (h2 : 0 < c.re) : asym K e u (η * c) =
    η ^ (-e : ℂ) * ∑ k ∈ range K, u k * (1 / η ^ 2) ^ k * c ^ (-(e + 2 * k : ℝ) : ℂ) := by
  have n1 : η ≠ 0 := fun h => by simp [h] at h1
  have n2 : c ≠ 0 := fun h => by simp [h] at h2
  have a1 := abs_lt.1 (Complex.abs_arg_lt_pi_div_two_iff.2 (.inl h1))
  --> a1 : -(π / 2) < η.arg ∧ η.arg < π / 2
  have a2 := abs_lt.1 (Complex.abs_arg_lt_pi_div_two_iff.2 (.inl h2))
  --> a2 : -(π / 2) < c.arg ∧ c.arg < π / 2
  have : (η * c) ^ (-e : ℂ) = η ^ (-e : ℂ) * c ^ (-e : ℂ) := by
    rw [Complex.cpow_def_of_ne_zero n1, Complex.cpow_def_of_ne_zero n2, Complex.cpow_def_of_ne_zero (mul_ne_zero n1 n2),
      Complex.log_mul n1 n2 ⟨by linarith, by linarith⟩, add_mul, Complex.exp_add]
  simp only [asym, evC, this, mul_sum]
  --> ⊢ ∑ i ∈ range K, η ^ (-↑e) * c ^ (-↑e) * (↑(u i) * (1 / (η * c) ^ 2) ^ i) = ∑ i ∈ range K, η ^ (-↑e) * (↑(u i) * (1 / η ^ 2) ^ i * c ^ (-↑(e + 2 * ↑i)))
  refine sum_congr rfl fun k _ => ?_
  --> k : ℕ;  x✝ : k ∈ range K
  --> ⊢ η ^ (-↑e) * c ^ (-↑e) * (↑(u k) * (1 / (η * c) ^ 2) ^ k) = η ^ (-↑e) * (↑(u k) * (1 / η ^ 2) ^ k * c ^ (-↑(e + 2 * ↑k)))
  rw [show (-(e + 2 * k : ℝ) : ℂ) = -e - (2 * k : ℕ) by push_cast; ring, Complex.cpow_sub _ _ n2,
    Complex.cpow_natCast]
  --> ⊢ … = η ^ (-↑e) * (↑(u k) * (1 / η ^ 2) ^ k * (c ^ (-↑e) / c ^ (2 * k)))
  ring

lemma asym_defect {e γ r : ℝ} (v : ℕ → ℝ) (he : |e| ≤ 4) (hγ : |γ| ≤ 4) (r0 : 0 < r) (r1 : r < 1 / 2) {η : ℂ}
    (hη : 0 < η.re) (hx : 2 * ‖1 / η ^ 2‖ ≤ 4 * r ^ 2) :
    ‖(η - γ / 2) * asym K e (fun k => v k * poch e (2 * k)) (η - 1 / 2)
      - (η + γ / 2) * asym K e (fun k => v k * poch e (2 * k)) (η + 1 / 2) - asym K e (dfc e γ v) η‖
    ≤ ‖η‖ ^ (-e) * (2 * (‖1 / η ^ 2‖ / (4 * r ^ 2)) ^ K * ((1 / r + 4) / (1 - r) ^ (2 * K + 4))
      * nrm K (4 * r ^ 2) fun k => v k * poch e (2 * k)) := by
  have n1 : η ≠ 0 := fun h => by simp [h] at hη
  set y := 1 / (2 * η) with hy
  have xy : 1 / η ^ 2 = 4 * y ^ 2 := by rw [hy]; /-> ⊢ 1 / η ^ 2 = 4 * (1 / (2 * η)) ^ 2 -/ ring
  have y1 : ‖y‖ < 1 := by
    rw [xy, norm_mul, norm_pow, Complex.norm_ofNat] at hx
    --> hx : 2 * (4 * ‖y‖ ^ 2) ≤ 4 * r ^ 2
    nlinarith
  have := compose (K := K) (x := 1 / η ^ 2) (Y := 4 * r ^ 2)
    (g := fun k => (η - γ / 2) * (1 - y) ^ (-(e + 2 * k : ℝ) : ℂ) - (η + γ / 2) * (1 - -y) ^ (-(e + 2 * k : ℝ) : ℂ))
    (C := fun k j => (bin (e + 2 * k) (2 * j + 1) - γ * bin (e + 2 * k) (2 * j)) / 4 ^ j)
    (B := (1 / r + 4) / (1 - r) ^ (2 * K + 4)) (fun k => v k * poch e (2 * k)) (by positivity) hx
    (fun k => by
      --> k : ℕ
      --> ⊢ HasSum (fun j => ↑((bin (e + 2 * ↑k) (2 * j + 1) - γ * bin (e + 2 * ↑k) (2 * j)) / 4 ^ j) * (1 / η ^ 2) ^ j) ((η - ↑γ / 2) * (1 - y) ^ (-↑(e + 2 * ↑k)) - (η + ↑γ / 2) * (1 - -y) ^ (-↑(e + 2 * ↑k)))
      have p := hasSum_bin (e + 2 * k) y1
      --> p : HasSum (fun j => ↑(bin (e + 2 * ↑k) j) * y ^ j) ((1 - y) ^ (-↑(e + 2 * ↑k)))
      have m := hasSum_bin (e + 2 * k) (x := -y) (by simpa)
      --> m : HasSum (fun j => ↑(bin (e + 2 * ↑k) j) * (-y) ^ j) ((1 - -y) ^ (-↑(e + 2 * ↑k)))
      obtain ⟨A, hA⟩ := p.summable.comp_injective (i := fun j : ℕ => 2 * j) fun _ _ => by simp
      --> A : ℂ;  hA : HasSum ((fun j => ↑(bin (e + 2 * ↑k) j) * y ^ j) ∘ fun j => 2 * j) A
      obtain ⟨B, hB⟩ := p.summable.comp_injective (i := fun j : ℕ => 2 * j + 1) fun _ _ => by simp
      --> B : ℂ;  hB : HasSum ((fun j => ↑(bin (e + 2 * ↑k) j) * y ^ j) ∘ fun j => 2 * j + 1) B
      simp only [Function.comp_def] at hA hB
      --> hA : HasSum (fun x => ↑(bin (e + 2 * ↑k) (2 * x)) * y ^ (2 * x)) A
      --> hB : HasSum (fun x => ↑(bin (e + 2 * ↑k) (2 * x + 1)) * y ^ (2 * x + 1)) B
      rw [p.unique (HasSum.even_add_odd hA hB), m.unique (HasSum.even_add_odd (m := A) (m' := -B)
        (by simpa using hA) (by simpa [pow_succ] using hB.neg))]
      --> ⊢ HasSum … ((η - ↑γ / 2) * (A + B) - (η + ↑γ / 2) * (A + -B))
      convert! (hB.mul_left (2 * η)).sub (hA.mul_left (γ : ℂ)) using 1
      --> ⊢ … = fun b => 2 * η * (↑(bin (e + 2 * ↑k) (2 * b + 1)) * y ^ (2 * b + 1)) - ↑γ * (↑(bin (e + 2 * ↑k) (2 * b)) * y ^ (2 * b))
      · ext j
        --> j : ℕ
        --> ⊢ … = 2 * η * (↑(bin (e + 2 * ↑k) (2 * j + 1)) * y ^ (2 * j + 1)) - ↑γ * (↑(bin (e + 2 * ↑k) (2 * j)) * y ^ (2 * j))
        rw [xy, mul_pow, ← pow_mul, pow_succ y]
        --> ⊢ … * (4 ^ j * y ^ (2 * j)) = 2 * η * (↑(bin (e + 2 * ↑k) (2 * j + 1)) * (y ^ (2 * j) * y)) - …
        generalize y ^ (2 * j) = t
        --> t : ℂ
        --> ⊢ … * (4 ^ j * t) = 2 * η * (↑(bin (e + 2 * ↑k) (2 * j + 1)) * (t * y)) - ↑γ * (↑(bin (e + 2 * ↑k) (2 * j)) * t)
        rw [hy]; push_cast; /-> ⊢ (↑(bin (e + 2 * ↑k) (2 * j + 1)) - ↑γ * ↑(bin (e + 2 * ↑k) (2 * j))) / 4 ^ j * (4 ^ j * t) = 2 * η * (↑(bin (e + 2 * ↑k) (2 * j + 1)) * (t * (1 / (2 * η)))) - … -/ field_simp
      --> ⊢ (η - ↑γ / 2) * (A + B) - (η + ↑γ / 2) * (A + -B) = 2 * η * B - ↑γ * A
      · ring)
    (fun k hk j => by
      --> k : ℕ;  hk : k < K;  j : ℕ
      --> ⊢ |(bin (e + 2 * ↑k) (2 * j + 1) - γ * bin (e + 2 * ↑k) (2 * j)) / 4 ^ j| * (4 * r ^ 2) ^ j ≤ (1 / r + 4) / (1 - r) ^ (2 * K + 4)
      have hN : |e + 2 * k| ≤ (2 * K + 4 : ℕ) := (abs_add_le _ _).trans (by
        --> ⊢ |e| + |2 * ↑k| ≤ ↑(2 * K + 4)
        have : (k : ℝ) < K := by exact_mod_cast hk
        simp; /-> ⊢ |e| + 2 * ↑k ≤ 2 * ↑K + 4 -/ linarith)
      have b1 := bin_le hN r0.le (by linarith) (2 * j + 1)
      --> b1 : |bin (e + 2 * ↑k) (2 * j + 1)| * r ^ (2 * j + 1) ≤ 1 / (1 - r) ^ (2 * K + 4)
      have b2 := bin_le hN r0.le (by linarith) (2 * j)
      --> b2 : |bin (e + 2 * ↑k) (2 * j)| * r ^ (2 * j) ≤ 1 / (1 - r) ^ (2 * K + 4)
      rw [abs_div, abs_of_pos (a := 4 ^ j) (by positivity)]
      --> ⊢ |bin (e + 2 * ↑k) (2 * j + 1) - γ * bin (e + 2 * ↑k) (2 * j)| / 4 ^ j * (4 * r ^ 2) ^ j ≤ (1 / r + 4) / (1 - r) ^ (2 * K + 4)
      grw [abs_sub, abs_mul, hγ]
      --> ⊢ (|bin (e + 2 * ↑k) (2 * j + 1)| + 4 * |bin (e + 2 * ↑k) (2 * j)|) / 4 ^ j * (4 * r ^ 2) ^ j ≤ (1 / r + 4) / (1 - r) ^ (2 * K + 4)
      calc _ = |bin (e + 2 * k) (2 * j + 1)| * r ^ (2 * j + 1) / r + 4 * (|bin (e + 2 * k) (2 * j)| * r ^ (2 * j)) := by
            rw [mul_pow]; field_simp; /-> ⊢ … * r * (r ^ 2) ^ j = … + 4 * |bin (e + 2 * ↑k) (2 * j)| * r * r ^ (2 * j) -/ ring
        _ ≤ _ := by grw [b1, b2]; /-> ⊢ 1 / (1 - r) ^ (2 * K + 4) / r + 4 * (1 / (1 - r) ^ (2 * K + 4)) ≤ (1 / r + 4) / (1 - r) ^ (2 * K + 4) -/ exact le_of_eq (by ring))
  have ed : (fun n => ∑ k ∈ range (n + 1), v k * poch e (2 * k) *
      ((bin (e + 2 * k) (2 * (n - k) + 1) - γ * bin (e + 2 * k) (2 * (n - k))) / 4 ^ (n - k))) = dfc e γ v := by
    ext n
    --> n : ℕ  ⊢ … = dfc e γ v n
    simp only [dfc, cv, mul_sum, ← sum_sub_distrib]
    --> ⊢ … = ∑ i ∈ range (n + 1), poch e (2 * n) * ((e + 2 * ↑n) * (v i * sh (n - i)) - γ * (v i * ch (n - i)))
    refine sum_congr rfl fun k hk => ?_
    --> k : ℕ;  hk : k ∈ range (n + 1)
    --> ⊢ … = poch e (2 * n) * ((e + 2 * ↑n) * (v k * sh (n - k)) - γ * (v k * ch (n - k)))
    obtain ⟨j, rfl⟩ := Nat.exists_eq_add_of_le (mem_range_succ_iff.1 hk)
    --> j : ℕ;  hk : k ∈ range (k + j + 1)
    --> ⊢ v k * poch e (2 * k) * ((bin (e + 2 * ↑k) (2 * (k + j - k) + 1) - γ * bin (e + 2 * ↑k) (2 * (k + j - k))) / 4 ^ (k + j - k)) = poch e (2 * (k + j)) * ((e + 2 * ↑(k + j)) * (v k * sh (k + j - k)) - γ * (v k * ch (k + j - k)))
    simp only [Nat.add_sub_cancel_left, bin, poch_succ, sh, ch, Nat.mul_add, poch_add]
    --> ⊢ v k * poch e (2 * k) * ((poch (e + 2 * ↑k) (2 * j) * (e + 2 * ↑k + ↑(2 * j)) / ↑(2 * j + 1)! - γ * (poch (e + 2 * ↑k) (2 * j) / ↑(2 * j)!)) / 4 ^ j) = poch e (2 * k) * poch (e + ↑(2 * k)) (2 * j) * ((e + 2 * ↑(k + j)) * (v k * (1 / (4 ^ j * ↑(2 * j + 1)!))) - γ * (v k * (1 / (4 ^ j * ↑(2 * j)!))))
    push_cast; /-> ⊢ v k * poch e (2 * k) * ((poch (e + 2 * ↑k) (2 * j) * (e + 2 * ↑k + 2 * ↑j) / ↑(2 * j + 1)! - …) / 4 ^ j) = poch e (2 * k) * poch (e + 2 * ↑k) (2 * j) * ((e + 2 * (↑k + ↑j)) * … - …) -/ ring
  rw [ed] at this
  --> this : ‖∑ k ∈ range K, ↑(v k * poch e (2 * k)) * (1 / η ^ 2) ^ k * ((η - ↑γ / 2) * (1 - y) ^ (-↑(e + 2 * ↑k)) - (η + ↑γ / 2) * (1 - -y) ^ (-↑(e + 2 * ↑k))) - evC K (dfc e γ v) (1 / η ^ 2)‖ ≤ 2 * (‖1 / η ^ 2‖ / (4 * r ^ 2)) ^ K * ((1 / r + 4) / (1 - r) ^ (2 * K + 4)) * nrm K (4 * r ^ 2) fun k => v k * poch e (2 * k)
  have yr := abs_lt.1 ((Complex.abs_re_le_norm y).trans_lt y1)
  --> yr : -1 < y.re ∧ y.re < 1
  grw [← this]
  --> ⊢ … ≤ ‖η‖ ^ (-e) * ‖∑ k ∈ range K, ↑(v k * poch e (2 * k)) * (1 / η ^ 2) ^ k * ((η - ↑γ / 2) * (1 - y) ^ (-↑(e + 2 * ↑k)) - (η + ↑γ / 2) * (1 - -y) ^ (-↑(e + 2 * ↑k))) - evC K (dfc e γ v) (1 / η ^ 2)‖
  rw [show η - 1 / 2 = η * (1 - y) by rw [hy]; field_simp, show η + 1 / 2 = η * (1 - -y) by rw [hy]; field_simp; /-> ⊢ η * 2 + 1 = η * 2 - -1 -/ ring,
    asym_mul _ _ hη (by simp; linarith), asym_mul _ _ hη (by simp; linarith), ← Complex.norm_cpow_real, ← norm_mul,
    asym, mul_sub (η ^ _), Complex.ofReal_neg]
  --> ⊢ ‖(η - ↑γ / 2) * (η ^ (-↑e) * ∑ k ∈ range K, … * (1 - y) ^ (-↑(e + 2 * ↑k))) - (η + ↑γ / 2) * (η ^ (-↑e) * ∑ k ∈ range K, ↑(v k * poch e (2 * k)) * (1 / η ^ 2) ^ k * (1 - -y) ^ (-↑(e + 2 * ↑k))) - η ^ (-↑e) * evC K (dfc e γ v) (1 / η ^ 2)‖ ≤ ‖η ^ (-↑e) * ∑ k ∈ range K, ↑(v k * poch e (2 * k)) * (1 / η ^ 2) ^ k * … - η ^ (-↑e) * evC K (dfc e γ v) (1 / η ^ 2)‖
  refine le_of_eq (congrArg _ (congrArg (· - _) ?_))
  --> ⊢ (η - ↑γ / 2) * (η ^ (-↑e) * ∑ k ∈ range K, ↑(v k * poch e (2 * k)) * (1 / η ^ 2) ^ k * (1 - y) ^ (-↑(e + 2 * ↑k))) - (η + ↑γ / 2) * (η ^ (-↑e) * ∑ k ∈ range K, ↑(v k * poch e (2 * k)) * (1 / η ^ 2) ^ k * (1 - -y) ^ (-↑(e + 2 * ↑k))) = η ^ (-↑e) * ∑ k ∈ range K, ↑(v k * poch e (2 * k)) * (1 / η ^ 2) ^ k * ((η - ↑γ / 2) * (1 - y) ^ (-↑(e + 2 * ↑k)) - (η + ↑γ / 2) * (1 - -y) ^ (-↑(e + 2 * ↑k)))
  simp only [mul_sum, ← sum_sub_distrib]
  --> ⊢ ∑ x ∈ range K, ((η - ↑γ / 2) * (η ^ (-↑e) * (↑(v x * poch e (2 * x)) * (1 / η ^ 2) ^ x * (1 - y) ^ (-↑(e + 2 * ↑x)))) - (η + ↑γ / 2) * (η ^ (-↑e) * (↑(v x * poch e (2 * x)) * (1 / η ^ 2) ^ x * (1 - -y) ^ (-↑(e + 2 * ↑x))))) = ∑ i ∈ range K, η ^ (-↑e) * (↑(v i * poch e (2 * i)) * (1 / η ^ 2) ^ i * ((η - ↑γ / 2) * (1 - y) ^ (-↑(e + 2 * ↑i)) - (η + ↑γ / 2) * (1 - -y) ^ (-↑(e + 2 * ↑i))))
  exact sum_congr rfl fun k _ => by ring

/-- A series whose differences are close to another one. -/
lemma anti_step {e r w : ℝ} (v : ℕ → ℝ) (he : |e| ≤ 4) (r0 : 0 < r) (r1 : r < 1 / 2) (hw : 1 ≤ w)
    (hx : 1 / w ^ 2 ≤ X) (hX : 2 * X ≤ 4 * r ^ 2) :
    |w * ((w - 1 / 2) ^ (-e) * ev K (fun k => v k * poch e (2 * k)) (1 / (w - 1 / 2) ^ 2)
      - (w + 1 / 2) ^ (-e) * ev K (fun k => v k * poch e (2 * k)) (1 / (w + 1 / 2) ^ 2))
      - w ^ (-e) * ev K (dfc e 0 v) (1 / w ^ 2)|
    ≤ w ^ (-e) * (2 * (X / (4 * r ^ 2)) ^ K * ((1 / r + 4) / (1 - r) ^ (2 * K + 4))
      * nrm K (4 * r ^ 2) fun k => v k * poch e (2 * k)) := by
  have n : ‖1 / (w : ℂ) ^ 2‖ = 1 / w ^ 2 := by simp
  have := asym_defect (K := K) (γ := 0) v he (by simp) r0 r1 (η := w) (by simp; linarith) (by linarith)
  --> this : ‖(↑w - ↑0 / 2) * asym K e (fun k => v k * poch e (2 * k)) (↑w - 1 / 2) - (↑w + ↑0 / 2) * asym K e (fun k => v k * poch e (2 * k)) (↑w + 1 / 2) - asym K e (dfc e 0 v) ↑w‖ ≤ ‖↑w‖ ^ (-e) * (2 * (‖1 / ↑w ^ 2‖ / (4 * r ^ 2)) ^ K * ((1 / r + 4) / (1 - r) ^ (2 * K + 4)) * nrm K (4 * r ^ 2) fun k => v k * poch e (2 * k))
  rw [n, show (w : ℂ) - 1 / 2 = (w - 1 / 2 : ℝ) by simp, show (w : ℂ) + 1 / 2 = (w + 1 / 2 : ℝ) by simp,
    asym_ofReal _ (by linarith), asym_ofReal _ (by linarith), asym_ofReal _ (by linarith),
    Complex.ofReal_zero, zero_div, sub_zero, add_zero, ← mul_sub, ← Complex.ofReal_sub, ← Complex.ofReal_mul,
    ← Complex.ofReal_sub, Complex.norm_real, Complex.norm_of_nonneg (by linarith)] at this
  --> this : ‖w * ((w - 1 / 2) ^ (-e) * ev K (fun k => v k * poch e (2 * k)) (1 / (w - 1 / 2) ^ 2) - (w + 1 / 2) ^ (-e) * ev K (fun k => v k * poch e (2 * k)) (1 / (w + 1 / 2) ^ 2)) - w ^ (-e) * ev K (dfc e 0 v) (1 / w ^ 2)‖ ≤ w ^ (-e) * (2 * (1 / w ^ 2 / (4 * r ^ 2)) ^ K * … * …)
  have h1 := nrm_nonneg (K := K) (a := fun k => v k * poch e (2 * k)) (Y := 4 * r ^ 2) (by positivity)
  --> h1 : 0 ≤ nrm K (4 * r ^ 2) fun k => v k * poch e (2 * k)
  have h2 : 0 < 1 - r := by linarith
  exact this.trans (by gcongr)

/-! ## 6. Stirling's series for a ratio of Gamma functions -/

def Rg (T : ℝ) (ζ : ℂ) : ℂ := Complex.Gamma (ζ + 1 - T) / Complex.Gamma (ζ + T)

lemma Gamma_add_nat {s : ℂ} (hs : Complex.Gamma s ≠ 0) (n : ℕ) :
    Complex.Gamma (s + n) = Complex.Gamma s * ∏ j ∈ range n, (s + j) := by
  induction n with
  --> ⊢ Complex.Gamma (s + ↑0) = Complex.Gamma s * ∏ j ∈ range 0, (s + ↑j)
  | zero => simp
  | succ n ih =>
    --> ih : Complex.Gamma (s + ↑n) = Complex.Gamma s * ∏ j ∈ range n, (s + ↑j)
    --> ⊢ Complex.Gamma (s + ↑(n + 1)) = Complex.Gamma s * ∏ j ∈ range (n + 1), (s + ↑j)
    rw [Nat.cast_succ, ← add_assoc, Complex.Gamma_add_one _ fun h => hs
      ((Complex.Gamma_eq_zero_iff s).2 ⟨n, eq_neg_of_add_eq_zero_left h⟩), ih, prod_range_succ]
    --> ⊢ (s + ↑n) * (Complex.Gamma s * ∏ j ∈ range n, (s + ↑j)) = Complex.Gamma s * ((∏ x ∈ range n, (s + ↑x)) * (s + ↑n))
    ring

lemma prod_lim {s : ℂ} (hs : Complex.Gamma s ≠ 0) :
    Tendsto (fun n : ℕ => (∏ j ∈ range (n + 1), ‖s + j‖) / ((n : ℝ) ^ s.re * n !)) atTop (𝓝 ‖Complex.Gamma s‖⁻¹) := by
  refine ((Complex.GammaSeq_tendsto_Gamma s).norm.inv₀ (by simpa)).congr' ?_
  --> ⊢ (fun x => ‖s.GammaSeq x‖⁻¹) =ᶠ[atTop] fun n => (∏ j ∈ range (n + 1), ‖s + ↑j‖) / (↑n ^ s.re * ↑n !)
  filter_upwards [eventually_gt_atTop 0] with n hn
  --> n : ℕ;  hn : 0 < n  ⊢ ‖s.GammaSeq n‖⁻¹ = (∏ j ∈ range (n + 1), ‖s + ↑j‖) / (↑n ^ s.re * ↑n !)
  simp [Complex.GammaSeq, Complex.norm_natCast_cpow_of_pos hn]

lemma Rg_add_nat {T : ℝ} {ζ : ℂ} (h : Rg T ζ ≠ 0) (n : ℕ) :
    ‖Rg T (ζ + n)‖ = ‖Rg T ζ‖ * ((∏ j ∈ range n, ‖ζ + 1 - T + j‖) / ∏ j ∈ range n, ‖ζ + T + j‖) := by
  obtain ⟨h1, h2⟩ := div_ne_zero_iff.1 h
  --> h1 : Complex.Gamma (ζ + 1 - ↑T) ≠ 0;  h2 : Complex.Gamma (ζ + ↑T) ≠ 0
  rw [Rg, show ζ + n + 1 - T = ζ + 1 - T + n by ring, add_right_comm ζ n, Gamma_add_nat h1, Gamma_add_nat h2]
  --> ⊢ ‖(Complex.Gamma (ζ + 1 - ↑T) * ∏ j ∈ range n, (ζ + 1 - ↑T + ↑j)) / (Complex.Gamma (ζ + ↑T) * ∏ j ∈ range n, (ζ + ↑T + ↑j))‖ = …
  simp only [Rg, norm_div, norm_mul, norm_prod]; /-> ⊢ (‖Complex.Gamma (ζ + 1 - ↑T)‖ * ∏ b ∈ range n, ‖ζ + 1 - ↑T + ↑b‖) / (‖Complex.Gamma (ζ + ↑T)‖ * ∏ b ∈ range n, ‖ζ + ↑T + ↑b‖) = ‖Complex.Gamma (ζ + 1 - ↑T)‖ / ‖Complex.Gamma (ζ + ↑T)‖ * … -/ ring

lemma Gamma_ne {ζ : ℂ} {t : ℝ} (h0 : 0 ≤ ζ.re) (h : -t < ‖ζ‖) : Complex.Gamma (ζ + t) ≠ 0 := by
  refine Complex.Gamma_ne_zero fun m hm => ?_
  --> m : ℕ;  hm : ζ + ↑t = -↑m  ⊢ False
  obtain rfl : ζ = (-m - t : ℝ) := by push_cast; /-> ⊢ ζ = -↑m - ↑t -/ linear_combination hm
  rw [Complex.ofReal_re] at h0
  --> h0 : 0 ≤ -↑m - t
  rw [Complex.norm_of_nonneg h0] at h
  --> h : -t < -↑m - t
  linarith [m.cast_nonneg (α := ℝ)]

lemma log_close {A B t : ℝ} (hA : 0 < A) (ht : t ≤ 1 / 2) (h : |A - B| ≤ t * A) : |log A - log B| ≤ 2 * t := by
  have t0 : 0 ≤ t := nonneg_of_mul_nonneg_left ((abs_nonneg _).trans h) hA
  rw [abs_le] at h ⊢
  --> h : -(t * A) ≤ A - B ∧ A - B ≤ t * A  ⊢ -(2 * t) ≤ log A - log B ∧ log A - log B ≤ 2 * t
  have hB : 0 < B := by nlinarith
  have h1 := log_le_sub_one_of_pos (div_pos hA hB)
  --> h1 : log (A / B) ≤ A / B - 1
  have h2 := log_le_sub_one_of_pos (div_pos hB hA)
  --> h2 : log (B / A) ≤ B / A - 1
  rw [log_div (by positivity) (by positivity)] at h1 h2
  --> h1 : log A - log B ≤ A / B - 1;  h2 : log B - log A ≤ B / A - 1
  have : A / B ≤ 1 + 2 * t := by rw [div_le_iff₀ hB]; /-> ⊢ A ≤ (1 + 2 * t) * B -/ nlinarith [mul_nonneg t0 hA.le]
  have : B / A ≤ 1 + t := by rw [div_le_iff₀ hA]; /-> ⊢ B ≤ (1 + t) * A -/ nlinarith
  constructor <;> linarith

theorem stirling {T W ε : ℝ} {u : ℕ → ℝ} (T1 : 1 ≤ T) (T2 : T ≤ 2) (hW : 4 ≤ W) (e0 : 0 ≤ ε) (e1 : ε ≤ 1 / 32)
    (hS : ∀ ζ : ℂ, W ≤ ‖ζ‖ → ‖evC K u (1 / ζ ^ 2) - 1‖ ≤ (W / ‖ζ‖) ^ 2 / 2)
    (hD : ∀ η : ℂ, 0 < η.re → W ≤ ‖η‖ → ‖(η - (2 * T - 1 : ℝ) / 2) * asym K (2 * T - 1) u (η - 1 / 2)
      - (η + (2 * T - 1 : ℝ) / 2) * asym K (2 * T - 1) u (η + 1 / 2)‖ ≤ ‖η‖ ^ (-(2 * T - 1)) * ((W / ‖η‖) ^ 2 * ε))
    {ζ : ℂ} (z0 : 0 ≤ ζ.re) (z1 : W ≤ ‖ζ‖) :
    ∃ δ, |δ| ≤ 32 * ε ∧ ‖Rg T ζ‖ = ‖asym K (2 * T - 1) u ζ‖ * exp δ := by
  have W0 : 0 < W := by linarith
  set U := asym K (2 * T - 1) u
  --> ⊢ ∃ δ, |δ| ≤ 32 * ε ∧ ‖Rg T ζ‖ = ‖U ζ‖ * rexp δ
  have nU (ζ : ℂ) : ‖U ζ‖ = ‖ζ‖ ^ (-(2 * T - 1)) * ‖evC K u (1 / ζ ^ 2)‖ := by
    simp only [U, asym, norm_mul, ← Complex.ofReal_neg, Complex.norm_cpow_real]
  have lU {ζ : ℂ} (z1 : W ≤ ‖ζ‖) : ‖ζ‖ ^ (-(2 * T - 1)) * (1 / 2) ≤ ‖U ζ‖ := by
    rw [nU]; gcongr
    --> ⊢ 1 / 2 ≤ ‖evC K u (1 / ζ ^ 2)‖
    have : (W / ‖ζ‖) ^ 2 ≤ 1 := pow_le_one₀ (by positivity) ((div_le_one (by linarith)).2 z1)
    linarith [hS ζ z1, norm_le_insert (evC K u (1 / ζ ^ 2)) 1, norm_one (α := ℂ)]
  have pU {ζ : ℂ} (z1 : W ≤ ‖ζ‖) : 0 < ‖U ζ‖ := lt_of_lt_of_le (by have := W0.trans_le z1; positivity) (lU z1)
  have pR {ζ : ℂ} (z0 : 0 ≤ ζ.re) (z1 : W ≤ ‖ζ‖) : Rg T ζ ≠ 0 :=
    div_ne_zero (by simpa [add_sub] using Gamma_ne (t := 1 - T) z0 (by linarith)) (Gamma_ne z0 (by linarith))
  have sq {ζ : ℂ} (z0 : 0 ≤ ζ.re) {t : ℝ} (ht : 0 ≤ t) : ‖ζ‖ ^ 2 + t ^ 2 ≤ ‖ζ + t‖ ^ 2 := by
    simp only [Complex.sq_norm, Complex.normSq_apply]; simp; /-> ⊢ ζ.re * ζ.re + ζ.im * ζ.im + t ^ 2 ≤ (ζ.re + t) * (ζ.re + t) + ζ.im * ζ.im -/ nlinarith
  have mono {ζ : ℂ} (z0 : 0 ≤ ζ.re) {t : ℝ} (ht : 0 ≤ t) : ‖ζ‖ ≤ ‖ζ + t‖ :=
    abs_le_of_sq_le_sq' (by nlinarith [sq z0 ht]) (norm_nonneg _) |>.2
  let L (ζ : ℂ) := log ‖Rg T ζ‖ - log ‖U ζ‖
  have step {ζ : ℂ} (z0 : 0 ≤ ζ.re) (z1 : W ≤ ‖ζ‖) : |L (ζ + 1) - L ζ| ≤ 2 * (4 * ε * W / ‖ζ + 1 / 2‖ ^ 2) := by
    have m1 : ‖ζ‖ ≤ ‖ζ + 1 / 2‖ := by simpa using mono z0 (t := 1 / 2) (by norm_num)
    have m2 : ‖ζ‖ ≤ ‖ζ + 1‖ := by simpa using mono z0 (t := 1) (by norm_num)
    have d := hD (ζ + 1 / 2) (by simp; linarith) (by linarith)
    --> d : ‖(ζ + 1 / 2 - ↑(2 * T - 1) / 2) * U (ζ + 1 / 2 - 1 / 2) - (ζ + 1 / 2 + ↑(2 * T - 1) / 2) * U (ζ + 1 / 2 + 1 / 2)‖ ≤ ‖ζ + 1 / 2‖ ^ (-(2 * T - 1)) * ((W / ‖ζ + 1 / 2‖) ^ 2 * ε)
    rw [show ζ + 1 / 2 - (2 * T - 1 : ℝ) / 2 = ζ + 1 - T by push_cast; ring, add_sub_cancel_right,
      show ζ + 1 / 2 + (2 * T - 1 : ℝ) / 2 = ζ + T by push_cast; ring, show ζ + 1 / 2 + 1 / 2 = ζ + 1 by ring] at d
    --> d : ‖(ζ + 1 - ↑T) * U ζ - (ζ + ↑T) * U (ζ + 1)‖ ≤ ‖ζ + 1 / 2‖ ^ (-(2 * T - 1)) * ((W / ‖ζ + 1 / 2‖) ^ 2 * ε)
    have n1 : ‖ζ + 1 / 2‖ / 2 ≤ ‖ζ + 1 - T‖ := by
      have := norm_add_le (ζ + 1 - T) (T - 1 / 2 : ℝ)
      --> this : ‖ζ + 1 - ↑T + ↑(T - 1 / 2)‖ ≤ ‖ζ + 1 - ↑T‖ + ‖↑(T - 1 / 2)‖
      rw [Complex.norm_of_nonneg (by linarith), show ζ + 1 - T + (T - 1 / 2 : ℝ) = ζ + 1 / 2 by push_cast; ring] at this
      --> this : ‖ζ + 1 / 2‖ ≤ ‖ζ + 1 - ↑T‖ + (T - 1 / 2)
      linarith
    have n2 : 0 < ‖ζ + T‖ := by linarith [mono z0 (t := T) (by linarith)]
    generalize ‖ζ + 1 / 2‖ = h at *
    --> h : ℝ;  m1 : ‖ζ‖ ≤ h
    --> d : ‖(ζ + 1 - ↑T) * U ζ - (ζ + ↑T) * U (ζ + 1)‖ ≤ h ^ (-(2 * T - 1)) * ((W / h) ^ 2 * ε)
    --> n1 : h / 2 ≤ ‖ζ + 1 - ↑T‖  ⊢ |L (ζ + 1) - L ζ| ≤ 2 * (4 * ε * W / h ^ 2)
    have h0 : 0 < h := by linarith
    have n3 : 0 < ‖ζ + 1 - T‖ := by linarith
    have u0 := pU z1; have u1 := pU (z1.trans m2); have r0 := pR z0 z1
    --> u0 : 0 < ‖U ζ‖;  u1 : 0 < ‖U (ζ + 1)‖;  r0 : Rg T ζ ≠ 0
    have lo : h ^ (-(2 * T - 1)) * (1 / 2) ≤ ‖U ζ‖ := le_trans (mul_le_mul_of_nonneg_right
      (rpow_le_rpow_of_nonpos (by linarith) m1 (by linarith)) (by norm_num)) (lU z1)
    have := log_close (A := ‖(ζ + 1 - T) * U ζ‖) (B := ‖(ζ + T) * U (ζ + 1)‖) (t := 4 * ε * W / h ^ 2)
      (by rw [norm_mul]; positivity) (by rw [div_le_iff₀ (by positivity)]; /-> ⊢ 4 * ε * W ≤ 1 / 2 * h ^ 2 -/ nlinarith)
      ((abs_norm_sub_norm_le _ _).trans (d.trans (by
        --> ⊢ h ^ (-(2 * T - 1)) * ((W / h) ^ 2 * ε) ≤ 4 * ε * W / h ^ 2 * ‖(ζ + 1 - ↑T) * U ζ‖
        rw [norm_mul]; grw [← n1, ← lo]
        --> ⊢ h ^ (-(2 * T - 1)) * ((W / h) ^ 2 * ε) ≤ 4 * ε * W / h ^ 2 * (h / 2 * (h ^ (-(2 * T - 1)) * (1 / 2)))
        have : W / h ≤ 1 := (div_le_one h0).2 (by linarith)
        calc _ ≤ h ^ (-(2 * T - 1)) * (W / h * 1 * ε) := by rw [pow_two]; /-> ⊢ h ^ (-(2 * T - 1)) * (W / h * (W / h) * ε) ≤ h ^ (-(2 * T - 1)) * (W / h * 1 * ε) -/ gcongr
          _ = _ := by field_simp; /-> ⊢ 2 ^ 2 * ε = ε * 4 -/ ring)))
    --> this : |log ‖(ζ + 1 - ↑T) * U ζ‖ - log ‖(ζ + ↑T) * U (ζ + 1)‖| ≤ 2 * (4 * ε * W / h ^ 2)
    have r := Rg_add_nat r0 1
    --> r : ‖Rg T (ζ + ↑1)‖ = ‖Rg T ζ‖ * ((∏ j ∈ range 1, ‖ζ + 1 - ↑T + ↑j‖) / ∏ j ∈ range 1, ‖ζ + ↑T + ↑j‖)
    simp only [Nat.cast_one, range_one, prod_singleton, Nat.cast_zero, add_zero] at r
    --> r : ‖Rg T (ζ + 1)‖ = ‖Rg T ζ‖ * (‖ζ + 1 - ↑T‖ / ‖ζ + ↑T‖)
    refine le_trans (le_of_eq ?_) this
    --> ⊢ |L (ζ + 1) - L ζ| = |log ‖(ζ + 1 - ↑T) * U ζ‖ - log ‖(ζ + ↑T) * U (ζ + 1)‖|
    simp only [L, r, norm_mul]
    --> ⊢ |log (‖Rg T ζ‖ * (‖ζ + 1 - ↑T‖ / ‖ζ + ↑T‖)) - log ‖U (ζ + 1)‖ - (log ‖Rg T ζ‖ - log ‖U ζ‖)| = |log (‖ζ + 1 - ↑T‖ * ‖U ζ‖) - log (‖ζ + ↑T‖ * ‖U (ζ + 1)‖)|
    rw [log_mul, log_mul, log_mul, log_div]
    --> ⊢ |log ‖Rg T ζ‖ + (log ‖ζ + 1 - ↑T‖ - log ‖ζ + ↑T‖) - log ‖U (ζ + 1)‖ - (log ‖Rg T ζ‖ - log ‖U ζ‖)| = |log ‖ζ + 1 - ↑T‖ + log ‖U ζ‖ - (log ‖ζ + ↑T‖ + log ‖U (ζ + 1)‖)|
    · congr 1; /-> ⊢ log ‖Rg T ζ‖ + (log ‖ζ + 1 - ↑T‖ - log ‖ζ + ↑T‖) - log ‖U (ζ + 1)‖ - (log ‖Rg T ζ‖ - log ‖U ζ‖) = log ‖ζ + 1 - ↑T‖ + log ‖U ζ‖ - (log ‖ζ + ↑T‖ + log ‖U (ζ + 1)‖) -/ ring
    --> ⊢ ‖ζ + 1 - ↑T‖ ≠ 0
    all_goals positivity
  have total (n : ℕ) : |L (ζ + n) - L ζ| ≤ 16 * ε - 16 * ε * W / (W + n) := by
    induction n with
    --> ⊢ |L (ζ + ↑0) - L ζ| ≤ 16 * ε - 16 * ε * W / (W + ↑0)
    | zero => simp [W0.ne']
    | succ n ih =>
      --> ih : |L (ζ + ↑n) - L ζ| ≤ 16 * ε - 16 * ε * W / (W + ↑n)
      --> ⊢ |L (ζ + ↑(n + 1)) - L ζ| ≤ 16 * ε - 16 * ε * W / (W + ↑(n + 1))
      have s := step (ζ := ζ + n) (by simp; positivity) (z1.trans (by simpa using mono z0 n.cast_nonneg))
      --> s : |L (ζ + ↑n + 1) - L (ζ + ↑n)| ≤ 2 * (4 * ε * W / ‖ζ + ↑n + 1 / 2‖ ^ 2)
      have q := sq z0 (t := n + 1 / 2) (by positivity)
      --> q : ‖ζ‖ ^ 2 + (↑n + 1 / 2) ^ 2 ≤ ‖ζ + ↑(↑n + 1 / 2)‖ ^ 2
      push_cast at q ⊢
      --> q : ‖ζ‖ ^ 2 + (↑n + 1 / 2) ^ 2 ≤ ‖ζ + (↑n + 1 / 2)‖ ^ 2
      --> ⊢ |L (ζ + (↑n + 1)) - L ζ| ≤ 16 * ε - 16 * ε * W / (W + (↑n + 1))
      rw [← add_assoc] at q ⊢
      --> q : ‖ζ‖ ^ 2 + (↑n + 1 / 2) ^ 2 ≤ ‖ζ + ↑n + 1 / 2‖ ^ 2
      --> ⊢ |L (ζ + ↑n + 1) - L ζ| ≤ 16 * ε - 16 * ε * W / (W + (↑n + 1))
      have : (W + n) * (W + (n + 1)) / 2 ≤ ‖ζ + n + 1 / 2‖ ^ 2 := by nlinarith [sq_nonneg (W - n - 1 / 2)]
      grw [abs_sub_le _ (L (ζ + n)), s, ih, ← this]
      --> ⊢ 2 * (4 * ε * W / ((W + ↑n) * (W + (↑n + 1)) / 2)) + (16 * ε - 16 * ε * W / (W + ↑n)) ≤ …
      exact le_of_eq (by field_simp; /-> ⊢ ε * (2 ^ 2 * 4 * W + (W + (↑n + 1)) * 16 * (W + ↑n - W)) = ε * (W + ↑n) * 16 * (W + (↑n + 1) - W) -/ ring)
  have lim : Tendsto (fun n : ℕ => ‖Rg T (ζ + (n + 1 : ℕ))‖ / ‖U (ζ + (n + 1 : ℕ))‖) atTop (𝓝 1) := by
    obtain ⟨g1, g2⟩ := div_ne_zero_iff.1 (pR z0 z1)
    --> g1 : Complex.Gamma (ζ + 1 - ↑T) ≠ 0;  g2 : Complex.Gamma (ζ + ↑T) ≠ 0
    have l1 := ((prod_lim g1).div (prod_lim g2) (by simpa)).const_mul ‖Rg T ζ‖
    --> l1 : Tendsto (fun x => ‖Rg T ζ‖ * ((fun n => (∏ j ∈ range (n + 1), ‖ζ + 1 - ↑T + ↑j‖) / (↑n ^ (ζ + 1 - ↑T).re * ↑n !)) / fun n => (∏ j ∈ range (n + 1), ‖ζ + ↑T + ↑j‖) / (↑n ^ (ζ + ↑T).re * ↑n !)) x) atTop (𝓝 (‖Rg T ζ‖ * (‖Complex.Gamma (ζ + 1 - ↑T)‖⁻¹ / ‖Complex.Gamma (ζ + ↑T)‖⁻¹)))
    have l2 : Tendsto (fun n : ℕ => ‖ζ + (n + 1 : ℕ)‖ / n) atTop (𝓝 1) := by
      have := ((tendsto_const_div_atTop_nhds_zero_nat (ζ + 1)).add_const 1).norm
      --> this : Tendsto (fun x => ‖(ζ + 1) / ↑x + 1‖) atTop (𝓝 ‖0 + 1‖)
      rw [zero_add, norm_one] at this
      --> this : Tendsto (fun x => ‖(ζ + 1) / ↑x + 1‖) atTop (𝓝 1)
      refine this.congr' ?_
      --> ⊢ (fun x => ‖(ζ + 1) / ↑x + 1‖) =ᶠ[atTop] fun n => ‖ζ + ↑(n + 1)‖ / ↑n
      filter_upwards [eventually_gt_atTop 0] with n hn
      --> n : ℕ;  hn : 0 < n  ⊢ ‖(ζ + 1) / ↑n + 1‖ = ‖ζ + ↑(n + 1)‖ / ↑n
      have : (n : ℂ) ≠ 0 := by exact_mod_cast hn.ne'
      rw [← Complex.norm_natCast n, ← norm_div]; congr 1; push_cast; field_simp; /-> ⊢ ζ + 1 + ↑n = ζ + (↑n + 1) -/ ring
    have l3 : Tendsto (fun n : ℕ => evC K u (1 / (ζ + (n + 1 : ℕ)) ^ 2)) atTop (𝓝 1) := by
      rw [tendsto_iff_norm_sub_tendsto_zero]
      --> ⊢ Tendsto (fun e => ‖evC K u (1 / (ζ + ↑(e + 1)) ^ 2) - 1‖) atTop (𝓝 0)
      refine squeeze_zero (fun _ => norm_nonneg _) (fun n => hS _ (z1.trans (mono z0 (n + 1).cast_nonneg))) ?_
      --> ⊢ Tendsto (fun n => (W / ‖ζ + ↑(n + 1)‖) ^ 2 / 2) atTop (𝓝 0)
      have := (((tendsto_const_div_atTop_nhds_zero_nat W).div l2 one_ne_zero).pow 2).div_const 2
      --> this : Tendsto (fun a => ((fun n => W / ↑n) / fun n => ‖ζ + ↑(n + 1)‖ / ↑n) a ^ 2 / 2) atTop (𝓝 ((0 / 1) ^ 2 / 2))
      rw [show ((0 : ℝ) / 1) ^ 2 / 2 = 0 by norm_num] at this
      --> this : Tendsto (fun a => ((fun n => W / ↑n) / fun n => ‖ζ + ↑(n + 1)‖ / ↑n) a ^ 2 / 2) atTop (𝓝 0)
      refine this.congr' ?_
      --> ⊢ (fun a => ((fun n => W / ↑n) / fun n => ‖ζ + ↑(n + 1)‖ / ↑n) a ^ 2 / 2) =ᶠ[atTop] fun n => (W / ‖ζ + ↑(n + 1)‖) ^ 2 / 2
      filter_upwards [eventually_gt_atTop 0] with n hn
      --> n : ℕ;  hn : 0 < n
      --> ⊢ ((fun n => W / ↑n) / fun n => ‖ζ + ↑(n + 1)‖ / ↑n) n ^ 2 / 2 = (W / ‖ζ + ↑(n + 1)‖) ^ 2 / 2
      rw [Pi.div_apply, div_div_div_cancel_right₀ (by positivity)]
    have := (l1.mul (l2.rpow_const (p := 2 * T - 1) (.inl one_ne_zero))).div l3.norm (by simp)
    --> this : Tendsto ((fun x => ‖Rg T ζ‖ * ((fun n => (∏ j ∈ range (n + 1), ‖ζ + 1 - ↑T + ↑j‖) / (↑n ^ (ζ + 1 - ↑T).re * ↑n !)) / fun n => (∏ j ∈ range (n + 1), ‖ζ + ↑T + ↑j‖) / (↑n ^ (ζ + ↑T).re * ↑n !)) x * (‖ζ + ↑(x + 1)‖ / ↑x) ^ (2 * T - 1)) / fun x => ‖evC K u (1 / (ζ + ↑(x + 1)) ^ 2)‖) atTop (𝓝 (‖Rg T ζ‖ * (‖Complex.Gamma (ζ + 1 - ↑T)‖⁻¹ / ‖Complex.Gamma (ζ + ↑T)‖⁻¹) * 1 ^ (2 * T - 1) / ‖1‖))
    rw [show ‖Rg T ζ‖ * (‖Complex.Gamma (ζ + 1 - T)‖⁻¹ / ‖Complex.Gamma (ζ + T)‖⁻¹) * 1 ^ (2 * T - 1) / ‖(1 : ℂ)‖ = 1 by
      rw [Rg, norm_div, one_rpow, norm_one]; field_simp] at this
    --> this : Tendsto … atTop (𝓝 1)
    refine this.congr' ?_
    --> ⊢ ((fun x => ‖Rg T ζ‖ * ((fun n => (∏ j ∈ range (n + 1), ‖ζ + 1 - ↑T + ↑j‖) / (↑n ^ (ζ + 1 - ↑T).re * ↑n !)) / fun n => (∏ j ∈ range (n + 1), ‖ζ + ↑T + ↑j‖) / (↑n ^ (ζ + ↑T).re * ↑n !)) x * (‖ζ + ↑(x + 1)‖ / ↑x) ^ (2 * T - 1)) / fun x => ‖evC K u (1 / (ζ + ↑(x + 1)) ^ 2)‖) =ᶠ[atTop] fun n => …
    filter_upwards [eventually_gt_atTop 0] with n hn
    --> n : ℕ;  hn : 0 < n
    --> ⊢ ((fun x => ‖Rg T ζ‖ * ((fun n => (∏ j ∈ range (n + 1), ‖ζ + 1 - ↑T + ↑j‖) / (↑n ^ (ζ + 1 - ↑T).re * ↑n !)) / fun n => (∏ j ∈ range (n + 1), ‖ζ + ↑T + ↑j‖) / (↑n ^ (ζ + ↑T).re * ↑n !)) x * (‖ζ + ↑(x + 1)‖ / ↑x) ^ (2 * T - 1)) / fun x => ‖evC K u (1 / (ζ + ↑(x + 1)) ^ 2)‖) n = ‖Rg T (ζ + ↑(n + 1))‖ / ‖U (ζ + ↑(n + 1))‖
    have hn : (0 : ℝ) < n := by positivity
    simp only [Pi.div_apply]
    --> ⊢ ‖Rg T ζ‖ * (… / (… / (↑n ^ (ζ + ↑T).re * ↑n !))) * (‖ζ + ↑(n + 1)‖ / ↑n) ^ (2 * T - 1) / ‖evC K u (1 / (ζ + ↑(n + 1)) ^ 2)‖ = …
    rw [Rg_add_nat (pR z0 z1), nU, rpow_neg (norm_nonneg _), div_rpow (norm_nonneg _) hn.le,
      show (ζ + T).re = (ζ + 1 - T).re + (2 * T - 1) by simp; ring, rpow_add hn]
    --> ⊢ ‖Rg T ζ‖ * (… / (… / (↑n ^ (ζ + 1 - ↑T).re * ↑n ^ (2 * T - 1) * ↑n !))) * (‖ζ + ↑(n + 1)‖ ^ (2 * T - 1) / ↑n ^ (2 * T - 1)) / ‖evC K u (1 / (ζ + ↑(n + 1)) ^ 2)‖ = ‖Rg T ζ‖ * ((∏ j ∈ range (n + 1), ‖ζ + 1 - ↑T + ↑j‖) / ∏ j ∈ range (n + 1), ‖ζ + ↑T + ↑j‖) / ((‖ζ + ↑(n + 1)‖ ^ (2 * T - 1))⁻¹ * ‖evC K u (1 / (ζ + ↑(n + 1)) ^ 2)‖)
    generalize ∏ j ∈ range (n + 1), ‖ζ + 1 - T + j‖ = p1
    --> p1 : ℝ
    --> ⊢ ‖Rg T ζ‖ * (p1 / (↑n ^ (ζ + 1 - ↑T).re * ↑n !) / …) * … / ‖evC K u (1 / (ζ + ↑(n + 1)) ^ 2)‖ = ‖Rg T ζ‖ * (p1 / ∏ j ∈ range (n + 1), ‖ζ + ↑T + ↑j‖) / …
    generalize ∏ j ∈ range (n + 1), ‖ζ + T + j‖ = p2
    --> p2 : ℝ
    --> ⊢ ‖Rg T ζ‖ * (p1 / (↑n ^ (ζ + 1 - ↑T).re * ↑n !) / (p2 / …)) * … / ‖evC K u (1 / (ζ + ↑(n + 1)) ^ 2)‖ = ‖Rg T ζ‖ * (p1 / p2) / …
    generalize evC K u _ = p3
    --> p3 : ℂ  ⊢ … / ‖p3‖ = ‖Rg T ζ‖ * (p1 / p2) / ((‖ζ + ↑(n + 1)‖ ^ (2 * T - 1))⁻¹ * ‖p3‖)
    field_simp
  refine ⟨L ζ, ?_, ?_⟩
  --> ⊢ |L ζ| ≤ 32 * ε
  · have := le_of_tendsto' (b := 32 * ε) ((lim.log one_ne_zero).sub_const (L ζ)).abs fun n => by
      --> n : ℕ  ⊢ |log (‖Rg T (ζ + ↑(n + 1))‖ / ‖U (ζ + ↑(n + 1))‖) - L ζ| ≤ 32 * ε
      have z2 : W ≤ ‖ζ + (n + 1 : ℕ)‖ := z1.trans (mono z0 (n + 1).cast_nonneg)
      rw [log_div (norm_ne_zero_iff.2 (pR (by simp; positivity) z2)) (pU z2).ne']
      --> ⊢ |log ‖Rg T (ζ + ↑(n + 1))‖ - log ‖U (ζ + ↑(n + 1))‖ - L ζ| ≤ 32 * ε
      have : 0 ≤ 16 * ε * W / (W + (n + 1 : ℕ)) := by positivity
      exact (total (n + 1)).trans (by linarith)
    --> this : |log 1 - L ζ| ≤ 32 * ε
    simpa using this
  --> ⊢ ‖Rg T ζ‖ = ‖U ζ‖ * rexp (L ζ)
  · have := pU z1
    --> this : 0 < ‖U ζ‖
    simp only [L]; rw [exp_sub, exp_log this, exp_log (norm_pos_iff.2 (pR z0 z1))]; /-> ⊢ ‖Rg T ζ‖ = ‖U ζ‖ * (‖Rg T ζ‖ / ‖U ζ‖) -/ field_simp

end Cross
end

noncomputable section
namespace Cross
open Real Filter Topology Finset
open scoped Nat

/-! ## 7. The coupling sums the trial sequences in closed form (a case of Dougall's formula) -/

def rr (T : ℝ) (n : ℕ) : ℝ := ∏ j ∈ range n, (hf j + 1 - T) / (hf j + T)
def ph (T L : ℝ) (n : ℕ) : ℝ := ∏ j ∈ range n, (L + T + hf j) / (L + j + 2) * ((L - j) / (L - 1 + T - hf j))
def Rr (T : ℝ) (n : ℕ) : ℝ := Gamma (hf n + 1 - T) / Gamma (hf n + T)

structure Expo (T : ℝ) : Prop where
  lo : 4 / 3 ≤ T
  hi : T ≤ 2
  ne : ∀ k : ℤ, T + k + 1 / 2 ≠ 0

variable {T : ℝ}

lemma rr_succ (n : ℕ) : rr T (n + 1) = rr T n * ((hf n + 1 - T) / (hf n + T)) := prod_range_succ _ _
lemma ph_succ (L : ℝ) (n : ℕ) : ph T L (n + 1) =
    ph T L n * ((L + T + hf n) / (L + n + 2) * ((L - n) / (L - 1 + T - hf n))) := prod_range_succ _ _
lemma ph_zero {L n : ℕ} (h : L < n) : ph T L n = 0 := prod_eq_zero (mem_range.2 h) (by simp)
lemma Expo.pos (h : Expo T) : 0 < T := by linarith [h.lo]
lemma Expo.ne' (h : Expo T) (k : ℤ) {x : ℝ} (hx : x = T + k + 1 / 2) : x ≠ 0 := hx ▸ h.ne k

lemma Expo.Rr_eq (h : Expo T) (n : ℕ) : Rr T n = Rr T 0 * rr T n := by
  induction n with
  --> ⊢ Rr T 0 = Rr T 0 * rr T 0
  | zero => simp [rr]
  | succ n ih =>
    --> ih : Rr T n = Rr T 0 * rr T n  ⊢ Rr T (n + 1) = Rr T 0 * rr T (n + 1)
    rw [rr_succ, ← mul_assoc, ← ih, Rr, Rr, hf_succ, show hf n + 1 + 1 - T = hf n + 1 - T + 1 by ring,
      add_right_comm _ 1 T, Gamma_add_one, Gamma_add_one (add_pos (hf_pos n) h.pos).ne', mul_div_mul_comm, mul_comm]
    --> ⊢ hf n + 1 - T ≠ 0
    exact neg_ne_zero.1 (h.ne' (-n - 2) (by unfold hf; push_cast; /-> ⊢ -(↑n + 1 / 2 + 1 - T) = T + (-↑n - 2) + 1 / 2 -/ ring))

lemma Expo.ph_step (h : Expo T) (L n : ℕ) :
    ph T L n * ((L + T - hf n) * (L + T + hf n)) * ((L + 1) * (L + 2)) =
      ph T (L + 1) n * ((L + 1 - n) * (L + n + 2)) * ((L + T) ^ 2 - 1 / 4) := by
  induction n with
  --> ⊢ ph T (↑L) 0 * ((↑L + T - hf 0) * (↑L + T + hf 0)) * ((↑L + 1) * (↑L + 2)) = ph T (↑L + 1) 0 * ((↑L + 1 - ↑0) * (↑L + ↑0 + 2)) * ((↑L + T) ^ 2 - 1 / 4)
  | zero => simp [ph, hf]; /-> ⊢ (↑L + T - 2⁻¹) * (↑L + T + 2⁻¹) * ((↑L + 1) * (↑L + 2)) = (↑L + 1) * (↑L + 2) * ((↑L + T) ^ 2 - 4⁻¹) -/ ring
  | succ n ih =>
    --> ih : ph T (↑L) n * ((↑L + T - hf n) * (↑L + T + hf n)) * ((↑L + 1) * (↑L + 2)) = ph T (↑L + 1) n * ((↑L + 1 - ↑n) * (↑L + ↑n + 2)) * ((↑L + T) ^ 2 - 1 / 4)
    --> ⊢ ph T (↑L) (n + 1) * ((↑L + T - hf (n + 1)) * (↑L + T + hf (n + 1))) * ((↑L + 1) * (↑L + 2)) = ph T (↑L + 1) (n + 1) * ((↑L + 1 - ↑(n + 1)) * (↑L + ↑(n + 1) + 2)) * ((↑L + T) ^ 2 - 1 / 4)
    have n1 : L - 1 + T - hf n ≠ 0 := h.ne' (L - n - 2) (by unfold hf; push_cast; /-> ⊢ ↑L - 1 + T - (↑n + 1 / 2) = T + (↑L - ↑n - 2) + 1 / 2 -/ ring)
    have n2 : L + T - hf n ≠ 0 := h.ne' (L - n - 1) (by unfold hf; push_cast; /-> ⊢ ↑L + T - (↑n + 1 / 2) = T + (↑L - ↑n - 1) + 1 / 2 -/ ring)
    rw [ph_succ, ph_succ, hf_succ, add_sub_cancel_right]
    --> ⊢ ph T (↑L) n * ((↑L + T + hf n) / (↑L + ↑n + 2) * ((↑L - ↑n) / (↑L - 1 + T - hf n))) * ((↑L + T - (hf n + 1)) * (↑L + T + (hf n + 1))) * ((↑L + 1) * (↑L + 2)) = ph T (↑L + 1) n * ((↑L + 1 + T + hf n) / (↑L + 1 + ↑n + 2) * ((↑L + 1 - ↑n) / (↑L + T - hf n))) * … * ((↑L + T) ^ 2 - 1 / 4)
    push_cast
    --> ⊢ … = … * ((↑L + 1 - (↑n + 1)) * (↑L + (↑n + 1) + 2)) * ((↑L + T) ^ 2 - 1 / 4)
    convert congrArg (· * ((L - n) * (L + 1 + T + hf n) / ((L + n + 2) * (L + T - hf n)))) ih using 1 <;>
    · field_simp; ring

lemma Expo.telescope (h : Expo T) (L N : ℕ) :
    (∑ n ∈ range N, hf n * rr T n * ph T (L + 1) n / ((L + T - hf n) * (L + T + hf n)))
      * (2 * (3 / 2 - T) * (L + T + 1 / 2) * (L + 1))
      = rr T N * ph T (L + 1) N * N * (N + T - 1 / 2) * (N + L + 2) / (L + T + hf N) := by
  induction N with
  --> ⊢ (∑ n ∈ range 0, …) * … = rr T 0 * ph T (↑L + 1) 0 * ↑0 * (↑0 + T - 1 / 2) * (↑0 + ↑L + 2) / (↑L + T + hf 0)
  | zero => simp
  | succ n ih =>
    --> n : ℕ
    --> ih : (∑ n ∈ range n, hf n * rr T n * ph T (↑L + 1) n / ((↑L + T - hf n) * (↑L + T + hf n))) * (2 * (3 / 2 - T) * (↑L + T + 1 / 2) * (↑L + 1)) = rr T n * ph T (↑L + 1) n * ↑n * (↑n + T - 1 / 2) * (↑n + ↑L + 2) / (↑L + T + hf n)
    --> ⊢ (∑ n ∈ range (n + 1), …) * … = rr T (n + 1) * ph T (↑L + 1) (n + 1) * ↑(n + 1) * (↑(n + 1) + T - 1 / 2) * (↑(n + 1) + ↑L + 2) / (↑L + T + hf (n + 1))
    have n2 : L + T - hf n ≠ 0 := h.ne' (L - n - 1) (by unfold hf; push_cast; ring)
    have := h.pos; have := hf_pos n
    --> this✝ : 0 < T;  this : 0 < hf n
    rw [sum_range_succ, add_mul, ih, ph_succ, rr_succ, hf_succ, add_sub_cancel_right]
    --> ⊢ rr T n * ph T (↑L + 1) n * ↑n * (↑n + T - 1 / 2) * (↑n + ↑L + 2) / (↑L + T + hf n) + … * … = rr T n * ((hf n + 1 - T) / (hf n + T)) * (ph T (↑L + 1) n * ((↑L + 1 + T + hf n) / (↑L + 1 + ↑n + 2) * ((↑L + 1 - ↑n) / (↑L + T - hf n)))) * ↑(n + 1) * (↑(n + 1) + T - 1 / 2) * (↑(n + 1) + ↑L + 2) / (↑L + T + (hf n + 1))
    push_cast; field_simp; unfold hf; /-> ⊢ rr T n * ph T (↑L + 1) n * (↑n * ((↑n + T) * 2 - 1) * (↑n + ↑L + 2) * (↑L + T - (↑n + 1 / 2)) + (↑L + 1) * (↑n + 1 / 2) * (3 - T * 2) * (2 * (↑L + T) + 1)) * (↑n + 1 / 2 + T) * (↑L + 1 + ↑n + 2) * (↑L + T + (↑n + 1 / 2 + 1)) = rr T n * ph T (↑L + 1) n * (↑L + T + (↑n + 1 / 2)) * (↑n + 1 / 2 + 1 - T) * (↑L + 1 + T + (↑n + 1 / 2)) * (↑L + 1 - ↑n) * (↑n + 1) * (2 * (↑n + 1 + T) - 1) * (↑n + 1 + ↑L + 2) -/ ring

def dprod (T x : ℝ) (L : ℕ) : ℝ := 1 / 2 / (1 / 4 - x) *
  ∏ i ∈ range L, ((i + T) ^ 2 - x) * ((i + 1) * (i + 2)) / ((hf (i + 1) ^ 2 - x) * ((i + T) ^ 2 - 1 / 4))

lemma Expo.finite (h : Expo T) {x : ℝ} (hx : ∀ n, hf n ^ 2 - x ≠ 0) (L : ℕ) :
    ∑ n ∈ range (L + 1), hf n * rr T n / (hf n ^ 2 - x) * ph T L n = dprod T x L := by
  induction L with
  --> ⊢ ∑ n ∈ range (0 + 1), hf n * rr T n / (hf n ^ 2 - x) * ph T (↑0) n = dprod T x 0
  | zero => norm_num [dprod, rr, ph, hf]
  | succ L ih =>
    --> ih : ∑ n ∈ range (L + 1), hf n * rr T n / (hf n ^ 2 - x) * ph T (↑L) n = dprod T x L
    --> ⊢ ∑ n ∈ range (L + 1 + 1), hf n * rr T n / (hf n ^ 2 - x) * ph T (↑(L + 1)) n = dprod T x (L + 1)
    have T0 := h.pos
    --> T0 : 0 < T
    have t := h.telescope L (L + 2)
    --> t : (∑ n ∈ range (L + 2), hf n * rr T n * ph T (↑L + 1) n / ((↑L + T - hf n) * (↑L + T + hf n))) * (2 * (3 / 2 - T) * (↑L + T + 1 / 2) * (↑L + 1)) = rr T (L + 2) * ph T (↑L + 1) (L + 2) * ↑(L + 2) * (↑(L + 2) + T - 1 / 2) * (↑(L + 2) + ↑L + 2) / (↑L + T + hf (L + 2))
    have z := ph_zero (T := T) (L := L + 1) (n := L + 2) (by omega)
    --> z : ph T (↑(L + 1)) (L + 2) = 0
    have n0 : 3 / 2 - T ≠ 0 := neg_ne_zero.1 (h.ne' (-2) (by push_cast; /-> ⊢ -(3 / 2 - T) = T + -2 + 1 / 2 -/ ring))
    rw [Nat.cast_succ] at z
    --> z : ph T (↑L + 1) (L + 2) = 0
    simp only [z, mul_zero, zero_mul, zero_div] at t
    --> t : (∑ n ∈ range (L + 2), hf n * rr T n * ph T (↑L + 1) n / ((↑L + T - hf n) * (↑L + T + hf n))) * (2 * (3 / 2 - T) * (↑L + T + 1 / 2) * (↑L + 1)) = 0
    replace t := (mul_eq_zero.1 t).resolve_right (by positivity)
    --> t : ∑ n ∈ range (L + 2), hf n * rr T n * ph T (↑L + 1) n / ((↑L + T - hf n) * (↑L + T + hf n)) = 0
    have n1 : (L + T) ^ 2 - 1 / 4 ≠ 0 := by nlinarith [h.lo, L.cast_nonneg (α := ℝ)]
    have ih' : ∑ n ∈ range (L + 2), hf n * rr T n / (hf n ^ 2 - x) * ph T L n = dprod T x L := by
      rw [sum_range_succ, ih, ph_zero (by omega)]; /-> ⊢ dprod T x L + hf (L + 1) * rr T (L + 1) / (hf (L + 1) ^ 2 - x) * 0 = dprod T x L -/ simp
    rw [dprod, prod_range_succ, ← mul_assoc, ← dprod, ← ih', ← sub_eq_zero,
      ← zero_mul (((L + T) ^ 2 - hf (L + 1) ^ 2) / (hf (L + 1) ^ 2 - x)), ← t, sum_mul, sum_mul, ← sum_sub_distrib]
    --> ⊢ ∑ x_1 ∈ range (L + 1 + 1), (hf x_1 * rr T x_1 / (hf x_1 ^ 2 - x) * ph T (↑(L + 1)) x_1 - hf x_1 * rr T x_1 / (hf x_1 ^ 2 - x) * ph T (↑L) x_1 * (((↑L + T) ^ 2 - x) * ((↑L + 1) * (↑L + 2)) / ((hf (L + 1) ^ 2 - x) * ((↑L + T) ^ 2 - 1 / 4)))) = ∑ i ∈ range (L + 2), hf i * rr T i * ph T (↑L + 1) i / ((↑L + T - hf i) * (↑L + T + hf i)) * (((↑L + T) ^ 2 - hf (L + 1) ^ 2) / (hf (L + 1) ^ 2 - x))
    refine sum_congr rfl fun n _ => ?_
    --> n : ℕ;  x✝ : n ∈ range (L + 2)
    --> ⊢ hf n * rr T n / (hf n ^ 2 - x) * ph T (↑(L + 1)) n - hf n * rr T n / (hf n ^ 2 - x) * ph T (↑L) n * … = hf n * rr T n * ph T (↑L + 1) n / ((↑L + T - hf n) * (↑L + T + hf n)) * …
    have n2 : L + T - hf n ≠ 0 := h.ne' (L - n - 1) (by unfold hf; push_cast; ring)
    have := hf_pos n; have := hx n; have := hx (L + 1)
    --> this✝¹ : 0 < hf n;  this✝ : hf n ^ 2 - x ≠ 0;  this : hf (L + 1) ^ 2 - x ≠ 0
    have s := h.ph_step L n
    --> s : ph T (↑L) n * ((↑L + T - hf n) * (↑L + T + hf n)) * ((↑L + 1) * (↑L + 2)) = ph T (↑L + 1) n * ((↑L + 1 - ↑n) * (↑L + ↑n + 2)) * ((↑L + T) ^ 2 - 1 / 4)
    rw [mul_assoc, ← eq_div_iff (by positivity)] at s
    --> s : ph T (↑L) n = … / ((↑L + T - hf n) * (↑L + T + hf n) * ((↑L + 1) * (↑L + 2)))
    rw [s, Nat.cast_succ]
    --> ⊢ hf n * rr T n / (hf n ^ 2 - x) * ph T (↑L + 1) n - hf n * rr T n / (hf n ^ 2 - x) * (ph T (↑L + 1) n * ((↑L + 1 - ↑n) * (↑L + ↑n + 2)) * ((↑L + T) ^ 2 - 1 / 4) / ((↑L + T - hf n) * (↑L + T + hf n) * ((↑L + 1) * (↑L + 2)))) * … = …
    generalize (L + T) ^ 2 - 1 / 4 = c at n1
    --> c : ℝ;  n1 : c ≠ 0
    --> ⊢ … - hf n * rr T n / (hf n ^ 2 - x) * (… * c / …) * (… / ((hf (L + 1) ^ 2 - x) * c)) = …
    field_simp; unfold hf; push_cast; /-> ⊢ rr T n * ph T (↑L + 1) n * ((↑L + T - (↑n + 1 / 2)) * (↑L + T + (↑n + 1 / 2)) * ((↑L + 1 + 1 / 2) ^ 2 - x) - (↑L + 1 - ↑n) * (↑L + ↑n + 2) * ((↑L + T) ^ 2 - x)) = rr T n * ((↑n + 1 / 2) ^ 2 - x) * ph T (↑L + 1) n * ((↑L + T) ^ 2 - (↑L + 1 + 1 / 2) ^ 2) -/ ring

lemma Expo.rr_le (h : Expo T) (n : ℕ) : |hf n * rr T n| ≤ 1 := by
  induction n with
  --> ⊢ |hf 0 * rr T 0| ≤ 1
  | zero => norm_num [hf, rr, abs_le]
  | succ n ih =>
    --> ih : |hf n * rr T n| ≤ 1  ⊢ |hf (n + 1) * rr T (n + 1)| ≤ 1
    have := h.lo; have := h.hi; have p := hf_pos n
    --> this✝ : 4 / 3 ≤ T;  this : T ≤ 2;  p : 0 < hf n
    have : 1 / 2 ≤ hf n := by simp [hf]
    have h1 : |hf n + 1 - T| ≤ |hf n| := abs_le_abs (by linarith) (by linarith)
    have h2 : |(hf n + 1) / (hf n + T)| ≤ 1 := by rw [abs_of_pos (by positivity), div_le_one] <;> linarith
    rw [rr_succ, hf_succ, show (hf n + 1) * (rr T n * ((hf n + 1 - T) / (hf n + T))) =
      (hf n + 1 - T) * rr T n * ((hf n + 1) / (hf n + T)) by ring, abs_mul, abs_mul]
    --> ⊢ |hf n + 1 - T| * |rr T n| * |(hf n + 1) / (hf n + T)| ≤ 1
    grw [h1, h2, ← abs_mul, ih]; /-> ⊢ 1 * 1 ≤ 1 -/ simp

lemma Expo.ph_le (h : Expo T) (L n : ℕ) : |ph T L n| ≤ √(n + 1) := by
  rcases lt_or_ge L n with hn | hn
  --> hn : L < n
  · simp [ph_zero hn]
  --> hn : n ≤ L
  have key : ph T L n ^ 2 * (L + 1 - n) ≤ L + 1 := by
    induction n with
    --> hn : 0 ≤ L  ⊢ ph T (↑L) 0 ^ 2 * (↑L + 1 - ↑0) ≤ ↑L + 1
    | zero => simp [ph]
    | succ n ih =>
      --> ih : n ≤ L → ph T (↑L) n ^ 2 * (↑L + 1 - ↑n) ≤ ↑L + 1;  hn : n + 1 ≤ L
      --> ⊢ ph T (↑L) (n + 1) ^ 2 * (↑L + 1 - ↑(n + 1)) ≤ ↑L + 1
      refine le_trans ?_ (ih (by omega))
      --> ⊢ ph T (↑L) (n + 1) ^ 2 * (↑L + 1 - ↑(n + 1)) ≤ ph T (↑L) n ^ 2 * (↑L + 1 - ↑n)
      have hn : (n : ℝ) + 1 ≤ L := by exact_mod_cast hn
      have := h.lo; have := h.hi; have p := hf_pos n
      --> this✝ : 4 / 3 ≤ T;  this : T ≤ 2;  p : 0 < hf n
      have d : 0 < L - 1 + T - hf n := by rw [hf]; /-> ⊢ 0 < ↑L - 1 + T - (↑n + 1 / 2) -/ linarith
      have d' : (0 : ℝ) < L - n - 1 / 6 := by linarith
      have h1 : (L + T + hf n) / ((L + n + 2) * (L - 1 + T - hf n)) ≤ 1 / (L - n - 1 / 6) := by
        rw [div_le_div_iff₀ (by positivity) d', hf]; /-> ⊢ (↑L + T + (↑n + 1 / 2)) * (↑L - ↑n - 1 / 6) ≤ 1 * ((↑L + ↑n + 2) * (↑L - 1 + T - (↑n + 1 / 2))) -/ nlinarith [n.cast_nonneg (α := ℝ)]
      have h2 : ((L - n : ℝ) / (L - n - 1 / 6)) ^ 2 * (L - n) ≤ L + 1 - n := by
        rw [div_pow, div_mul_eq_mul_div, div_le_iff₀ (by positivity)]; /-> ⊢ (↑L - ↑n) ^ 2 * (↑L - ↑n) ≤ (↑L + 1 - ↑n) * (↑L - ↑n - 1 / 6) ^ 2 -/ nlinarith
      have : (0 : ℝ) ≤ L - n := by linarith
      calc _ = ph T L n ^ 2 * ((L + T + hf n) / ((L + n + 2) * (L - 1 + T - hf n))) ^ 2 * (L - n) ^ 3 := by
            rw [ph_succ, ← div_div]; push_cast; /-> ⊢ (ph T (↑L) n * ((↑L + T + hf n) / (↑L + ↑n + 2) * ((↑L - ↑n) / (↑L - 1 + T - hf n)))) ^ 2 * (↑L + 1 - (↑n + 1)) = ph T (↑L) n ^ 2 * ((↑L + T + hf n) / (↑L + ↑n + 2) / (↑L - 1 + T - hf n)) ^ 2 * (↑L - ↑n) ^ 3 -/ ring
        _ ≤ ph T L n ^ 2 * (1 / (L - n - 1 / 6)) ^ 2 * (L - n) ^ 3 := by gcongr
        _ ≤ _ := by grw [← h2]; /-> ⊢ … ≤ ph T (↑L) n ^ 2 * (((↑L - ↑n) / (↑L - ↑n - 1 / 6)) ^ 2 * (↑L - ↑n)) -/ exact le_of_eq (by ring)
  have hn : (n : ℝ) ≤ L := by exact_mod_cast hn
  refine abs_le_sqrt (le_of_mul_le_mul_right (key.trans ?_) (by linarith))
  --> ⊢ ↑L + 1 ≤ (↑n + 1) * (↑L + 1 - ↑n)
  nlinarith [n.cast_nonneg (α := ℝ)]

lemma tendsto_ratio (c d : ℝ) : Tendsto (fun L : ℕ => (L + c) / (L + d)) atTop (𝓝 1) := by
  simpa [add_comm] using tendsto_add_mul_div_add_mul_atTop_nhds c d 1 (one_ne_zero (α := ℝ))

lemma Expo.limit (h : Expo T) {x v : ℝ} (hx : ∀ n, hf n ^ 2 - x ≠ 0) (hv : Tendsto (dprod T x) atTop (𝓝 v)) :
    HasSum (fun n => hf n * Rr T n / (hf n ^ 2 - x)) (Rr T 0 * v) := by
  have sm : Summable fun n : ℕ => |hf n * rr T n / (hf n ^ 2 - x)| * √(n + 1) := by
    refine ((summable_nat_rpow.2 (by norm_num : (1 / 2 - 2 : ℝ) < -1)).mul_left √2).of_norm_bounded_eventually_nat ?_
    --> ⊢ ∀ᶠ (i : ℕ) in atTop, ‖|hf i * rr T i / (hf i ^ 2 - x)| * √(↑i + 1)‖ ≤ √2 * ↑i ^ (1 / 2 - 2)
    filter_upwards [tendsto_natCast_atTop_atTop.eventually_ge_atTop x,
      (tendsto_natCast_atTop_atTop (R := ℝ)).eventually_ge_atTop 1] with n h1 h2
    --> n : ℕ;  h1 : x ≤ ↑n;  h2 : 1 ≤ ↑n
    --> ⊢ ‖|hf n * rr T n / (hf n ^ 2 - x)| * √(↑n + 1)‖ ≤ √2 * ↑n ^ (1 / 2 - 2)
    have : (n : ℝ) ^ 2 ≤ |hf n ^ 2 - x| := le_trans (by unfold hf; nlinarith) (le_abs_self _)
    rw [norm_of_nonneg (by positivity), abs_div, rpow_sub (by positivity), ← sqrt_eq_rpow, rpow_two]
    --> ⊢ |hf n * rr T n| / |hf n ^ 2 - x| * √(↑n + 1) ≤ √2 * (√↑n / ↑n ^ 2)
    calc _ ≤ 1 / (n : ℝ) ^ 2 * √(2 * n) := by gcongr; /-> ⊢ |hf n * rr T n| ≤ 1 -/ exacts [h.rr_le n, by linarith]
      _ = _ := by rw [sqrt_mul (by norm_num)]; /-> ⊢ 1 / ↑n ^ 2 * (√2 * √↑n) = √2 * (√↑n / ↑n ^ 2) -/ ring
  have l := tendsto_tsum_of_dominated_convergence (𝓕 := atTop) sm
    (f := fun (L : ℕ) n => hf n * rr T n / (hf n ^ 2 - x) * ph T L n) (g := fun n => hf n * rr T n / (hf n ^ 2 - x))
    (fun n => by
      --> n : ℕ
      --> ⊢ Tendsto (fun x_1 => hf n * rr T n / (hf n ^ 2 - x) * ph T (↑x_1) n) atTop (𝓝 (hf n * rr T n / (hf n ^ 2 - x)))
      have := (tendsto_finsetProd (range n) fun j _ =>
        (tendsto_ratio (T + hf j) (j + 2)).mul (tendsto_ratio (-j) (-1 + T - hf j))).const_mul
          (hf n * rr T n / (hf n ^ 2 - x))
      --> this : Tendsto (fun x_1 => hf n * rr T n / (hf n ^ 2 - x) * ∏ c ∈ range n, (↑x_1 + (T + hf c)) / (↑x_1 + (↑c + 2)) * ((↑x_1 + -↑c) / (↑x_1 + (-1 + T - hf c)))) atTop (𝓝 (hf n * rr T n / (hf n ^ 2 - x) * ∏ c ∈ range n, 1 * 1))
      simpa only [ph, mul_one, prod_const_one, sub_eq_add_neg, add_assoc] using this)
    (.of_forall fun L n => by rw [norm_eq_abs, abs_mul]; gcongr; /-> L n : ℕ  ⊢ |ph T (↑L) n| ≤ √(↑n + 1) -/ exact h.ph_le L n)
  --> l : Tendsto (fun x_1 => ∑' (k : ℕ), hf k * rr T k / (hf k ^ 2 - x) * ph T (↑x_1) k) atTop (𝓝 (∑' (k : ℕ), hf k * rr T k / (hf k ^ 2 - x)))
  have e (L : ℕ) : ∑' n, hf n * rr T n / (hf n ^ 2 - x) * ph T L n = dprod T x L := by
    rw [← h.finite hx]; /-> ⊢ … = ∑ n ∈ range (L + 1), hf n * rr T n / (hf n ^ 2 - x) * ph T (↑L) n -/ exact tsum_eq_sum fun n hn => by rw [ph_zero (by grind), mul_zero]
  simp only [e] at l
  --> l : Tendsto (fun x_1 => dprod T x x_1) atTop (𝓝 (∑' (k : ℕ), hf k * rr T k / (hf k ^ 2 - x)))
  rw [tendsto_nhds_unique hv l]
  --> ⊢ HasSum (fun n => hf n * Rr T n / (hf n ^ 2 - x)) (Rr T 0 * ∑' (k : ℕ), hf k * rr T k / (hf k ^ 2 - x))
  have s : Summable fun n => hf n * rr T n / (hf n ^ 2 - x) :=
    sm.of_norm_bounded fun n => le_mul_of_one_le_right (abs_nonneg _) (by simp)
  exact (s.hasSum.mul_left _).congr_fun fun n => by rw [h.Rr_eq]; /-> n : ℕ  ⊢ hf n * (Rr T 0 * rr T n) / (hf n ^ 2 - x) = Rr T 0 * (hf n * rr T n / (hf n ^ 2 - x)) -/ ring

lemma Expo.off_pole (h : Expo T) (i n : ℕ) : hf n ^ 2 - (i + T) ^ 2 ≠ 0 := by
  have := h.pos; have := hf_pos n
  --> this✝ : 0 < T;  this : 0 < hf n
  rw [sq_sub_sq]
  --> ⊢ (hf n + (↑i + T)) * (hf n - (↑i + T)) ≠ 0
  exact mul_ne_zero (by positivity) (neg_ne_zero.1 (h.ne' (i - n - 1) (by unfold hf; push_cast; /-> ⊢ -(↑n + 1 / 2 - (↑i + T)) = T + (↑i - ↑n - 1) + 1 / 2 -/ ring)))

lemma Expo.sum_zero (h : Expo T) (i : ℕ) : HasSum (fun n => hf n * Rr T n / (hf n ^ 2 - (i + T) ^ 2)) 0 := by
  simpa using h.limit (v := 0) (h.off_pole i) (tendsto_const_nhds.congr' (by
    --> ⊢ (fun x => 0) =ᶠ[atTop] dprod T ((↑i + T) ^ 2)
    filter_upwards [eventually_gt_atTop i] with L hL
    --> L : ℕ;  hL : i < L  ⊢ 0 = dprod T ((↑i + T) ^ 2) L
    rw [dprod, prod_eq_zero (mem_range.2 hL) (by simp), mul_zero]))

/-- `|Γ(u + i z)|`. -/
def gn (u z : ℝ) : ℝ := ‖Complex.Gamma (u + z * Complex.I)‖

lemma gn_pos (u : ℝ) {z : ℝ} (hz : 0 < z) : 0 < gn u z :=
  norm_pos_iff.2 (Complex.Gamma_ne_zero fun m hm => hz.ne' (by simpa using congrArg Complex.im hm))

lemma gn_succ (u : ℝ) {z : ℝ} (hz : 0 < z) : gn (u + 1) z = √(u ^ 2 + z ^ 2) * gn u z := by
  rw [gn, Complex.ofReal_add, add_right_comm, Complex.ofReal_one,
    Complex.Gamma_add_one _ fun hm => hz.ne' (by simpa using congrArg Complex.im hm), norm_mul,
    Complex.norm_add_mul_I, gn]

lemma gn_reflect (u z : ℝ) : gn u z * gn (1 - u) z = π / √(sin (π * u) ^ 2 + sinh (π * z) ^ 2) := by
  have : gn (1 - u) z = ‖Complex.Gamma (1 - (u + z * Complex.I))‖ := by
    rw [gn, ← Complex.norm_conj, ← Complex.Gamma_conj]; congr 2; simp; /-> ⊢ 1 - ↑u + -(↑z * Complex.I) = 1 - (↑u + ↑z * Complex.I) -/ ring
  rw [this, gn, ← norm_mul, Complex.Gamma_mul_Gamma_one_sub, norm_div, Complex.norm_of_nonneg pi_pos.le,
    show Complex.sin (π * (u + z * Complex.I)) =
      (sin (π * u) * cosh (π * z) : ℝ) + (cos (π * u) * sinh (π * z) : ℝ) * Complex.I by
        rw [mul_add, ← mul_assoc, Complex.sin_add_mul_I]; push_cast; /-> ⊢ Complex.sin (↑π * ↑u) * Complex.cosh (↑π * ↑z) + Complex.cos (↑π * ↑u) * Complex.sinh (↑π * ↑z) * Complex.I = Complex.sin (↑π * ↑u) * Complex.cosh (↑π * ↑z) + Complex.cos (↑π * ↑u) * Complex.sinh (↑π * ↑z) * Complex.I -/ ring,
    Complex.norm_add_mul_I, mul_pow, mul_pow, cosh_sq, cos_sq']
  --> ⊢ π / √(sin (π * u) ^ 2 * (sinh (π * z) ^ 2 + 1) + (1 - sin (π * u) ^ 2) * sinh (π * z) ^ 2) = …
  congr 2; /-> ⊢ … + … = sin (π * u) ^ 2 + sinh (π * z) ^ 2 -/ ring

lemma Rg_imag (T z : ℝ) : ‖Rg T (z * Complex.I)‖ = gn (1 - T) z / gn T z := by
  rw [Rg, norm_div, gn, gn]; /-> ⊢ ‖Complex.Gamma (↑z * Complex.I + 1 - ↑T)‖ / ‖Complex.Gamma (↑z * Complex.I + ↑T)‖ = ‖Complex.Gamma (↑(1 - T) + ↑z * Complex.I)‖ / ‖Complex.Gamma (↑T + ↑z * Complex.I)‖ -/ congr 3 <;> push_cast <;> ring

lemma Expo.sum_imag (h : Expo T) {z : ℝ} (hz : 0 < z) : HasSum (fun n => hf n * Rr T n / (hf n ^ 2 + z ^ 2))
    (π / (2 * sin (π * (T - 1 / 2))) * ‖Rg T (z * Complex.I)‖
      * √((sin (π * T) ^ 2 + sinh (π * z) ^ 2) / (1 + sinh (π * z) ^ 2))) := by
  have T1 := h.lo
  --> T1 : 4 / 3 ≤ T
  have c (u : ℝ) : Tendsto (fun n : ℕ => (∏ j ∈ range (n + 1), ((j + u) ^ 2 + z ^ 2)) / ((n : ℝ) ^ u * n !) ^ 2) atTop
      (𝓝 ((gn u z)⁻¹ ^ 2)) := by
    refine ((prod_lim (norm_pos_iff.1 (gn_pos u hz))).pow 2).congr fun n => ?_
    --> n : ℕ
    --> ⊢ ((∏ j ∈ range (n + 1), ‖↑u + ↑z * Complex.I + ↑j‖) / (↑n ^ (↑u + ↑z * Complex.I).re * ↑n !)) ^ 2 = …
    rw [div_pow, ← prod_pow]
    --> ⊢ (∏ x ∈ range (n + 1), ‖↑u + ↑z * Complex.I + ↑x‖ ^ 2) / … ^ 2 = …
    congr 1
    --> ⊢ ∏ x ∈ range (n + 1), ‖↑u + ↑z * Complex.I + ↑x‖ ^ 2 = ∏ j ∈ range (n + 1), ((↑j + u) ^ 2 + z ^ 2)
    · exact prod_congr rfl fun j _ => by rw [Complex.sq_norm, Complex.normSq_apply]; simp; /-> j : ℕ;  x✝ : j ∈ range (n + 1)  ⊢ (u + ↑j) * (u + ↑j) + z * z = (↑j + u) ^ 2 + z ^ 2 -/ ring
    --> ⊢ (↑n ^ (↑u + ↑z * Complex.I).re * ↑n !) ^ 2 = (↑n ^ u * ↑n !) ^ 2
    · simp
  have r {u : ℝ} (hu : 0 < u) : Tendsto (fun n : ℕ => (∏ j ∈ range (n + 1), (j + u)) / ((n : ℝ) ^ u * n !)) atTop
      (𝓝 (Gamma u)⁻¹) := by
    simpa [GammaSeq, add_comm u] using (GammaSeq_tendsto_Gamma u).inv₀ (Gamma_pos_of_pos hu).ne'
  have p1 : 0 < T - 1 / 2 := by linarith
  have p2 : 0 < T + 1 / 2 := by linarith
  have g1 := gn_pos (1 / 2 + 1) hz
  --> g1 : 0 < gn (1 / 2 + 1) z
  have l := ((((c T).mul ((r one_pos).mul (r two_pos))).div ((c (1 / 2 + 1)).mul ((r p1).mul (r p2)))
    (by positivity))).const_mul (1 / 2 / (1 / 4 + z ^ 2))
  have := h.limit (x := -z ^ 2) (fun n => by rw [sub_neg_eq_add]; /-> n : ℕ  ⊢ hf n ^ 2 + z ^ 2 ≠ 0 -/ positivity)
    ((tendsto_add_atTop_iff_nat 1).1 (l.congr' (by
      filter_upwards [eventually_gt_atTop 0] with n hn
      --> n : ℕ;  hn : 0 < n  ⊢ (long)
      have hn : (0 : ℝ) < n := by positivity
      have e1 (i : ℕ) : (i + T) ^ 2 - 1 / 4 = (i + (T - 1 / 2)) * (i + (T + 1 / 2)) := by ring
      have e2 (i : ℕ) : hf (i + 1) = i + (1 / 2 + 1) := by unfold hf; push_cast; /-> ⊢ ↑i + 1 + 1 / 2 = ↑i + (1 / 2 + 1) -/ ring
      simp only [dprod, sub_neg_eq_add, e1, e2, prod_div_distrib, prod_mul_distrib, Pi.div_apply]
      congr 1
      simp only [div_mul_div_comm]
      rw [show ((n : ℝ) ^ (1 / 2 + 1 : ℝ) * n !) ^ 2 * (n ^ (T - 1 / 2) * n ! * (n ^ (T + 1 / 2) * n !)) =
        ((n : ℝ) ^ T * n !) ^ 2 * (n ^ (1 : ℝ) * n ! * (n ^ (2 : ℝ) * n !)) by
          rw [rpow_sub hn, rpow_add hn, rpow_add hn, rpow_one, rpow_two, ← sqrt_eq_rpow]
          --> ⊢ (√↑n * ↑n * ↑n !) ^ 2 * (↑n ^ T / √↑n * ↑n ! * (↑n ^ T * √↑n * ↑n !)) = (↑n ^ T * ↑n !) ^ 2 * (↑n * ↑n ! * (↑n ^ 2 * ↑n !))
          field_simp; /-> ⊢ √↑n ^ 2 = ↑n -/ exact sq_sqrt hn.le]
      exact div_div_div_cancel_right₀ (by positivity) _ _)))
  --> this : HasSum (fun n => hf n * Rr T n / (hf n ^ 2 - -z ^ 2)) (Rr T 0 * (1 / 2 / (1 / 4 + z ^ 2) * ((gn T z)⁻¹ ^ 2 * ((Gamma 1)⁻¹ * (Gamma 2)⁻¹) / ((gn (1 / 2 + 1) z)⁻¹ ^ 2 * ((Gamma (T - 1 / 2))⁻¹ * (Gamma (T + 1 / 2))⁻¹)))))
  simp only [sub_neg_eq_add] at this
  --> this : HasSum (fun n => hf n * Rr T n / (hf n ^ 2 + z ^ 2)) …
  convert this using 1
  --> ⊢ … * … = Rr T 0 * (1 / 2 / (1 / 4 + z ^ 2) * ((gn T z)⁻¹ ^ 2 * ((Gamma 1)⁻¹ * (Gamma 2)⁻¹) / ((gn (1 / 2 + 1) z)⁻¹ ^ 2 * ((Gamma (T - 1 / 2))⁻¹ * (Gamma (T + 1 / 2))⁻¹))))
  have f1 := gn_reflect T z
  --> f1 : gn T z * gn (1 - T) z = π / √(sin (π * T) ^ 2 + sinh (π * z) ^ 2)
  have f2 := gn_reflect (1 / 2) z
  --> f2 : gn (1 / 2) z * gn (1 - 1 / 2) z = π / √(sin (π * (1 / 2)) ^ 2 + sinh (π * z) ^ 2)
  rw [show (1 - 1 / 2 : ℝ) = 1 / 2 by norm_num, mul_one_div, sin_pi_div_two, one_pow] at f2
  --> f2 : gn (1 / 2) z * gn (1 / 2) z = π / √(1 + sinh (π * z) ^ 2)
  have := gn_pos T hz; have := gn_pos (1 - T) hz; have := gn_pos (1 / 2) hz
  --> this✝¹ : 0 < gn T z;  this✝ : 0 < gn (1 - T) z;  this : 0 < gn (1 / 2) z
  have := Gamma_pos_of_pos p1; have := Gamma_pos_of_pos p2
  --> this✝ : 0 < Gamma (T - 1 / 2);  this : 0 < Gamma (T + 1 / 2)
  have inv {x y : ℝ} (h : x = π / y) : y = π / x := by rw [h]; /-> ⊢ y = π / (π / y) -/ field_simp
  rw [sqrt_div (by positivity), inv f1, inv f2, Rg_imag, mul_comm 2, ← div_div, ← Gamma_mul_Gamma_one_sub, Rr,
    show hf 0 + 1 - T = 1 - (T - 1 / 2) by unfold hf; push_cast; /-> ⊢ 0 + 1 / 2 + 1 - T = 1 - (T - 1 / 2) -/ ring,
    show hf 0 + T = T + 1 / 2 by unfold hf; push_cast; ring, Gamma_one, Gamma_two, gn_succ _ hz]
  --> ⊢ Gamma (T - 1 / 2) * Gamma (1 - (T - 1 / 2)) / 2 * (gn (1 - T) z / gn T z) * (π / (gn T z * gn (1 - T) z) / (π / (gn (1 / 2) z * gn (1 / 2) z))) = Gamma (1 - (T - 1 / 2)) / Gamma (T + 1 / 2) * (1 / 2 / (1 / 4 + z ^ 2) * ((gn T z)⁻¹ ^ 2 * (1⁻¹ * 1⁻¹) / ((√((1 / 2) ^ 2 + z ^ 2) * gn (1 / 2) z)⁻¹ ^ 2 * …)))
  simp only [inv_pow, mul_pow]
  --> ⊢ … = … * (1 / 2 / (1 / 4 + z ^ 2) * ((gn T z ^ 2)⁻¹ * (1⁻¹ * 1⁻¹) / ((√((1 / 2) ^ 2 + z ^ 2) ^ 2 * gn (1 / 2) z ^ 2)⁻¹ * …)))
  rw [sq_sqrt (by positivity)]
  --> ⊢ … = … * (1 / 2 / (1 / 4 + z ^ 2) * ((gn T z ^ 2)⁻¹ * (1⁻¹ * 1⁻¹) / ((((1 / 2) ^ 2 + z ^ 2) * gn (1 / 2) z ^ 2)⁻¹ * …)))
  generalize Gamma (1 - (T - 1 / 2)) = G0
  --> G0 : ℝ  ⊢ Gamma (T - 1 / 2) * G0 / 2 * (gn (1 - T) z / gn T z) * … = G0 / Gamma (T + 1 / 2) * …
  generalize Gamma (T - 1 / 2) = G1 at *
  --> G1 : ℝ
  --> this✝ : HasSum (fun n => hf n * Rr T n / (hf n ^ 2 + z ^ 2)) (Rr T 0 * (1 / 2 / (1 / 4 + z ^ 2) * ((gn T z)⁻¹ ^ 2 * ((Gamma 1)⁻¹ * (Gamma 2)⁻¹) / ((gn (1 / 2 + 1) z)⁻¹ ^ 2 * (G1⁻¹ * (Gamma (T + 1 / 2))⁻¹)))))
  --> this : 0 < G1
  --> ⊢ G1 * G0 / 2 * (gn (1 - T) z / gn T z) * … = G0 / Gamma (T + 1 / 2) * (1 / 2 / (1 / 4 + z ^ 2) * ((gn T z ^ 2)⁻¹ * (1⁻¹ * 1⁻¹) / (… * (G1⁻¹ * (Gamma (T + 1 / 2))⁻¹))))
  generalize Gamma (T + 1 / 2) = G2 at *
  --> G2 : ℝ;  this✝ : 0 < G2
  --> this : HasSum (fun n => hf n * Rr T n / (hf n ^ 2 + z ^ 2)) (Rr T 0 * (1 / 2 / (1 / 4 + z ^ 2) * ((gn T z)⁻¹ ^ 2 * ((Gamma 1)⁻¹ * (Gamma 2)⁻¹) / ((gn (1 / 2 + 1) z)⁻¹ ^ 2 * (G1⁻¹ * G2⁻¹)))))
  --> ⊢ … = G0 / G2 * (1 / 2 / (1 / 4 + z ^ 2) * ((gn T z ^ 2)⁻¹ * (1⁻¹ * 1⁻¹) / (… * (G1⁻¹ * G2⁻¹))))
  field_simp; /-> ⊢ G0 * 2 ^ 2 * (1 + 4 * z ^ 2) = G0 * 4 * (1 + 2 ^ 2 * z ^ 2) -/ ring

def TT (f : ℕ) : ℝ := (4 + f) / 3
def sg (f : ℕ) : ℝ := 1 - 2 * f
def pol (f i : ℕ) : ℝ := (if i = 0 then 0 else 3 * (i : ℝ) + 1 + f) ^ 2 / 9
/-- The rational factor of the trial sequence. -/
def PP (f J : ℕ) (c : ℕ → ℝ) (x : ℝ) : ℝ := ∑ i ∈ range J, c i * (x / (x - pol f i))
def wall (z : ℝ) : ℝ := √(1 + exp (-(2 * π * z)) + exp (-(2 * π * z)) ^ 2)

lemma expo_TT {f : ℕ} (hf : f < 2) : Expo (TT f) := by
  refine ⟨by interval_cases f <;> norm_num [TT], by interval_cases f <;> norm_num [TT], fun k h => ?_⟩
  --> k : ℤ;  h : TT f + ↑k + 1 / 2 = 0  ⊢ False
  have : ((11 + 2 * f + 6 * k : ℤ) : ℝ) = 0 := by unfold TT at h; push_cast; /-> h : (4 + ↑f) / 3 + ↑k + 1 / 2 = 0  ⊢ 11 + 2 * ↑f + 6 * ↑k = 0 -/ linarith
  have := Int.cast_eq_zero.1 this
  --> this : 11 + 2 * ↑f + 6 * k = 0
  omega

lemma pol_nonneg (f i : ℕ) : 0 ≤ pol f i := by unfold pol; /-> ⊢ 0 ≤ (if i = 0 then 0 else 3 * ↑i + 1 + ↑f) ^ 2 / 9 -/ positivity

theorem transform {f : ℕ} (h2 : f < 2) (J : ℕ) (c : ℕ → ℝ) {z : ℝ} (hz : 0 < z) :
    HasSum (fun n => hf n * (Rr (TT f) n * PP f J c (hf n ^ 2)) / (hf n ^ 2 + z ^ 2))
      (π * sg f * ‖Rg (TT f) (z * Complex.I)‖ * (wall z / (1 + exp (-(2 * π * z)))) * PP f J c (-z ^ 2)) := by
  have h := expo_TT h2
  --> h : Expo (TT f)
  have s1 : sin (π * (TT f - 1 / 2)) = sg f / 2 := by
    interval_cases f
    --> h2 : 0 < 2;  h : Expo (TT 0)  ⊢ sin (π * (TT 0 - 1 / 2)) = sg 0 / 2
    · rw [show π * (TT 0 - 1 / 2) = π - π / 6 by unfold TT; push_cast; ring, sin_pi_sub]; /-> ⊢ sin (π / 6) = sg 0 / 2 -/ simp [sg]
    --> h2 : 1 < 2;  h : Expo (TT 1)  ⊢ sin (π * (TT 1 - 1 / 2)) = sg 1 / 2
    · rw [show π * (TT 1 - 1 / 2) = π / 6 + π by unfold TT; push_cast; ring, sin_add_pi]; /-> ⊢ -sin (π / 6) = sg 1 / 2 -/ norm_num [sg]
  have s2 : sin (π * TT f) ^ 2 = 3 / 4 := by
    rw [mul_sub, mul_one_div, sin_sub_pi_div_two] at s1
    --> s1 : -cos (π * TT f) = sg f / 2
    rw [sin_sq, ← neg_sq, s1]; /-> ⊢ 1 - (sg f / 2) ^ 2 = 3 / 4 -/ interval_cases f <;> norm_num [sg]
  have S := h.sum_imag hz
  --> S : HasSum (fun n => hf n * Rr (TT f) n / (hf n ^ 2 + z ^ 2)) (π / (2 * sin (π * (TT f - 1 / 2))) * ‖Rg (TT f) (↑z * Complex.I)‖ * √((sin (π * TT f) ^ 2 + sinh (π * z) ^ 2) / (1 + sinh (π * z) ^ 2)))
  rw [s1, s2, show π / (2 * (sg f / 2)) = π * sg f by interval_cases f <;> norm_num [sg, div_neg],
    show (3 / 4 + sinh (π * z) ^ 2) / (1 + sinh (π * z) ^ 2) =
      (1 + exp (-(2 * π * z)) + exp (-(2 * π * z)) ^ 2) / (1 + exp (-(2 * π * z))) ^ 2 by
        rw [div_eq_div_iff (by positivity) (by positivity), sinh_eq, show 2 * π * z = π * z + π * z by ring,
          exp_neg, exp_neg, exp_add]
        --> ⊢ (3 / 4 + ((rexp (π * z) - (rexp (π * z))⁻¹) / 2) ^ 2) * (1 + (rexp (π * z) * rexp (π * z))⁻¹) ^ 2 = (1 + (rexp (π * z) * rexp (π * z))⁻¹ + (rexp (π * z) * rexp (π * z))⁻¹ ^ 2) * (1 + ((rexp (π * z) - (rexp (π * z))⁻¹) / 2) ^ 2)
        field_simp; /-> ⊢ (3 * rexp (π * z) ^ 2 * 2 ^ 2 + 4 * (rexp (π * z) ^ 2 - 1) ^ 2) * (rexp (π * z) ^ 2 + 1) ^ 2 = 4 * (rexp (π * z) ^ 2 * (rexp (π * z) ^ 2 + 1) + 1) * (rexp (π * z) ^ 2 * 2 ^ 2 + (rexp (π * z) ^ 2 - 1) ^ 2) -/ ring,
    sqrt_div (by positivity), sqrt_sq (by positivity), ← wall] at S
  --> S : HasSum … (π * sg f * ‖Rg (TT f) (↑z * Complex.I)‖ * (wall z / (1 + rexp (-(2 * π * z)))))
  generalize π * sg f * ‖Rg (TT f) (z * Complex.I)‖ * (wall z / (1 + exp (-(2 * π * z)))) = v at S
  --> v : ℝ;  S : HasSum (fun n => hf n * Rr (TT f) n / (hf n ^ 2 + z ^ 2)) v
  --> ⊢ HasSum (fun n => hf n * (Rr (TT f) n * PP f J c (hf n ^ 2)) / (hf n ^ 2 + z ^ 2)) (v * PP f J c (-z ^ 2))
  simp only [PP, mul_sum, sum_div]
  --> ⊢ HasSum (fun n => ∑ i ∈ range J, hf n * (Rr (TT f) n * (c i * (hf n ^ 2 / (hf n ^ 2 - pol f i)))) / (hf n ^ 2 + z ^ 2)) (∑ i ∈ range J, v * (c i * (-z ^ 2 / (-z ^ 2 - pol f i))))
  refine hasSum_sum fun i _ => ?_
  --> i : ℕ;  x✝ : i ∈ range J  ⊢ HasSum (fun n => …) (v * …)
  rcases i with _ | i
  --> x✝ : 0 ∈ range J
  --> ⊢ HasSum (fun n => hf n * (Rr (TT f) n * (c 0 * (hf n ^ 2 / (hf n ^ 2 - pol f 0)))) / (hf n ^ 2 + z ^ 2)) (v * (c 0 * (-z ^ 2 / (-z ^ 2 - pol f 0))))
  · convert! S.mul_right (c 0) using 1
    --> ⊢ … = fun i => hf i * Rr (TT f) i / (hf i ^ 2 + z ^ 2) * c 0
    · ext n; have := hf_pos n; simp [pol]; /-> n : ℕ;  this : 0 < hf n  ⊢ hf n * (Rr (TT f) n * (c 0 * (hf n ^ 2 / hf n ^ 2))) / (hf n ^ 2 + z ^ 2) = hf n * Rr (TT f) n / (hf n ^ 2 + z ^ 2) * c 0 -/ field_simp
    --> ⊢ v * (c 0 * (-z ^ 2 / (-z ^ 2 - pol f 0))) = v * c 0
    · simp [pol, hz.ne']
  --> x✝ : i + 1 ∈ range J
  --> ⊢ HasSum (fun n => hf n * (Rr (TT f) n * (c (i + 1) * (hf n ^ 2 / (hf n ^ 2 - pol f (i + 1))))) / (hf n ^ 2 + z ^ 2)) (v * (c (i + 1) * (-z ^ 2 / (-z ^ 2 - pol f (i + 1)))))
  · rw [show pol f (i + 1) = (i + TT f) ^ 2 by simp [pol, TT]; /-> ⊢ (3 * (↑i + 1) + 1 + ↑f) ^ 2 / 9 = (↑i + (4 + ↑f) / 3) ^ 2 -/ ring]
    --> ⊢ HasSum (fun n => hf n * (Rr (TT f) n * (c (i + 1) * (hf n ^ 2 / (hf n ^ 2 - (↑i + TT f) ^ 2)))) / (hf n ^ 2 + z ^ 2)) (v * (c (i + 1) * (-z ^ 2 / (-z ^ 2 - (↑i + TT f) ^ 2))))
    have n1 := h.off_pole i
    --> n1 : ∀ (n : ℕ), hf n ^ 2 - (↑i + TT f) ^ 2 ≠ 0
    have p0 := sq_nonneg (i + TT f)
    --> p0 : 0 ≤ (↑i + TT f) ^ 2
    have Z := h.sum_zero i
    --> Z : HasSum (fun n => hf n * Rr (TT f) n / (hf n ^ 2 - (↑i + TT f) ^ 2)) 0
    generalize (i + TT f) ^ 2 = p at *
    --> p : ℝ;  n1 : ∀ (n : ℕ), hf n ^ 2 - p ≠ 0;  p0 : 0 ≤ p
    --> Z : HasSum (fun n => hf n * Rr (TT f) n / (hf n ^ 2 - p)) 0
    --> ⊢ HasSum (fun n => hf n * (Rr (TT f) n * (c (i + 1) * (hf n ^ 2 / (hf n ^ 2 - p)))) / (hf n ^ 2 + z ^ 2)) (v * (c (i + 1) * (-z ^ 2 / (-z ^ 2 - p))))
    convert! ((S.mul_left (z ^ 2)).add (Z.mul_left p)).mul_left (c (i + 1) / (z ^ 2 + p)) using 1
    --> ⊢ … = fun i_1 => c (i + 1) / (z ^ 2 + p) * (z ^ 2 * (hf i_1 * Rr (TT f) i_1 / (hf i_1 ^ 2 + z ^ 2)) + p * (hf i_1 * Rr (TT f) i_1 / (hf i_1 ^ 2 - p)))
    · ext n; have := n1 n; field_simp; /-> n : ℕ;  this : hf n ^ 2 - p ≠ 0  ⊢ hf n ^ 3 * Rr (TT f) n * c (i + 1) * (z ^ 2 + p) = hf n * Rr (TT f) n * c (i + 1) * ((hf n ^ 2 - p) * z ^ 2 + p * (hf n ^ 2 + z ^ 2)) -/ ring
    --> ⊢ v * (c (i + 1) * (-z ^ 2 / (-z ^ 2 - p))) = c (i + 1) / (z ^ 2 + p) * (z ^ 2 * v + p * 0)
    · rw [← neg_add', neg_div_neg_eq]; /-> ⊢ v * (c (i + 1) * (z ^ 2 / (z ^ 2 + p))) = c (i + 1) / (z ^ 2 + p) * (z ^ 2 * v + p * 0) -/ ring

lemma Rg_partner {z : ℝ} (hz : 0 < z) :
    ‖Rg (TT 1) (z * Complex.I)‖ = 1 / (‖Rg (TT 0) (z * Complex.I)‖ * ((z ^ 2 + 1 / 9) * (z ^ 2 + 4 / 9))) := by
  have h1 := gn_succ (-1 / 3) hz; have h2 := gn_succ (2 / 3) hz
  --> h1 : gn (-1 / 3 + 1) z = √((-1 / 3) ^ 2 + z ^ 2) * gn (-1 / 3) z
  --> h2 : gn (2 / 3 + 1) z = √((2 / 3) ^ 2 + z ^ 2) * gn (2 / 3) z
  have h3 := gn_succ (-2 / 3) hz; have h4 := gn_succ (1 / 3) hz
  --> h3 : gn (-2 / 3 + 1) z = √((-2 / 3) ^ 2 + z ^ 2) * gn (-2 / 3) z
  --> h4 : gn (1 / 3 + 1) z = √((1 / 3) ^ 2 + z ^ 2) * gn (1 / 3) z
  have p1 := gn_pos (-1 / 3) hz; have p2 := gn_pos (-2 / 3) hz
  --> p1 : 0 < gn (-1 / 3) z;  p2 : 0 < gn (-2 / 3) z
  rw [Rg_imag, Rg_imag]
  --> ⊢ gn (1 - TT 1) z / gn (TT 1) z = 1 / (gn (1 - TT 0) z / gn (TT 0) z * ((z ^ 2 + 1 / 9) * (z ^ 2 + 4 / 9)))
  norm_num [TT] at *
  --> h1 : gn (2 / 3) z = √(1 / 9 + z ^ 2) * gn (-(1 / 3)) z
  --> h2 : gn (5 / 3) z = √(4 / 9 + z ^ 2) * gn (2 / 3) z
  --> h3 : gn (1 / 3) z = √(4 / 9 + z ^ 2) * gn (-(2 / 3)) z
  --> h4 : gn (4 / 3) z = √(1 / 9 + z ^ 2) * gn (1 / 3) z;  p1 : 0 < gn (-(1 / 3)) z
  --> p2 : 0 < gn (-(2 / 3)) z
  --> ⊢ gn (-(2 / 3)) z / gn (5 / 3) z = (z ^ 2 + 4 / 9)⁻¹ * (z ^ 2 + 1 / 9)⁻¹ * (gn (4 / 3) z / gn (-(1 / 3)) z)
  rw [h2, h4, h1, h3, add_comm (z ^ 2), add_comm (z ^ 2)]
  --> ⊢ gn (-(2 / 3)) z / (√(4 / 9 + z ^ 2) * (√(1 / 9 + z ^ 2) * gn (-(1 / 3)) z)) = (4 / 9 + z ^ 2)⁻¹ * (1 / 9 + z ^ 2)⁻¹ * (√(1 / 9 + z ^ 2) * (√(4 / 9 + z ^ 2) * gn (-(2 / 3)) z) / gn (-(1 / 3)) z)
  have a1 : 0 < 1 / 9 + z ^ 2 := by positivity
  have a2 : 0 < 4 / 9 + z ^ 2 := by positivity
  generalize 1 / 9 + z ^ 2 = A at *
  --> A : ℝ;  h1 : gn (2 / 3) z = √A * gn (-(1 / 3)) z;  h4 : gn (4 / 3) z = √A * gn (1 / 3) z;  a1 : 0 < A
  --> ⊢ gn (-(2 / 3)) z / (√(4 / 9 + z ^ 2) * (√A * gn (-(1 / 3)) z)) = (4 / 9 + z ^ 2)⁻¹ * A⁻¹ * (√A * … / gn (-(1 / 3)) z)
  generalize 4 / 9 + z ^ 2 = B at *
  --> B : ℝ;  h2 : gn (5 / 3) z = √B * gn (2 / 3) z;  h3 : gn (1 / 3) z = √B * gn (-(2 / 3)) z;  a2 : 0 < B
  --> ⊢ gn (-(2 / 3)) z / (√B * (√A * gn (-(1 / 3)) z)) = B⁻¹ * A⁻¹ * (√A * (√B * gn (-(2 / 3)) z) / gn (-(1 / 3)) z)
  field_simp
  --> ⊢ B * A = √B ^ 2 * √A ^ 2
  rw [sq_sqrt a1.le, sq_sqrt a2.le]

lemma Rg_shift (T : ℝ) {z : ℝ} (hz : 0 < z) (n : ℕ) : ‖Rg T (z * Complex.I)‖ = ‖Rg T (n + z * Complex.I)‖ *
    √((∏ j ∈ range n, ((j + T) ^ 2 + z ^ 2)) / ∏ j ∈ range n, ((j + (1 - T)) ^ 2 + z ^ 2)) := by
  have e (u : ℝ) : ∏ j ∈ range n, ‖z * Complex.I + u + j‖ = √(∏ j ∈ range n, ((j + u) ^ 2 + z ^ 2)) := by
    rw [sqrt_prod _ fun _ _ => by positivity]
    --> ⊢ ∏ j ∈ range n, ‖↑z * Complex.I + ↑u + ↑j‖ = ∏ i ∈ range n, √((↑i + u) ^ 2 + z ^ 2)
    exact prod_congr rfl fun j _ => by rw [← Complex.norm_add_mul_I]; congr 1; push_cast; /-> j : ℕ;  x✝ : j ∈ range n  ⊢ ↑z * Complex.I + ↑u + ↑j = ↑j + ↑u + ↑z * Complex.I -/ ring
  have p (u : ℝ) : 0 < ∏ j ∈ range n, ((j + u) ^ 2 + z ^ 2) := prod_pos fun _ _ => by positivity
  have := e (1 - T)
  --> this : ∏ j ∈ range n, ‖↑z * Complex.I + ↑(1 - T) + ↑j‖ = √(∏ j ∈ range n, ((↑j + (1 - T)) ^ 2 + z ^ 2))
  rw [Complex.ofReal_sub, Complex.ofReal_one, add_sub] at this
  --> this : ∏ j ∈ range n, ‖↑z * Complex.I + 1 - ↑T + ↑j‖ = √(∏ j ∈ range n, ((↑j + (1 - T)) ^ 2 + z ^ 2))
  rw [add_comm (n : ℂ), Rg_add_nat (norm_pos_iff.1 (by rw [Rg_imag]; exact div_pos (gn_pos _ hz) (gn_pos _ hz))), this, e,
    sqrt_div (p _).le, mul_assoc, div_mul_div_cancel₀' (sqrt_pos.2 (p _)).ne', div_self (sqrt_pos.2 (p _)).ne', mul_one]

lemma Rg_real (T : ℝ) (n : ℕ) : ‖Rg T (hf n)‖ = |Rr T n| := by
  rw [← norm_eq_abs, ← Complex.norm_real, Rr, Rg, Complex.ofReal_div, ← Complex.Gamma_ofReal, ← Complex.Gamma_ofReal]
  --> ⊢ ‖Complex.Gamma (↑(hf n) + 1 - ↑T) / Complex.Gamma (↑(hf n) + ↑T)‖ = ‖Complex.Gamma ↑(hf n + 1 - T) / Complex.Gamma ↑(hf n + T)‖
  push_cast; /-> ⊢ … = ‖Complex.Gamma (↑(hf n) + 1 - ↑T) / Complex.Gamma (↑(hf n) + ↑T)‖ -/ rfl

end Cross
end

noncomputable section
namespace Numerics
open Real Filter Topology Finset
open Cross hiding poch sh ch mulErr
open scoped Nat

/-! ## 8. What `numerics.py` computes: Stirling's series -/

variable {s f g m : ℕ}

@[simp] lemma trim_eq (x y : ℝ) : trim x y = x := add_sub_cancel_right _ _
lemma half_eq : half = hf := rfl
lemma T_eq : T = TT := rfl
lemma sh_eq : sh = Cross.sh := funext fun _ => trim_eq _ _
lemma ch_eq : ch = Cross.ch := funext fun _ => trim_eq _ _
lemma poch_eq {j : ℕ} {e : ℝ} (h : j = 3 * e) (n : ℕ) : poch j n = Cross.poch e n := by
  induction n with
  --> ⊢ poch j 0 = Cross.poch e 0
  | zero => rw [poch]; /-> ⊢ (if 0 = 0 then 1 else poch j (0 - 1) * (↑j + 3 * ↑(0 - 1)) / 3) = Cross.poch e 0 -/ simp [Cross.poch]
  --> ih : poch j n = Cross.poch e n  ⊢ poch j (n + 1) = Cross.poch e (n + 1)
  | succ n ih => rw [poch, poch_succ]; simp [ih, h]; /-> ⊢ Cross.poch e n * (3 * e + 3 * ↑n) / 3 = Cross.poch e n * (e + ↑n) -/ ring
lemma other (_ : s < 2) : 1 - s < 2 := by omega

/-- The conditions on the parameters of wire `s`. -/
structure Wire (s : ℕ) : Prop where
  ell : 0 < ell s
  q : 0 < q s
  k0 : 0 < kap s
  k1 : kap s < 1 / 4
  W4 : 4 ≤ W s
  W1 : W 1 ≤ W s
  WM : W s ≤ M s
  Wz : W (1 - s) < zz s (M s)
  r0 : 0 < rad s
  r1 : rad s < 1 / 2
  XY : 2 * X s < Y s

lemma ell_pos (F : Facts) (s : ℕ) : 0 < ell s := by obtain ⟨_, _⟩ := F.1.1; unfold ell QQ; /-> left✝ : 0 < widN;  right✝ : 0 < widD  ⊢ 0 < (if s = 0 then max widD widN else min widD widN) / (2 * widD) -/ positivity
lemma ell_le (F : Facts) (s : ℕ) : ell s ≤ ell 0 := by
  have := F.1.1.2
  --> this : 0 < widD
  unfold ell QQ; rw [if_pos rfl]; split_ifs
  --> h✝ : s = 0  ⊢ max widD widN / (2 * widD) ≤ max widD widN / (2 * widD)
  · rfl
  --> h✝ : ¬s = 0  ⊢ min widD widN / (2 * widD) ≤ max widD widN / (2 * widD)
  · gcongr; /-> ⊢ min widD widN ≤ max widD widN -/ exact min_le_max

lemma wire (F : Facts) (hs : s < 2) : Wire s := by
  obtain ⟨h1, h2, h3, h4, h5, h6, h7⟩ := F.2.1 s hs
  --> h1 : 4 ≤ W s;  h2 : W 1 ≤ W s;  h3 : W s ≤ ↑(M s);  h4 : W (1 - s) < zz s (M s);  h5 : 0 < rad s
  --> h6 : rad s < 1 / 2;  h7 : 2 * X s < Y s
  obtain ⟨-, l0, l1, l2, -⟩ := F.1
  --> l0 : 0 < lo;  l1 : 0 < gap;  l2 : hi * ell 0 ^ 2 / π ^ 2 < 1 / 4
  have := ell_pos F s
  --> this : 0 < ell s
  have : 0 < lam := by unfold lo at l0; /-> l0 : 0 < lam - gap -/ linarith
  refine ⟨ell_pos F s, div_pos (ell_pos F _) (ell_pos F _), by unfold kap; positivity, lt_of_le_of_lt ?_ l2,
    h1, h2, h3, h4, h5, h6, h7⟩
  --> ⊢ kap s ≤ hi * ell 0 ^ 2 / π ^ 2
  have := ell_le F s
  --> this : ell s ≤ ell 0
  unfold kap; gcongr
  --> ⊢ 0 ≤ hi
  · unfold hi; /-> ⊢ 0 ≤ lam + gap -/ linarith
  --> ⊢ lam ≤ hi
  · unfold hi; /-> ⊢ lam ≤ lam + gap -/ linarith

lemma Wire.sub_pos (w : Wire s) (m : ℕ) : 0 < hf m ^ 2 - kap s := by
  unfold hf; /-> ⊢ 0 < (↑m + 1 / 2) ^ 2 - kap s -/ nlinarith [w.k1, m.cast_nonneg (α := ℝ)]
lemma Wire.z_pos (w : Wire s) (m : ℕ) : 0 < zz s m := mul_pos w.q (sqrt_pos.2 (w.sub_pos m))
lemma Wire.z_sq (w : Wire s) (m : ℕ) : zz s m ^ 2 = Numerics.q s ^ 2 * (hf m ^ 2 - kap s) := by
  rw [zz, mul_pow, half_eq, sq_sqrt (w.sub_pos m).le]
lemma Wire.z_mono (w : Wire s) {n : ℕ} (h : n ≤ m) : zz s n ≤ zz s m := by
  have := w.q; unfold zz half; /-> this : 0 < Numerics.q s  ⊢ Numerics.q s * √((↑n + 1 / 2) ^ 2 - kap s) ≤ Numerics.q s * √((↑m + 1 / 2) ^ 2 - kap s) -/ gcongr
lemma Wire.W0 (w : Wire s) : 0 < W s := by linarith [w.W4]
lemma Wire.X0 (w : Wire s) : 0 < X s := by have := w.W0; unfold X; /-> this : 0 < W s  ⊢ 0 < 1 / W s ^ 2 -/ positivity
lemma Wire.Y0 (w : Wire s) : 0 < Y s := by linarith [w.X0, w.XY]
lemma Wire.Ww (w : Wire s) (hm : M s ≤ m) : W s ≤ hf m := le_trans (by unfold hf; linarith [w.WM]) (hf_mono hm)
lemma Wire.inv_le (w : Wire s) {t : ℝ} (h : W s ≤ t) : 1 / t ^ 2 ≤ X s := by have := w.W0; unfold X; /-> this : 0 < W s  ⊢ 1 / t ^ 2 ≤ 1 / W s ^ 2 -/ gcongr
lemma EE_pos (s m : ℕ) : 0 < EE s m := exp_pos _

lemma stir_eq (f : ℕ) : stir f = fun k => stirHat f k * Cross.poch (2 * TT f - 1) (2 * k) :=
  funext fun k => by rw [stir, poch_eq]; unfold TT; push_cast; /-> ⊢ 5 + 2 * ↑f = 3 * (2 * ((4 + ↑f) / 3) - 1) -/ ring

section
variable (ah al bh bl ch cl dh dl h : ℝ)
lemma linL_eq : linL ah al bh bl h = (ah + al) * bh + bl - h := by unfold linL; /-> ⊢ ah * bh + bl - h + al * bh = (ah + al) * bh + bl - h -/ ring
lemma mulL_eq : mulL ah al bh bl h = (ah + al) * (bh + bl) - h := by unfold mulL; /-> ⊢ ah * bh - h + (ah * bl + al * (bh + bl)) = (ah + al) * (bh + bl) - h -/ ring
lemma dotL_eq : dotL ah al bh bl ch cl dh dl h = (ah + al) * (bh + bl) + (ch + cl) * (dh + dl) - h := by
  unfold dotL; /-> ⊢ ah * bh + ch * dh - h + (ah * bl + al * (bh + bl)) + (ch * dl + cl * (dh + dl)) = … -/ ring
lemma divL_eq : divL ah al bh bl h = (ah + al) / (bh + bl) - h := by
  unfold divL; split_ifs with e
  --> e : bh + bl = 0  ⊢ -h = (ah + al) / (bh + bl) - h
  · simp [e]
  --> e : ¬bh + bl = 0  ⊢ (ah - h * bh + (al - h * bl)) / (bh + bl) = (ah + al) / (bh + bl) - h
  · field_simp; /-> ⊢ ah - h * bh + (al - h * bl) = ah + al - h * (bh + bl) -/ ring
lemma sqrtL_eq : sqrtL ah al h = √(ah + al) - h := by
  unfold sqrtL; split_ifs with e
  --> e : 0 < ah + al ∧ 0 ≤ h  ⊢ (ah - h * h + al) / (√(ah + al) + h) = √(ah + al) - h
  · obtain ⟨e1, e2⟩ := e
    --> e1 : 0 < ah + al;  e2 : 0 ≤ h
    rw [div_eq_iff (by positivity)]; /-> ⊢ ah - h * h + al = (√(ah + al) - h) * (√(ah + al) + h) -/ linarith [sq_sqrt e1.le]
  --> e : ¬(0 < ah + al ∧ 0 ≤ h)  ⊢ √(ah + al) - h = √(ah + al) - h
  · rfl
lemma cbrt_cube {x : ℝ} (hx : 0 < x) : cbrt x ^ 3 = x := by
  rw [cbrt, ← exp_nat_mul, Nat.cast_ofNat, mul_div_cancel₀ _ three_ne_zero, exp_log hx]
lemma cbrtL_eq : cbrtL ah al h = cbrt (ah + al) - h := by
  simp only [cbrtL]; split_ifs with e
  --> e : 0 < ah + al ∧ 0 ≤ h
  --> ⊢ (ah - top (h * h) 0 * h + al - (h * h - top (h * h) 0) * h) / (cbrt (ah + al) * cbrt (ah + al) + cbrt (ah + al) * h + h * h) = cbrt (ah + al) - h
  · obtain ⟨e1, e2⟩ := e
    --> e1 : 0 < ah + al;  e2 : 0 ≤ h
    have : 0 < cbrt (ah + al) := exp_pos _
    rw [div_eq_iff (by positivity)]; /-> ⊢ ah - top (h * h) 0 * h + al - (h * h - top (h * h) 0) * h = (cbrt (ah + al) - h) * … -/ linarith [cbrt_cube e1]
  --> e : ¬(0 < ah + al ∧ 0 ≤ h)  ⊢ cbrt (ah + al) - h = cbrt (ah + al) - h
  · rfl
end

lemma sinhL_eq (k : ℕ) : sinhL k = Cross.sh k - sinhH k := by
  induction k with
  --> ⊢ sinhL 0 = Cross.sh 0 - sinhH 0
  | zero => rw [sinhL]; /-> ⊢ (if 0 = 0 then 1 - sinhH 0 + 0 else divL (sinhH (0 - 1) * 1 * 1) ((sinhH (0 - 1) * 0 + sinhL (0 - 1) * (1 + 0)) * 1) (↑(4 * (2 * (0 - 1) + 2) * (2 * (0 - 1) + 3))) 0 (sinhH 0)) = Cross.sh 0 - sinhH 0 -/ simp [Cross.sh]
  | succ k ih =>
    --> ih : sinhL k = Cross.sh k - sinhH k  ⊢ sinhL (k + 1) = Cross.sh (k + 1) - sinhH (k + 1)
    rw [sinhL, if_neg k.succ_ne_zero, Nat.add_sub_cancel, divL_eq, ih, Cross.sh, Cross.sh,
      show 2 * (k + 1) + 1 = 2 * k + 1 + 1 + 1 by ring, Nat.factorial_succ (_ + 1 + 1), Nat.factorial_succ (_ + 1)]
    --> ⊢ (sinhH k * 1 * 1 + (sinhH k * 0 + (1 / (4 ^ k * ↑(2 * k + 1)!) - sinhH k) * (1 + 0)) * 1) / (↑(4 * (2 * k + 2) * (2 * k + 3)) + 0) - sinhH (k + 1) = 1 / (4 ^ (k + 1) * ↑((2 * k + 1 + 1 + 1) * ((2 * k + 1 + 1) * (2 * k + 1)!))) - sinhH (k + 1)
    push_cast; field_simp; /-> ⊢ (sinhH k * 4 ^ k * ↑(2 * k + 1)! + (sinhH k * 0 * 4 ^ k * ↑(2 * k + 1)! + (1 - sinhH k * 4 ^ k * ↑(2 * k + 1)!) * (1 + 0)) - 4 ^ k * ↑(2 * k + 1)! * (4 * 2 * (↑k + 1) * (2 * ↑k + 3) + 0) * sinhH (k + 1)) * 4 ^ (k + 1) * (2 * ↑k + 1 + 1) * (2 * ↑k + 1 + 1 + 1) = 4 ^ k * (4 * 2 * (↑k + 1) * (2 * ↑k + 3) + 0) * (1 - ↑(2 * k + 1)! * sinhH (k + 1) * 4 ^ (k + 1) * (2 * ↑k + 1 + 1) * (2 * ↑k + 1 + 1 + 1)) -/ ring

lemma riseL_eq (f k : ℕ) : riseL f k = Cross.poch (2 * TT f - 1) (2 * k) - riseH f k := by
  induction k with
  --> ⊢ riseL f 0 = Cross.poch (2 * TT f - 1) (2 * 0) - riseH f 0
  | zero => rw [riseL]; /-> ⊢ (if 0 = 0 then 1 - riseH f 0 + 0 else divL (riseH f (0 - 1) * 1 * ↑((5 + 2 * f + 6 * (0 - 1)) * (8 + 2 * f + 6 * (0 - 1)))) ((riseH f (0 - 1) * 0 + riseL f (0 - 1) * (1 + 0)) * ↑((5 + 2 * f + 6 * (0 - 1)) * (8 + 2 * f + 6 * (0 - 1)))) 9 0 (riseH f 0)) = … -/ simp [Cross.poch]
  | succ k ih =>
    --> ih : riseL f k = Cross.poch (2 * TT f - 1) (2 * k) - riseH f k
    --> ⊢ riseL f (k + 1) = Cross.poch (2 * TT f - 1) (2 * (k + 1)) - riseH f (k + 1)
    rw [riseL, if_neg k.succ_ne_zero, Nat.add_sub_cancel, divL_eq, ih, show 2 * (k + 1) = 2 * k + 1 + 1 by ring,
      poch_succ, poch_succ, TT]
    --> ⊢ (riseH f k * 1 * ↑((5 + 2 * f + 6 * k) * (8 + 2 * f + 6 * k)) + (riseH f k * 0 + (Cross.poch (2 * ((4 + ↑f) / 3) - 1) (2 * k) - riseH f k) * (1 + 0)) * ↑((5 + 2 * f + 6 * k) * (8 + 2 * f + 6 * k))) / (9 + 0) - riseH f (k + 1) = Cross.poch (2 * ((4 + ↑f) / 3) - 1) (2 * k) * (2 * ((4 + ↑f) / 3) - 1 + ↑(2 * k)) * (2 * ((4 + ↑f) / 3) - 1 + ↑(2 * k + 1)) - riseH f (k + 1)
    push_cast; /-> ⊢ (riseH f k * 1 * ((5 + 2 * ↑f + 6 * ↑k) * (8 + 2 * ↑f + 6 * ↑k)) + … * ((5 + 2 * ↑f + 6 * ↑k) * (8 + 2 * ↑f + 6 * ↑k))) / (9 + 0) - riseH f (k + 1) = … * (2 * ((4 + ↑f) / 3) - 1 + 2 * ↑k) * (2 * ((4 + ↑f) / 3) - 1 + (2 * ↑k + 1)) - riseH f (k + 1) -/ ring

lemma guessL_eq (f n : ℕ) : guessL f n = guess f n - guessH f n := by
  induction n using Nat.strong_induction_on with | _ n ih => ?_
  --> ih : ∀ m < n, guessL f m = guess f m - guessH f m
  rw [guessL, guess]; split_ifs with h
  --> h : n = 0  ⊢ 1 - guessH f 0 = 1 - guessH f n
  · rw [h]
  --> h : ¬n = 0
  --> ⊢ (guessRest f n + ∑ k ∈ range n, guessL f k * sh (n - k) * weight f n k) / ↑(3 * n) = (∑ k ∈ range n, guess f k * sh (n - k) * weight f n k) / ↑(3 * n) - guessH f n
  rw [div_sub' (by positivity), guessRest, add_assoc, sub_add_eq_add_sub, ← sum_add_distrib, ← sum_add_distrib]
  --> ⊢ (∑ x ∈ range n, (guessH f x * sinhH (n - x) * weight f n x + (guessH f x * sinhL (n - x) * weight f n x + guessL f x * sh (n - x) * weight f n x)) - ↑(3 * n) * guessH f n) / ↑(3 * n) = (∑ k ∈ range n, … - ↑(3 * n) * guessH f n) / ↑(3 * n)
  congr 2
  --> ⊢ ∑ x ∈ range n, (guessH f x * sinhH (n - x) * weight f n x + (guessH f x * sinhL (n - x) * weight f n x + guessL f x * sh (n - x) * weight f n x)) = ∑ k ∈ range n, guess f k * sh (n - k) * weight f n k
  exact sum_congr rfl fun k hk => by rw [ih k (mem_range.1 hk), sinhL_eq, sh_eq]; /-> k : ℕ;  hk : k ∈ range n  ⊢ guessH f k * sinhH (n - k) * weight f n k + (guessH f k * (Cross.sh (n - k) - sinhH (n - k)) * weight f n k + (guess f k - guessH f k) * Cross.sh (n - k) * weight f n k) = guess f k * Cross.sh (n - k) * weight f n k -/ ring

lemma stirHat_eq (f k : ℕ) : stirHat f k = if k < KS then guess f k else 0 := by
  simp only [stirHat, guessL_eq, add_sub_cancel, ite_self, trim_eq]

lemma stirL_eq (f k : ℕ) : stirL f k = stir f k - stirH f k := by
  unfold stirL; split_ifs with h
  --> h : k < KG ∧ k < KS
  --> ⊢ mulL (guessH f k) (guessL f k) (riseH f k) (riseL f k) (stirH f k) = stir f k - stirH f k
  · simp only [mulL_eq, guessL_eq, riseL_eq, add_sub_cancel, stir_eq, stirHat_eq, if_pos h.2]
  --> h : ¬(k < KG ∧ k < KS)  ⊢ stir f k - stirH f k = stir f k - stirH f k
  · rfl

lemma stir_zero (F : Facts) (f : ℕ) : stir f 0 = 1 := by
  have := F.2.2.2.1.2.1
  --> this : 24 * (NG + 1) < KS
  simp only [stir_eq]; rw [stirHat_eq, if_pos (by omega), guess]; /-> ⊢ (if 0 = 0 then 1 else (∑ k ∈ range 0, guess f k * sh (0 - k) * weight f 0 k) / ↑(3 * 0)) * Cross.poch (2 * TT f - 1) (2 * 0) = 1 -/ simp [Cross.poch]

lemma stirDefect_eq (f : ℕ) : dfc (2 * TT f - 1) (2 * TT f - 1) (stirHat f) = stirDefect f := by
  ext n
  --> n : ℕ  ⊢ dfc (2 * TT f - 1) (2 * TT f - 1) (stirHat f) n = stirDefect f n
  rw [stirDefect]; split_ifs with h
  swap; /-> h : ¬n < KS  ⊢ … = poch (5 + 2 * f) (2 * n) * ((2 * T f - 1 + 2 * ↑n) * ∑ k ∈ range (n + 1), stirHat f k * sh (n - k) - (2 * T f - 1) * ∑ k ∈ range (n + 1), stirHat f k * ch (n - k)) -/ · rw [poch_eq (e := 2 * TT f - 1) (by unfold TT; push_cast; ring), sh_eq, ch_eq]; /-> ⊢ … = Cross.poch (2 * TT f - 1) (2 * n) * ((2 * T f - 1 + 2 * ↑n) * ∑ k ∈ range (n + 1), stirHat f k * Cross.sh (n - k) - (2 * T f - 1) * ∑ k ∈ range (n + 1), stirHat f k * Cross.ch (n - k)) -/ rfl
  --> h : n < KS  ⊢ dfc (2 * TT f - 1) (2 * TT f - 1) (stirHat f) n = 0
  have : ∑ k ∈ range (n + 1), guess f k * sh (n - k) * weight f n k = 0 := by
    rw [sum_range_succ, guess]; split_ifs with h0
    --> h0 : n = 0
    --> ⊢ ∑ x ∈ range n, guess f x * sh (n - x) * weight f n x + 1 * sh (n - n) * weight f n n = 0
    · simp [h0, weight]
    --> h0 : ¬n = 0
    --> ⊢ ∑ x ∈ range n, guess f x * sh (n - x) * weight f n x + (∑ x ∈ range n, guess f x * sh (n - x) * weight f n x) / ↑(3 * n) * sh (n - n) * weight f n n = 0
    · generalize ∑ k ∈ range n, guess f k * sh (n - k) * weight f n k = t
      --> t : ℝ  ⊢ t + t / ↑(3 * n) * sh (n - n) * weight f n n = 0
      simp [sh_eq, Cross.sh, weight, h0]
  refine mul_eq_zero_of_right _ (Eq.trans ?_ (mul_eq_zero_of_right (-2 / 3) this))
  --> ⊢ (2 * TT f - 1 + 2 * ↑n) * cv (stirHat f) Cross.sh n - (2 * TT f - 1) * cv (stirHat f) Cross.ch n = -2 / 3 * ∑ k ∈ range (n + 1), guess f k * sh (n - k) * weight f n k
  simp only [cv, mul_sum, ← sum_sub_distrib]
  --> ⊢ ∑ x ∈ range (n + 1), ((2 * TT f - 1 + 2 * ↑n) * (stirHat f x * Cross.sh (n - x)) - (2 * TT f - 1) * (stirHat f x * Cross.ch (n - x))) = ∑ i ∈ range (n + 1), -2 / 3 * (guess f i * sh (n - i) * weight f n i)
  refine sum_congr rfl fun k hk => ?_
  --> k : ℕ;  hk : k ∈ range (n + 1)
  --> ⊢ (2 * TT f - 1 + 2 * ↑n) * (stirHat f k * Cross.sh (n - k)) - (2 * TT f - 1) * (stirHat f k * Cross.ch (n - k)) = -2 / 3 * (guess f k * sh (n - k) * weight f n k)
  rw [stirHat_eq, if_pos (by grind), sh_eq, Cross.sh, Cross.ch, weight, TT, Nat.factorial_succ]
  --> ⊢ (2 * ((4 + ↑f) / 3) - 1 + 2 * ↑n) * (guess f k * (1 / (4 ^ (n - k) * ↑((2 * (n - k) + 1) * (2 * (n - k))!)))) - (2 * ((4 + ↑f) / 3) - 1) * (guess f k * (1 / (4 ^ (n - k) * ↑(2 * (n - k))!))) = -2 / 3 * (guess f k * (1 / (4 ^ (n - k) * ↑((2 * (n - k) + 1) * (2 * (n - k))!))) * (↑((5 + 2 * f) * (n - k)) - ↑(3 * n)))
  push_cast; field_simp; /-> ⊢ guess f k * (2 * (4 + ↑f) - 3 + 2 * 3 * ↑n - (2 * (4 + ↑f) - 3) * (2 * ↑(n - k) + 1)) = -(2 * guess f k * (↑(n - k) * (5 + 2 * ↑f) - 3 * ↑n)) -/ ring

lemma stir_near (F : Facts) (h2 : f < 2) {x : ℂ} (hx : ‖x‖ ≤ X 1) : ‖evC K (stir f) x - 1‖ ≤ ‖x‖ / X 1 / 2 := by
  have X0 := (wire F one_lt_two).X0
  --> X0 : 0 < X 1
  have := evC_sub_le (a := stir f) F.1.2.2.2.2.2.1 X0 hx
  --> this : ‖evC K (stir f) x - ↑(stir f 0)‖ ≤ ‖x‖ / X 1 * (nrm K (X 1) (stir f) - |stir f 0|)
  have n : nrm K (X 1) (stir f) < 3 / 2 := F.2.2.2.1.2.2.2 f h2
  rw [stir_zero F, abs_one, Complex.ofReal_one] at this
  --> this : ‖evC K (stir f) x - 1‖ ≤ ‖x‖ / X 1 * (nrm K (X 1) (stir f) - 1)
  nlinarith [show 0 ≤ ‖x‖ / X 1 by positivity]

lemma stir_real (F : Facts) (h2 : f < 2) {x : ℝ} (hx : |x| ≤ X 1) : 0 < ev K (stir f) x ∧ ev K (stir f) x ≤ 3 / 2 := by
  have := stir_near F h2 (x := x) (by simpa)
  --> this : ‖evC K (stir f) ↑x - 1‖ ≤ ‖↑x‖ / X 1 / 2
  rw [evC_ofReal] at this
  --> this : ‖↑(ev K (stir f) x) - 1‖ ≤ ‖↑x‖ / X 1 / 2
  norm_cast at this
  --> this : ‖ev K (stir f) x - 1‖ ≤ ‖x‖ / X 1 / 2
  simp only [norm_eq_abs, abs_le] at this
  --> this : -(|x| / X 1 / 2) ≤ ev K (stir f) x - 1 ∧ ev K (stir f) x - 1 ≤ |x| / X 1 / 2
  have := (div_le_one (wire F one_lt_two).X0).2 hx
  --> this : |x| / X 1 ≤ 1
  constructor <;> linarith

lemma Wire.spill (w : Wire s) : 0 ≤ spill s := by
  have := w.X0; have := w.Y0; have := w.r0
  --> this✝¹ : 0 < X s;  this✝ : 0 < Y s;  this : 0 < rad s
  have : 0 < 1 - rad s := by linarith [w.r1]
  unfold Numerics.spill eps; /-> ⊢ 0 ≤ 2 * (X s / Y s) ^ K * ((1 / rad s + 4) / (1 - rad s) ^ (2 * K + 4)) -/ positivity

lemma stirErr_eq (f : ℕ) : stirErr f = nrm K (X 1) (stirDefect f) + spill 1 * nrm K (Y 1) (stir f) := rfl
lemma stirErr_nonneg (F : Facts) (f : ℕ) : 0 ≤ stirErr f := by
  have w := wire F one_lt_two
  --> w : Wire 1
  rw [stirErr_eq]; /-> ⊢ 0 ≤ nrm K (X 1) (stirDefect f) + spill 1 * nrm K (Y 1) (stir f) -/ exact add_nonneg (nrm_nonneg w.X0.le) (mul_nonneg w.spill (nrm_nonneg w.Y0.le))

lemma le_eta (hs : s < 2) (h2 : f < 2) : 32 * stirErr f + EE s (M s) ≤ eta := by
  unfold eta; gcongr
  --> ⊢ stirErr f ≤ max (stirErr 0) (stirErr 1)
  · interval_cases f <;> simp
  --> ⊢ EE s (M s) ≤ max (EE 0 (M 0)) (EE 1 (M 1))
  · interval_cases s <;> simp

lemma stirling_at (F : Facts) (h2 : f < 2) {ζ : ℂ} (z0 : 0 ≤ ζ.re) (z1 : W 1 ≤ ‖ζ‖) : ∃ δ, |δ| ≤ 32 * stirErr f ∧
    ‖Rg (TT f) ζ‖ = ‖ζ‖ ^ (1 - 2 * TT f) * ‖evC K (stir f) (1 / ζ ^ 2)‖ * exp δ := by
  have w := wire F one_lt_two
  --> w : Wire 1
  have h := expo_TT h2
  --> h : Expo (TT f)
  have X0 := w.X0; have Y0 := w.Y0; have W0 := w.W0; have K0 := F.1.2.2.2.2.2.1
  --> X0 : 0 < X 1;  Y0 : 0 < Y 1;  W0 : 0 < W 1;  K0 : 0 < K
  have nx {ζ : ℂ} (z1 : W 1 ≤ ‖ζ‖) : ‖1 / ζ ^ 2‖ ≤ X 1 := by simpa using w.inv_le z1
  have ex (ζ : ℂ) : (W 1 / ‖ζ‖) ^ 2 = ‖1 / ζ ^ 2‖ / X 1 := by simp [X]; /-> ⊢ (W 1 / ‖ζ‖) ^ 2 = (‖ζ‖ ^ 2)⁻¹ * W 1 ^ 2 -/ ring
  have he : |2 * TT f - 1| ≤ 4 := by rw [abs_le]; /-> ⊢ -4 ≤ 2 * TT f - 1 ∧ 2 * TT f - 1 ≤ 4 -/ constructor <;> linarith [h.lo, h.hi]
  obtain ⟨δ, h1, e⟩ := stirling (K := K) (u := stir f) (T := TT f) (by linarith [h.lo]) h.hi w.W4 (stirErr_nonneg F f)
    (by linarith [le_eta one_lt_two h2, EE_pos 1 (M 1), F.2.2.2.1.1])
    (fun ζ z1 => by rw [ex]; /-> z0 : 0 ≤ ζ✝.re;  z1✝ : W 1 ≤ ‖ζ✝‖  ⊢ ‖evC K (stir f) (1 / ζ ^ 2) - 1‖ ≤ ‖1 / ζ ^ 2‖ / X 1 / 2 -/ exact stir_near F h2 (nx z1))
    (fun η z0 z1 => by
      --> η : ℂ;  z0 : 0 < η.re;  z1 : W 1 ≤ ‖η‖
      --> ⊢ ‖(η - ↑(2 * TT f - 1) / 2) * asym K (2 * TT f - 1) (stir f) (η - 1 / 2) - (η + ↑(2 * TT f - 1) / 2) * asym K (2 * TT f - 1) (stir f) (η + 1 / 2)‖ ≤ ‖η‖ ^ (-(2 * TT f - 1)) * ((W 1 / ‖η‖) ^ 2 * stirErr f)
      have d := asym_defect (K := K) (stirHat f) he he w.r0 w.r1 z0 (by change _ ≤ Y 1; /-> ⊢ 2 * ‖1 / η ^ 2‖ ≤ Y 1 -/ linarith [nx z1, w.XY])
      have e := stirDefect_eq f
      --> e : dfc (2 * TT f - 1) (2 * TT f - 1) (stirHat f) = stirDefect f
      have e0 : stirDefect f 0 = 0 := by simp [← e, dfc, cv, Cross.sh, Cross.ch]
      have b := evC_sub_le (a := stirDefect f) K0 X0 (nx z1)
      --> b : ‖evC K (stirDefect f) (1 / η ^ 2) - ↑(stirDefect f 0)‖ ≤ ‖1 / η ^ 2‖ / X 1 * (nrm K (X 1) (stirDefect f) - |stirDefect f 0|)
      rw [e0, abs_zero, Complex.ofReal_zero, sub_zero, sub_zero] at b
      --> b : ‖evC K (stirDefect f) (1 / η ^ 2)‖ ≤ ‖1 / η ^ 2‖ / X 1 * nrm K (X 1) (stirDefect f)
      rw [← stir_eq, e, ← Y] at d
      --> d : ‖(η - ↑(2 * TT f - 1) / 2) * asym K (2 * TT f - 1) (stir f) (η - 1 / 2) - (η + ↑(2 * TT f - 1) / 2) * asym K (2 * TT f - 1) (stir f) (η + 1 / 2) - asym K (2 * TT f - 1) (stirDefect f) η‖ ≤ ‖η‖ ^ (-(2 * TT f - 1)) * (2 * (‖1 / η ^ 2‖ / Y 1) ^ K * ((1 / rad 1 + 4) / (1 - rad 1) ^ (2 * K + 4)) * nrm K (Y 1) (stir f))
      have p : (‖1 / η ^ 2‖ / Y 1) ^ K ≤ ‖1 / η ^ 2‖ / X 1 * eps 1 := by
        rw [← div_mul_div_cancel₀ X0.ne' (a := ‖1 / η ^ 2‖) (c := Y 1), mul_pow, eps]
        --> ⊢ (‖1 / η ^ 2‖ / X 1) ^ K * (X 1 / Y 1) ^ K ≤ ‖1 / η ^ 2‖ / X 1 * (X 1 / Y 1) ^ K
        gcongr
        --> ⊢ (‖1 / η ^ 2‖ / X 1) ^ K ≤ ‖1 / η ^ 2‖ / X 1
        exact pow_le_of_le_one (by positivity) ((div_le_one X0).2 (nx z1)) K0.ne'
      have := nrm_nonneg (K := K) (a := stir f) Y0.le
      --> this : 0 ≤ nrm K (Y 1) (stir f)
      have := w.r0
      --> this : 0 < rad 1
      have : 0 < 1 - rad 1 := by linarith [w.r1]
      grw [norm_le_insert' _ (asym K (2 * TT f - 1) (stirDefect f) η), d, p]
      --> ⊢ ‖asym K (2 * TT f - 1) (stirDefect f) η‖ + ‖η‖ ^ (-(2 * TT f - 1)) * (2 * (‖1 / η ^ 2‖ / X 1 * eps 1) * ((1 / rad 1 + 4) / (1 - rad 1) ^ (2 * K + 4)) * nrm K (Y 1) (stir f)) ≤ …
      rw [asym, norm_mul, ← Complex.ofReal_neg, Complex.norm_cpow_real, ex, stirErr_eq, spill]
      --> ⊢ ‖η‖ ^ (-(2 * TT f - 1)) * ‖evC K (stirDefect f) (1 / η ^ 2)‖ + … ≤ ‖η‖ ^ (-(2 * TT f - 1)) * (‖1 / η ^ 2‖ / X 1 * (nrm K (X 1) (stirDefect f) + 2 * eps 1 * ((1 / rad 1 + 4) / (1 - rad 1) ^ (2 * K + 4)) * nrm K (Y 1) (stir f)))
      grw [b]; exact le_of_eq (by ring)) z0 z1
  --> δ : ℝ;  h1 : |δ| ≤ 32 * stirErr f;  e : ‖Rg (TT f) ζ‖ = ‖asym K (2 * TT f - 1) (stir f) ζ‖ * rexp δ
  refine ⟨δ, h1, ?_⟩
  --> ⊢ ‖Rg (TT f) ζ‖ = ‖ζ‖ ^ (1 - 2 * TT f) * ‖evC K (stir f) (1 / ζ ^ 2)‖ * rexp δ
  rw [e, asym, norm_mul, ← Complex.ofReal_neg, Complex.norm_cpow_real, neg_sub]

lemma stirling_real (F : Facts) (h2 : f < 2) (z1 : W 1 ≤ hf m) : ∃ δ, |δ| ≤ 32 * stirErr f ∧
    Rr (TT f) m = hf m ^ (1 - 2 * TT f) * ev K (stir f) (1 / hf m ^ 2) * exp δ := by
  have w := wire F one_lt_two
  --> w : Wire 1
  have h := expo_TT h2
  --> h : Expo (TT f)
  have p := hf_pos m
  --> p : 0 < hf m
  obtain ⟨δ, h1, e⟩ := stirling_at F h2 (ζ := hf m) p.le (by rwa [Complex.norm_of_nonneg p.le])
  --> δ : ℝ;  h1 : |δ| ≤ 32 * stirErr f
  --> e : ‖Rg (TT f) ↑(hf m)‖ = ‖↑(hf m)‖ ^ (1 - 2 * TT f) * ‖evC K (stir f) (1 / ↑(hf m) ^ 2)‖ * rexp δ
  refine ⟨δ, h1, ?_⟩
  --> ⊢ Rr (TT f) m = hf m ^ (1 - 2 * TT f) * ev K (stir f) (1 / hf m ^ 2) * rexp δ
  rwa [Rg_real, abs_of_pos, Complex.norm_of_nonneg p.le, show 1 / (hf m : ℂ) ^ 2 = (1 / hf m ^ 2 : ℝ) by simp,
    evC_ofReal, Complex.norm_of_nonneg (stir_real F h2 (by rw [abs_of_pos (by positivity)]; exact w.inv_le z1)).1.le] at e
  --> e : |Rr (TT f) m| = ‖↑(hf m)‖ ^ (1 - 2 * TT f) * ‖evC K (stir f) (1 / ↑(hf m) ^ 2)‖ * rexp δ
  --> ⊢ 0 < Rr (TT f) m
  exact div_pos (Gamma_pos_of_pos (by linarith [w.W4, h.hi])) (Gamma_pos_of_pos (by linarith [h.lo]))

end Numerics
end

noncomputable section
namespace Numerics
open Real Filter Topology Finset
open Cross hiding poch sh ch mulErr
open scoped Nat

/-! ## 9. What `numerics.py` computes: the values of the long numbers -/

variable {s f g m : ℕ}

lemma pin_eq {x e : ℝ} (h : |x| ≤ e) (k : ℕ) : pin x e k = x := by
  induction k with
  --> ⊢ pin x e 0 = x
  | zero => rw [pin, if_pos rfl]
  | succ k ih =>
    --> ih : pin x e k = x  ⊢ pin x e (k + 1) = x
    rw [pin, if_neg k.succ_ne_zero, Nat.add_sub_cancel, ih, min_eq_right (abs_le.1 h).2, max_eq_right (abs_le.1 h).1]

lemma invFactL_eq (k : ℕ) : invFactL k = 1 / (k ! : ℝ) - invFactH k := by
  induction k with
  --> ⊢ invFactL 0 = 1 / ↑0! - invFactH 0
  | zero => rw [invFactL]; /-> ⊢ (if 0 = 0 then 1 - invFactH 0 + 0 else divL (invFactH (0 - 1) * 1 * 1) ((invFactH (0 - 1) * 0 + invFactL (0 - 1) * (1 + 0)) * 1) (↑(0 - 1 + 1)) 0 (invFactH 0)) = 1 / ↑0! - invFactH 0 -/ simp
  | succ k ih =>
    --> ih : invFactL k = 1 / ↑k ! - invFactH k  ⊢ invFactL (k + 1) = 1 / ↑(k + 1)! - invFactH (k + 1)
    rw [invFactL, if_neg k.succ_ne_zero, Nat.add_sub_cancel, divL_eq, ih, Nat.factorial_succ]
    --> ⊢ (invFactH k * 1 * 1 + (invFactH k * 0 + (1 / ↑k ! - invFactH k) * (1 + 0)) * 1) / (↑(k + 1) + 0) - invFactH (k + 1) = 1 / ↑((k + 1) * k !) - invFactH (k + 1)
    push_cast; field_simp; /-> ⊢ (↑k + 1) * (invFactH k * ↑k ! + (invFactH k * 0 * ↑k ! + (1 - invFactH k * ↑k !) * (1 + 0)) - ↑k ! * (↑k + 1 + 0) * invFactH (k + 1)) = (↑k + 1 + 0) * (1 - ↑k ! * (↑k + 1) * invFactH (k + 1)) -/ ring

lemma horner_eq (c k : ℕ) (xH xL aH aL y h : ℝ) : horner c k xH xL aH aL y h =
    ev k (fun j => if c < 2 then stir c j else pattern c j / j !) (xH + xL) + (xH + xL) ^ k * (aH + aL) - h := by
  induction k generalizing aH aL y with
  --> ⊢ horner c 0 xH xL aH aL y h = ev 0 … (xH + xL) + (xH + xL) ^ 0 * (aH + aL) - h
  | zero => rw [horner]; simp [ev]; /-> ⊢ aH - h + aL = aH + aL - h -/ ring
  | succ k ih =>
    --> ih : ∀ (aH aL y : ℝ), horner c k xH xL aH aL y h = ev k (fun j => if c < 2 then stir c j else pattern c j / ↑j !) (xH + xL) + (xH + xL) ^ k * (aH + aL) - h
    --> ⊢ horner c (k + 1) xH xL aH aL y h = ev (k + 1) … (xH + xL) + (xH + xL) ^ (k + 1) * (aH + aL) - h
    rw [horner]
    --> ⊢ (if k + 1 = 0 then aH - h + aL else horner c (k + 1 - 1) xH xL (top (aH * xH + taylorH c (k + 1 - 1)) y) (mulL aH aL xH xL (top (aH * xH + taylorH c (k + 1 - 1)) y - taylorH c (k + 1 - 1)) + taylorL c (k + 1 - 1)) (y * |xH + xL|) h) = …
    simp only [if_neg k.succ_ne_zero, Nat.add_sub_cancel, ih, mulL_eq, ev, sum_range_succ, taylorH, taylorL, stirL_eq,
      invFactL_eq]
    split_ifs <;> ring

lemma piL_eq : piL = π - piH := by
  unfold piL; split_ifs with h
  swap; /-> h : ¬(3 < piH ∧ piH < 4 ∧ 8 ≤ NS)  ⊢ π - piH = π - piH -/ · rfl
  --> h : 3 < piH ∧ piH < 4 ∧ 8 ≤ NS
  --> ⊢ arcsin (sinTop + pin (sin piH - sinTop) (4 ^ NS / ↑NS ! * 2) (H / 25)) = π - piH
  obtain ⟨h3, h4, hn⟩ := h
  --> h3 : 3 < piH;  h4 : piH < 4;  hn : 8 ≤ NS
  rw [pin_eq, add_sub_cancel, ← sin_pi_sub, arcsin_sin (by linarith [pi_gt_three]) (by linarith [pi_lt_four])]
  --> ⊢ |sin piH - sinTop| ≤ 4 ^ NS / ↑NS ! * 2
  have nx : ‖piH * Complex.I‖ ≤ 4 := by simp [abs_le]; /-> ⊢ -4 ≤ piH ∧ piH ≤ 4 -/ constructor <;> linarith
  have b := Complex.exp_bound' (x := piH * Complex.I) (n := NS) (by
    --> ⊢ ‖↑piH * Complex.I‖ / ↑NS.succ ≤ 1 / 2
    have : (8 : ℝ) ≤ NS := by exact_mod_cast hn
    rw [div_le_iff₀ (by positivity)]; push_cast; /-> ⊢ ‖↑piH * Complex.I‖ ≤ 1 / 2 * (↑NS + 1) -/ linarith)
  --> b : ‖Complex.exp (↑piH * Complex.I) - ∑ m ∈ range NS, (↑piH * Complex.I) ^ m / ↑m !‖ ≤ ‖↑piH * Complex.I‖ ^ NS / ↑NS ! * 2
  refine le_trans (le_of_eq ?_) (((Complex.abs_im_le_norm _).trans b).trans (by gcongr))
  --> ⊢ |sin piH - sinTop| = |(Complex.exp (↑piH * Complex.I) - ∑ m ∈ range NS, (↑piH * Complex.I) ^ m / ↑m !).im|
  simp only [sinTop, horner_eq, add_zero, mul_zero, sub_zero, Complex.sub_im, Complex.exp_ofReal_mul_I_im, Complex.im_sum, ev]
  --> ⊢ |sin piH - ∑ x ∈ range NS, (if 3 < 2 then stir 3 x else pattern 3 x / ↑x !) * piH ^ x| = |sin piH - ∑ i ∈ range NS, ((↑piH * Complex.I) ^ i / ↑i !).im|
  congr 2
  --> ⊢ ∑ x ∈ range NS, (if 3 < 2 then stir 3 x else pattern 3 x / ↑x !) * piH ^ x = ∑ i ∈ range NS, ((↑piH * Complex.I) ^ i / ↑i !).im
  refine sum_congr rfl fun k _ => ?_
  --> k : ℕ;  x✝ : k ∈ range NS
  --> ⊢ (if 3 < 2 then stir 3 k else pattern 3 k / ↑k !) * piH ^ k = ((↑piH * Complex.I) ^ k / ↑k !).im
  rw [Complex.div_natCast_im, mul_pow, ← Complex.ofReal_pow, Complex.im_ofReal_mul, Complex.I_pow_eq_pow_mod, pattern]
  --> ⊢ (if 3 < 2 then stir 3 k else (if 3 = 2 then if k = 0 then 0 else 1 else if k % 4 = 1 then 1 else if k % 4 = 3 then -1 else 0) / ↑k !) * piH ^ k = piH ^ k * (Complex.I ^ (k % 4)).im / ↑k !
  have : k % 4 < 4 := by omega
  interval_cases k % 4 <;> norm_num <;> ring

lemma q_eq (F : Facts) (s : ℕ) : q s = QQ (1 - s) / QQ s :=
  div_div_div_cancel_right₀ (by have := F.1.1.2; positivity) _ _

lemma kapL_eq (s : ℕ) : kapL s = kap s - kapH s := by
  simp only [kapL, lamPiL, piSqL, piL_eq, ellSqL, mulL_eq, divL_eq, add_sub_cancel, add_zero, kap, lam, ell]; /-> ⊢ (lamH + lamL) / (π * π) * (QQ s ^ 2 / (2 * widD) ^ 2) - kapH s = (lamH + lamL) * (QQ s / (2 * widD)) ^ 2 / π ^ 2 - kapH s -/ ring

lemma qSqL_eq (F : Facts) (s : ℕ) : qSqL s = q s ^ 2 - qSqH s := by
  simp only [qSqL, divL_eq, add_zero, q_eq F, div_pow]

lemma ZL_eq (F : Facts) (hs : s < 2) (m : ℕ) : ZL s m = 9 * zz s m ^ 2 - ZH s m := by
  simp only [ZL, restL, mulL_eq, linL_eq, qSqL_eq F, kapL_eq, add_sub_cancel, (wire F hs).z_sq, half_eq]; /-> ⊢ q s ^ 2 * (kap s * -9 + 9 * hf m ^ 2) - ZH s m = 9 * (q s ^ 2 * (hf m ^ 2 - kap s)) - ZH s m -/ ring

lemma squares_eq (k : ℕ) (aH aL y h : ℝ) : squares k aH aL y h = (1 + aH + aL) ^ 2 ^ k - h := by
  induction k generalizing aH aL with
  --> ⊢ squares 0 aH aL y h = (1 + aH + aL) ^ 2 ^ 0 - h
  | zero => rw [squares]; simp; /-> ⊢ 1 + aH - h + aL = 1 + aH + aL - h -/ ring
  | succ k ih =>
    --> ih : ∀ (aH aL : ℝ), squares k aH aL y h = (1 + aH + aL) ^ 2 ^ k - h
    --> ⊢ squares (k + 1) aH aL y h = (1 + aH + aL) ^ 2 ^ (k + 1) - h
    rw [squares]; simp only [if_neg k.succ_ne_zero, Nat.add_sub_cancel, ih]
    --> ⊢ (1 + top (aH * (2 + aH)) (|aH * (2 + aH)| * y * (1 + aH + aL) ^ 2) + (aH * (2 + aH) - top (aH * (2 + aH)) (|aH * (2 + aH)| * y * (1 + aH + aL) ^ 2) + aL * (2 + 2 * aH + aL))) ^ 2 ^ k - h = (1 + aH + aL) ^ 2 ^ (k + 1) - h
    rw [pow_succ' 2, pow_mul]; congr 2; /-> ⊢ … + … = (1 + aH + aL) ^ 2 -/ ring

lemma EEL_eq (F : Facts) (hs : s < 2) (m : ℕ) : EEL s m = EE s m - EEH s m := by
  unfold EEL; split_ifs with h
  swap; /-> h : ¬(9 * zz s m < ↑H ∧ |argH s m + argL s m| < 1 ∧ 0 < NE)  ⊢ EE s m - EEH s m = EE s m - EEH s m -/ · rfl
  --> h : 9 * zz s m < ↑H ∧ |argH s m + argL s m| < 1 ∧ 0 < NE
  --> ⊢ expL (argH s m) (argL s m) (1 / (EE s m * (1 + 7 * zz s m) + 2 ^ 40 / 2 ^ H)) (EEH s m) = EE s m - EEH s m
  obtain ⟨-, h1, hn⟩ := h
  --> h1 : |argH s m + argL s m| < 1;  hn : 0 < NE
  have e : argH s m + argL s m = -(2 * π * zz s m) / 2 ^ NQ := by
    have := (wire F hs).z_pos m
    --> this : 0 < zz s m
    simp only [argL, turnL, z3L, mulL_eq, divL_eq, sqrtL_eq, ZL_eq F hs, piL_eq, add_sub_cancel, add_zero]
    --> ⊢ π / (-3 * 2 ^ NQ / 2) * √(9 * zz s m ^ 2) = -(2 * π * zz s m) / 2 ^ NQ
    rw [show 9 * zz s m ^ 2 = (3 * zz s m) ^ 2 by ring, sqrt_sq (by positivity)]; /-> ⊢ π / (-3 * 2 ^ NQ / 2) * (3 * zz s m) = -(2 * π * zz s m) / 2 ^ NQ -/ field_simp
  simp only [expL, squares_eq, horner_eq]
  rw [pin_eq, add_sub_cancel, add_assoc, add_sub_cancel, add_sub_cancel, ← exp_nat_mul, e, EE]
  --> ⊢ rexp (↑(2 ^ NQ) * (-(2 * π * zz s m) / 2 ^ NQ)) - EEH s m = rexp (-(2 * π * zz s m)) - EEH s m
  · congr 2; push_cast; /-> ⊢ 2 ^ NQ * (-(2 * π * zz s m) / 2 ^ NQ) = -(2 * π * zz s m) -/ field_simp
  convert! exp_bound h1.le hn using 2
  obtain ⟨n, hn⟩ := Nat.exists_eq_succ_of_ne_zero hn.ne'
  --> n : ℕ;  hn : NE = n.succ  ⊢ (long)
  simp [hn, ev, sum_range_succ', pattern, div_eq_inv_mul]; /-> ⊢ rexp (argH s m + argL s m) - 1 - ∑ x ∈ range n, (↑(x + 1)!)⁻¹ * (argH s m + argL s m) ^ (x + 1) = rexp (argH s m + argL s m) - (∑ k ∈ range n, (↑(k + 1)!)⁻¹ * (argH s m + argL s m) ^ (k + 1) + 1) -/ ring

/-- A block of the denominator, and of the sum of fractions. -/
def Dn (f b : ℕ) (x : ℝ) : ℝ := ∏ i ∈ range B, (x + root f (b * B + i) ^ 2)
def Sm (s f b : ℕ) (x : ℝ) : ℝ :=
  if b < JB s then ∑ i ∈ range B, coef s f (b * B + i) / (x + root f (b * B + i) ^ 2) else 0

lemma den_zero (f b : ℕ) {j k : ℕ} (h : j < k) : den f b j k = 0 := by
  induction j generalizing k with
  --> h : 0 < k  ⊢ den f b 0 k = 0
  | zero => rw [den]; /-> ⊢ (if 0 = 0 then if k = 0 then 1 else 0 else root f (b * B + (0 - 1)) ^ 2 * den f b (0 - 1) k + if k = 0 then 0 else den f b (0 - 1) (k - 1)) = 0 -/ simp [h.ne']
  --> ih : ∀ {k : ℕ}, j < k → den f b j k = 0;  h : j + 1 < k  ⊢ den f b (j + 1) k = 0
  | succ j ih => rw [den]; /-> ⊢ (if j + 1 = 0 then if k = 0 then 1 else 0 else root f (b * B + (j + 1 - 1)) ^ 2 * den f b (j + 1 - 1) k + if k = 0 then 0 else den f b (j + 1 - 1) (k - 1)) = 0 -/ simp [ih (k := k) (by omega), ih (k := k - 1) (by omega)]

lemma ev_den (f b : ℕ) (x : ℝ) : ev (B + 1) (den f b B) x = Dn f b x := by
  suffices ∀ j, ev (j + 1) (den f b j) x = ∏ i ∈ range j, (x + root f (b * B + i) ^ 2) from this B
  intro j
  --> j : ℕ
  induction j with
  --> ⊢ ev (0 + 1) (den f b 0) x = ∏ i ∈ range 0, (x + root f (b * B + i) ^ 2)
  | zero => rw [ev, sum_range_one, den]; /-> ⊢ (if 0 = 0 then if 0 = 0 then 1 else 0 else root f (b * B + (0 - 1)) ^ 2 * den f b (0 - 1) 0 + if 0 = 0 then 0 else den f b (0 - 1) (0 - 1)) * x ^ 0 = … -/ simp
  | succ j ih =>
    --> ih : ev (j + 1) (den f b j) x = ∏ i ∈ range j, (x + root f (b * B + i) ^ 2)
    --> ⊢ ev (j + 1 + 1) (den f b (j + 1)) x = ∏ i ∈ range (j + 1), (x + root f (b * B + i) ^ 2)
    rw [prod_range_succ, ← ih]
    --> ⊢ ev (j + 1 + 1) (den f b (j + 1)) x = ev (j + 1) (den f b j) x * (x + root f (b * B + j) ^ 2)
    conv_lhs => unfold ev; unfold den
    --> ⊢ ∑ x_1 ∈ range (j + 1 + 1), (if j + 1 = 0 then if x_1 = 0 then 1 else 0 else root f (b * B + (j + 1 - 1)) ^ 2 * den f b (j + 1 - 1) x_1 + if x_1 = 0 then 0 else den f b (j + 1 - 1) (x_1 - 1)) * x ^ x_1 = …
    simp only [ev, if_neg j.succ_ne_zero, Nat.add_sub_cancel, add_mul _ _ (x ^ _), sum_add_distrib]
    --> ⊢ ∑ x_1 ∈ range (j + 1 + 1), root f (b * B + j) ^ 2 * den f b j x_1 * x ^ x_1 + ∑ x_1 ∈ range (j + 1 + 1), (if x_1 = 0 then 0 else den f b j (x_1 - 1)) * x ^ x_1 = (∑ k ∈ range (j + 1), den f b j k * x ^ k) * (x + root f (b * B + j) ^ 2)
    rw [sum_range_succ _ (j + 1), sum_range_succ' _ (j + 1), den_zero f b j.lt_succ_self]
    --> ⊢ ∑ x_1 ∈ range (j + 1), … + root f (b * B + j) ^ 2 * 0 * x ^ (j + 1) + (∑ k ∈ range (j + 1), (if k + 1 = 0 then 0 else den f b j (k + 1 - 1)) * x ^ (k + 1) + (if 0 = 0 then 0 else den f b j (0 - 1)) * x ^ 0) = …
    simp only [mul_zero, zero_mul, add_zero, if_true, sum_mul, ← sum_add_distrib]
    --> ⊢ ∑ x_1 ∈ range (j + 1), (… + (if x_1 + 1 = 0 then 0 else den f b j (x_1 + 1 - 1)) * x ^ (x_1 + 1)) = ∑ i ∈ range (j + 1), den f b j i * x ^ i * (x + root f (b * B + j) ^ 2)
    exact sum_congr rfl fun k _ => by simp; /-> k : ℕ;  x✝ : k ∈ range (j + 1)  ⊢ root f (b * B + j) ^ 2 * den f b j k * x ^ k + den f b j k * x ^ (k + 1) = den f b j k * x ^ k * (x + root f (b * B + j) ^ 2) -/ ring

lemma synthetic (e : ℕ → ℝ) (n : ℕ) (x y : ℝ) :
    ev (n + 1) (fun k => ∑ j ∈ range (n - k), e (k + j + 1) * y ^ j) x * (x - y) = ev (n + 1) e x - ev (n + 1) e y := by
  rw [ev, sum_range_succ, Nat.sub_self, sum_range_zero, zero_mul, add_zero, ev, ev, ← sum_sub_distrib, sum_range_succ']
  --> ⊢ (∑ x_1 ∈ range n, (∑ j ∈ range (n - x_1), e (x_1 + j + 1) * y ^ j) * x ^ x_1) * (x - y) = ∑ k ∈ range n, (e (k + 1) * x ^ (k + 1) - e (k + 1) * y ^ (k + 1)) + (e 0 * x ^ 0 - e 0 * y ^ 0)
  simp only [sum_mul, pow_zero, sub_self, add_zero]
  --> ⊢ ∑ x_1 ∈ range n, ∑ i ∈ range (n - x_1), e (x_1 + i + 1) * y ^ i * x ^ x_1 * (x - y) = …
  rw [← sum_range_diag_flip]
  --> ⊢ ∑ m ∈ range n, ∑ k ∈ range (m + 1), e (k + (m - k) + 1) * y ^ (m - k) * x ^ k * (x - y) = …
  refine sum_congr rfl fun i _ => ?_
  --> i : ℕ;  x✝ : i ∈ range n
  --> ⊢ ∑ k ∈ range (i + 1), e (k + (i - k) + 1) * y ^ (i - k) * x ^ k * (x - y) = e (i + 1) * x ^ (i + 1) - e (i + 1) * y ^ (i + 1)
  rw [← mul_sub, ← geom_sum₂_mul, sum_mul, mul_sum]
  --> ⊢ … = ∑ i_1 ∈ range (i + 1), e (i + 1) * (x ^ i_1 * y ^ (i + 1 - 1 - i_1) * (x - y))
  refine sum_congr rfl fun k hk => ?_
  --> k : ℕ;  hk : k ∈ range (i + 1)
  --> ⊢ e (k + (i - k) + 1) * y ^ (i - k) * x ^ k * (x - y) = e (i + 1) * (x ^ k * y ^ (i + 1 - 1 - k) * (x - y))
  rw [Nat.add_sub_cancel' (mem_range_succ_iff.1 hk), Nat.add_sub_cancel]; /-> ⊢ e (i + 1) * y ^ (i - k) * x ^ k * (x - y) = e (i + 1) * (x ^ k * y ^ (i - k) * (x - y)) -/ ring

lemma inZ_two (s f b : ℕ) : inZ s f 2 b = den f b B := funext fun _ => if_pos rfl

lemma ev_inZ (s f b : ℕ) {x : ℝ} (hx : ∀ i, x + root f i ^ 2 ≠ 0) :
    ev (B + 1) (inZ s f 1 b) x + ev (B + 1) (inZ s f 0 b) x = Sm s f b x * Dn f b x := by
  unfold Sm; split_ifs with h
  swap; /-> h : ¬b < JB s  ⊢ ev (B + 1) (inZ s f 1 b) x + ev (B + 1) (inZ s f 0 b) x = 0 * Dn f b x -/ · simp [ev, inZ, h]
  --> h : b < JB s  ⊢ … = (∑ i ∈ range B, coef s f (b * B + i) / (x + root f (b * B + i) ^ 2)) * Dn f b x
  trans ∑ i ∈ range B, coef s f (b * B + i) *
    ev (B + 1) (fun k => ∑ j ∈ range (B - k), den f b B (k + j + 1) * (-root f (b * B + i) ^ 2) ^ j) x
  --> ⊢ … = ∑ i ∈ range B, coef s f (b * B + i) * ev (B + 1) (fun k => ∑ j ∈ range (B - k), den f b B (k + j + 1) * (-root f (b * B + i) ^ 2) ^ j) x
  · simp only [ev, inZ, if_pos h, show (1 : ℕ) ≠ 2 by omega, show (0 : ℕ) ≠ 2 by omega, if_false, mu, mul_sum, sum_mul,
      ← sum_add_distrib]
    --> ⊢ ∑ x_1 ∈ range (B + 1), ∑ x_2 ∈ range (B - x_1), ∑ x_3 ∈ range B, (den f b B (x_1 + x_2 + 1) * (piece s f 1 (b * B + x_3) * rootPow f (b * B + x_3) x_2) * x ^ x_1 + den f b B (x_1 + x_2 + 1) * (piece s f 0 (b * B + x_3) * rootPow f (b * B + x_3) x_2) * x ^ x_1) = ∑ x_1 ∈ range B, ∑ x_2 ∈ range (B + 1), ∑ i ∈ range (B - x_2), coef s f (b * B + x_1) * (den f b B (x_2 + i + 1) * (-root f (b * B + x_1) ^ 2) ^ i * x ^ x_2)
    conv_rhs => rw [sum_comm]
    --> ⊢ … = ∑ y ∈ range (B + 1), ∑ x_1 ∈ range B, ∑ i ∈ range (B - y), coef s f (b * B + x_1) * (den f b B (y + i + 1) * (-root f (b * B + x_1) ^ 2) ^ i * x ^ y)
    refine sum_congr rfl fun k _ => sum_comm.trans (sum_congr rfl fun i _ => sum_congr rfl fun j _ => ?_)
    --> k : ℕ;  x✝² : k ∈ range (B + 1);  i : ℕ;  x✝¹ : i ∈ range B;  j : ℕ;  x✝ : j ∈ range (B - k)
    --> ⊢ den f b B (k + j + 1) * (piece s f 1 (b * B + i) * rootPow f (b * B + i) j) * x ^ k + den f b B (k + j + 1) * (piece s f 0 (b * B + i) * rootPow f (b * B + i) j) * x ^ k = coef s f (b * B + i) * (den f b B (k + j + 1) * (-root f (b * B + i) ^ 2) ^ j * x ^ k)
    rw [coef, rootPow]; /-> ⊢ den f b B (k + j + 1) * (piece s f 1 (b * B + i) * (-root f (b * B + i) ^ 2) ^ j) * x ^ k + den f b B (k + j + 1) * (piece s f 0 (b * B + i) * (-root f (b * B + i) ^ 2) ^ j) * x ^ k = (piece s f 1 (b * B + i) + piece s f 0 (b * B + i)) * … -/ ring
  --> ⊢ ∑ i ∈ range B, coef s f (b * B + i) * ev (B + 1) (fun k => ∑ j ∈ range (B - k), den f b B (k + j + 1) * (-root f (b * B + i) ^ 2) ^ j) x = …
  rw [sum_mul]
  --> ⊢ … = ∑ i ∈ range B, … * Dn f b x
  refine sum_congr rfl fun i hi => ?_
  --> i : ℕ;  hi : i ∈ range B
  --> ⊢ coef s f (b * B + i) * ev (B + 1) (fun k => ∑ j ∈ range (B - k), den f b B (k + j + 1) * (-root f (b * B + i) ^ 2) ^ j) x = coef s f (b * B + i) / (x + root f (b * B + i) ^ 2) * Dn f b x
  have := synthetic (den f b B) B x (-root f (b * B + i) ^ 2)
  --> this : ev (B + 1) (fun k => ∑ j ∈ range (B - k), den f b B (k + j + 1) * (-root f (b * B + i) ^ 2) ^ j) x * (x - -root f (b * B + i) ^ 2) = ev (B + 1) (den f b B) x - ev (B + 1) (den f b B) (-root f (b * B + i) ^ 2)
  rw [ev_den, ev_den, show Dn f b (-root f (b * B + i) ^ 2) = 0 from prod_eq_zero hi (neg_add_cancel _), sub_zero,
    sub_neg_eq_add] at this
  --> this : … * (x + root f (b * B + i) ^ 2) = Dn f b x
  rw [eq_div_of_mul_eq (hx _) this]; /-> ⊢ coef s f (b * B + i) * (Dn f b x / (x + root f (b * B + i) ^ 2)) = … -/ ring

lemma poly_eq {p c : ℕ → ℝ} {x : ℝ} (h : ∀ k, p k = if k = 0 then 0 else p (k - 1) * x + c (B + 1 - k)) :
    p (B + 1) = ev (B + 1) c x := by
  have (k : ℕ) : ∀ j, j + k = B + 1 → ev j c x + x ^ j * p k = ev (B + 1) c x := by
    induction k with
    --> ⊢ ∀ (j : ℕ), j + 0 = B + 1 → ev j c x + x ^ j * p 0 = ev (B + 1) c x
    | zero => intro j (hj : j = _); rw [h, hj]; /-> j : ℕ;  hj : j = B + 1  ⊢ (ev (B + 1) c x + x ^ (B + 1) * if 0 = 0 then 0 else p (0 - 1) * x + c (B + 1 - 0)) = ev (B + 1) c x -/ simp
    | succ k ih =>
      --> ih : ∀ (j : ℕ), j + k = B + 1 → ev j c x + x ^ j * p k = ev (B + 1) c x
      --> ⊢ ∀ (j : ℕ), j + (k + 1) = B + 1 → ev j c x + x ^ j * p (k + 1) = ev (B + 1) c x
      intro j hj
      --> j : ℕ;  hj : j + (k + 1) = B + 1
      rw [← ih (j + 1) (by omega), h, if_neg k.succ_ne_zero, Nat.add_sub_cancel, ← hj, Nat.add_sub_cancel, ev, ev,
        sum_range_succ]; /-> ⊢ ∑ k ∈ range j, c k * x ^ k + x ^ j * (p k * x + c j) = ∑ x_1 ∈ range j, c x_1 * x ^ x_1 + c j * x ^ j + x ^ (j + 1) * p k -/ ring
  simpa [ev] using this (B + 1) 0 (by omega)

@[to_additive] lemma prod_blocks {R : Type} [CommMonoid R] (a : ℕ → R) (n k : ℕ) :
    ∏ b ∈ range n, ∏ i ∈ range k, a (b * k + i) = ∏ i ∈ range (n * k), a i := by
  induction n with
  | zero => simp
  | succ n ih => rw [prod_range_succ, ih, Nat.succ_mul, prod_range_add]

lemma sum_Sm (s f : ℕ) {n : ℕ} (h : JB s ≤ n) (x : ℝ) :
    (∑ b ∈ range n, Sm s f b (-9 * x)) * (-9 * x) = PP f (JB s * B) (coef s f) x := by
  rw [← sum_subset (range_mono h) fun b _ hb => by rw [Sm, if_neg (mt mem_range.2 hb)], PP, ← sum_blocks, sum_mul]
  --> ⊢ ∑ i ∈ range (JB s), Sm s f i (-9 * x) * (-9 * x) = ∑ b ∈ range (JB s), ∑ i ∈ range B, coef s f (b * B + i) * (x / (x - pol f (b * B + i)))
  refine sum_congr rfl fun b hb => ?_
  --> b : ℕ;  hb : b ∈ range (JB s)
  --> ⊢ Sm s f b (-9 * x) * (-9 * x) = ∑ i ∈ range B, coef s f (b * B + i) * (x / (x - pol f (b * B + i)))
  rw [Sm, if_pos (mem_range.1 hb), sum_mul]
  --> ⊢ ∑ i ∈ range B, coef s f (b * B + i) / (-9 * x + root f (b * B + i) ^ 2) * (-9 * x) = …
  refine sum_congr rfl fun i _ => ?_
  --> i : ℕ;  x✝ : i ∈ range B
  --> ⊢ coef s f (b * B + i) / (-9 * x + root f (b * B + i) ^ 2) * (-9 * x) = coef s f (b * B + i) * (x / (x - pol f (b * B + i)))
  rw [show x - pol f (b * B + i) = (-9 * x + root f (b * B + i) ^ 2) / -9 by unfold pol root; ring, div_div_eq_mul_div]
  --> ⊢ … = coef s f (b * B + i) * (x * -9 / (-9 * x + root f (b * B + i) ^ 2))
  ring

lemma frac_eq (h2 : f < 2) (hm : m < M s) :
    (fracH s f m + fracL s f m) * (-9 * hf m ^ 2) = PP f (JB s * B) (coef s f) (hf m ^ 2) := by
  have q (n1 n0 d h : ℝ) : quotL n1 n0 d h = (n1 + n0) / d - h := by
    simp only [quotL]; split_ifs with e
    --> e : d = 0  ⊢ -h = (n1 + n0) / d - h
    · simp [e]
    --> e : ¬d = 0
    --> ⊢ (n1 - top h (|h| * 2 ^ (3 * H / 4)) * d - (h - top h (|h| * 2 ^ (3 * H / 4))) * d + n0) / d = (n1 + n0) / d - h
    · field_simp; /-> ⊢ n1 - top h (|h| * 2 ^ (3 * H / 4)) * d - d * (h - top h (|h| * 2 ^ (3 * H / 4))) + n0 = n1 + n0 - d * h -/ ring
  have p (r b : ℕ) : atOwn s f r b m = ev (B + 1) (inZ s f r b) (-9 * hf m ^ 2) := by
    rw [atOwn, if_pos hm, half_eq]; /-> ⊢ polyZ s f r b (B + 1) (-9 * hf m ^ 2) = ev (B + 1) (inZ s f r b) (-9 * hf m ^ 2) -/ exact poly_eq (p := fun k => polyZ s f r b k _) fun k => by rw [polyZ]
  have hx (i : ℕ) : -9 * hf m ^ 2 + root f i ^ 2 ≠ 0 := by
    rcases i with _ | i
    --> ⊢ -9 * hf m ^ 2 + root f 0 ^ 2 ≠ 0
    · simp [root, (hf_pos m).ne']
    --> ⊢ -9 * hf m ^ 2 + root f (i + 1) ^ 2 ≠ 0
    · refine fun h => (expo_TT h2).off_pole i m ?_
      --> h : -9 * hf m ^ 2 + root f (i + 1) ^ 2 = 0  ⊢ hf m ^ 2 - (↑i + TT f) ^ 2 = 0
      simp only [root, if_neg i.succ_ne_zero, TT] at h ⊢; push_cast at h; /-> h : -9 * hf m ^ 2 + (3 * (↑i + 1) + 1 + ↑f) ^ 2 = 0  ⊢ hf m ^ 2 - (↑i + (4 + ↑f) / 3) ^ 2 = 0 -/ linarith
  rw [← sum_Sm s f le_rfl, fracH, fracL, ← sum_add_distrib]
  --> ⊢ (∑ x ∈ range (JB s), (quotH s f x m + quotL (atOwn s f 1 x m) (atOwn s f 0 x m) (atOwn s f 2 x m) (quotH s f x m))) * (-9 * hf m ^ 2) = (∑ b ∈ range (JB s), Sm s f b (-9 * hf m ^ 2)) * (-9 * hf m ^ 2)
  congr 1
  --> ⊢ ∑ x ∈ range (JB s), … = ∑ b ∈ range (JB s), Sm s f b (-9 * hf m ^ 2)
  refine sum_congr rfl fun b _ => ?_
  --> b : ℕ;  x✝ : b ∈ range (JB s)
  --> ⊢ quotH s f b m + quotL (atOwn s f 1 b m) (atOwn s f 0 b m) (atOwn s f 2 b m) (quotH s f b m) = Sm s f b (-9 * hf m ^ 2)
  rw [q, add_sub_cancel, p, p, p, ev_inZ s f b hx, inZ_two, ev_den]
  --> ⊢ Sm s f b (-9 * hf m ^ 2) * Dn f b (-9 * hf m ^ 2) / Dn f b (-9 * hf m ^ 2) = Sm s f b (-9 * hf m ^ 2)
  exact mul_div_cancel_right₀ _ (prod_ne_zero_iff.2 fun i _ => hx _)

lemma ratioL_eq (f m : ℕ) : ratioL f m = rr (TT f) m - ratioH f m := by
  induction m with
  --> ⊢ ratioL f 0 = rr (TT f) 0 - ratioH f 0
  | zero => rw [ratioL]; /-> ⊢ (if 0 = 0 then 1 - ratioH f 0 + 0 else divL (ratioH f (0 - 1) * 1 * (6 * ↑(0 - 1) + 1 - 2 * ↑f)) ((ratioH f (0 - 1) * 0 + ratioL f (0 - 1) * (1 + 0)) * (6 * ↑(0 - 1) + 1 - 2 * ↑f)) (↑(6 * (0 - 1) + 11 + 2 * f)) 0 (ratioH f 0)) = rr (TT f) 0 - ratioH f 0 -/ simp [rr]
  | succ n ih =>
    --> n : ℕ;  ih : ratioL f n = rr (TT f) n - ratioH f n
    --> ⊢ ratioL f (n + 1) = rr (TT f) (n + 1) - ratioH f (n + 1)
    rw [ratioL, rr_succ, if_neg n.succ_ne_zero, Nat.add_sub_cancel, divL_eq, ih]; unfold hf TT; push_cast; field_simp; /-> ⊢ ((6 * ↑n + 1 - 2 * ↑f) * (ratioH f n + (ratioH f n * 0 + (rr ((4 + ↑f) / 3) n - ratioH f n) * (1 + 0))) - (6 * ↑n + 11 + 2 * ↑f + 0) * ratioH f (n + 1)) * (3 * (↑n * 2 + 1) + 2 * (4 + ↑f)) = (6 * ↑n + 11 + 2 * ↑f + 0) * (rr ((4 + ↑f) / 3) n * (3 * (↑n * 2 + 1 + 2) - 2 * (4 + ↑f)) - ratioH f (n + 1) * (3 * (↑n * 2 + 1) + 2 * (4 + ↑f))) -/ ring

lemma evC_stir (F : Facts) (f : ℕ) (x : ℂ) : evC KS (stir f) x = evC K (stir f) x :=
  sum_subset (range_mono F.2.2.2.1.2.2.1) fun k _ hk => by simp [stir, stirHat_eq, mt mem_range.2 hk]

lemma Rr_near (F : Facts) (h2 : f < 2) (m : ℕ) : ∃ δ, |δ| ≤ eta ∧ Rr (TT f) m = (baseH f m + baseL f m) * exp δ := by
  have w := wire F one_lt_two
  --> w : Wire 1
  have h := expo_TT h2
  --> h : Expo (TT f)
  obtain ⟨δ, h1, e⟩ := stirling_real F h2 (w.Ww le_rfl)
  --> δ : ℝ;  h1 : |δ| ≤ 32 * stirErr f
  --> e : Rr (TT f) (M 1) = hf (M 1) ^ (1 - 2 * TT f) * ev K (stir f) (1 / hf (M 1) ^ 2) * rexp δ
  refine ⟨δ, by linarith [le_eta one_lt_two h2, EE_pos 1 (M 1)], ?_⟩
  --> ⊢ Rr (TT f) m = (baseH f m + baseL f m) * rexp δ
  have : rr (TT f) (M 1) ≠ 0 := prod_ne_zero_iff.2 fun n _ => div_ne_zero
    (neg_ne_zero.1 (h.ne' (-n - 2) (by unfold hf; push_cast; ring))) (add_pos (hf_pos n) h.pos).ne'
  have e1 (x : ℝ) : ev KS (stir f) x = ev K (stir f) x := by simpa [evC_ofReal] using evC_stir F f x
  have e2 : hf (M 1) ^ (1 - 2 * TT f) = (cbrt (hf (M 1) ^ (5 + 2 * f)))⁻¹ := by
    rw [rpow_def_of_pos (hf_pos _), cbrt, ← exp_neg, log_pow, TT]; congr 1; push_cast; /-> ⊢ log (hf (M 1)) * (1 - 2 * ((4 + ↑f) / 3)) = -((5 + 2 * ↑f) * log (hf (M 1)) / 3) -/ ring
  rw [h.Rr_eq, ← eq_div_iff this, e2] at e
  --> e : Rr (TT f) 0 = (cbrt (hf (M 1) ^ (5 + 2 * f)))⁻¹ * ev K (stir f) (1 / hf (M 1) ^ 2) * rexp δ / rr (TT f) (M 1)
  simp only [baseL, firstL, edgeDenL, edgeSumL, edgePowL, edgeL, ratioL_eq, mulL_eq, divL_eq, cbrtL_eq, horner_eq,
    add_sub_cancel, add_zero, mul_zero, if_pos h2, e1, half_eq]
  --> ⊢ Rr (TT f) m = rr (TT f) m * (ev K (stir f) (1 / hf (M 1) ^ 2) / (cbrt (hf (M 1) ^ (5 + 2 * f)) * rr (TT f) (M 1))) * rexp δ
  rw [h.Rr_eq, e]; /-> ⊢ (cbrt (hf (M 1) ^ (5 + 2 * f)))⁻¹ * ev K (stir f) (1 / hf (M 1) ^ 2) * rexp δ / rr (TT f) (M 1) * rr (TT f) m = … -/ ring

lemma up_eq (F : Facts) (s k : ℕ) : upL s k = (18 * q s ^ 2) ^ k * (k ! : ℝ) - upH s k := by
  induction k with
  --> ⊢ upL s 0 = (18 * q s ^ 2) ^ 0 * ↑0! - upH s 0
  | zero => rw [upL]; /-> ⊢ (if 0 = 0 then 1 - upH s 0 + 0 else divL (upH s (0 - 1) * slopeH s * ↑(0 - 1 + 1)) ((upH s (0 - 1) * slopeL s + upL s (0 - 1) * (slopeH s + slopeL s)) * ↑(0 - 1 + 1)) 1 0 (upH s 0)) = (18 * q s ^ 2) ^ 0 * ↑0! - upH s 0 -/ simp
  | succ k ih =>
    --> ih : upL s k = (18 * q s ^ 2) ^ k * ↑k ! - upH s k
    --> ⊢ upL s (k + 1) = (18 * q s ^ 2) ^ (k + 1) * ↑(k + 1)! - upH s (k + 1)
    rw [upL, if_neg k.succ_ne_zero, Nat.add_sub_cancel, divL_eq, ih, Nat.factorial_succ, slopeL, linL_eq, qSqL_eq F]
    --> ⊢ (upH s k * slopeH s * ↑(k + 1) + (upH s k * ((qSqH s + (q s ^ 2 - qSqH s)) * 18 + 0 - slopeH s) + ((18 * q s ^ 2) ^ k * ↑k ! - upH s k) * (slopeH s + ((qSqH s + (q s ^ 2 - qSqH s)) * 18 + 0 - slopeH s))) * ↑(k + 1)) / (1 + 0) - upH s (k + 1) = (18 * q s ^ 2) ^ (k + 1) * ↑((k + 1) * k !) - upH s (k + 1)
    push_cast; /-> ⊢ (upH s k * slopeH s * (↑k + 1) + … * (↑k + 1)) / (1 + 0) - upH s (k + 1) = (18 * q s ^ 2) ^ (k + 1) * ((↑k + 1) * ↑k !) - upH s (k + 1) -/ ring

lemma down_eq (s k : ℕ) : down s k = (1 / 8 - kap s / 2) ^ k / k ! ∧ downL s k = down s k - downH s k := by
  induction k with
  --> ⊢ down s 0 = (1 / 8 - kap s / 2) ^ 0 / ↑0! ∧ downL s 0 = down s 0 - downH s 0
  | zero => rw [downL, down]; /-> ⊢ (if 0 = 0 then 1 + 0 else down s (0 - 1) * (offsetH s + offsetL s) * 1 / ↑(0 - 1 + 1)) = (1 / 8 - kap s / 2) ^ 0 / ↑0! ∧ (if 0 = 0 then 1 - downH s 0 + 0 else divL (downH s (0 - 1) * offsetH s * 1) ((downH s (0 - 1) * offsetL s + downL s (0 - 1) * (offsetH s + offsetL s)) * 1) (↑(0 - 1 + 1)) 0 (downH s 0)) = (if 0 = 0 then 1 + 0 else down s (0 - 1) * (offsetH s + offsetL s) * 1 / ↑(0 - 1 + 1)) - downH s 0 -/ simp
  | succ k ih =>
    --> ih : down s k = (1 / 8 - kap s / 2) ^ k / ↑k ! ∧ downL s k = down s k - downH s k
    --> ⊢ down s (k + 1) = (1 / 8 - kap s / 2) ^ (k + 1) / ↑(k + 1)! ∧ downL s (k + 1) = down s (k + 1) - downH s (k + 1)
    rw [downL, down]
    simp only [if_neg k.succ_ne_zero, Nat.add_sub_cancel, divL_eq, ih.2, ih.1, Nat.factorial_succ, offsetL, linL_eq,
      kapL_eq, pow_succ _ k, add_zero]
    generalize (1 / 8 - kap s / 2) ^ k = t
    --> t : ℝ  ⊢ (long)
    push_cast; constructor <;> field_simp <;> ring

lemma inT_eq (F : Facts) (s f c b k : ℕ) : inTH s f c b k + inTL s f c b k = (∑ j ∈ range (B + 1 - k),
    (wholeH s f c b (k + j) + wholeL s f c b (k + j)) * ((18 * q s ^ 2) ^ (k + j) * (k + j)!) * down s j) / k ! := by
  have e : ∑ r ∈ range 2, ∑ g ∈ range (B / group + 1), slab s f c b k r g =
      ∑ j ∈ range (B + 1 - k), scaledH s f c b (k + j) * downH s j := by
    have : B < (B / group + 1) * group := by
      rw [mul_comm]; /-> ⊢ B < group * (B / group + 1) -/ exact Nat.lt_mul_div_succ _ (Nat.succ_pos _)
    trans ∑ j ∈ range ((B / group + 1) * group), if j < B + 1 - k then scaledH s f c b (k + j) * downH s j else 0
    --> ⊢ … = ∑ j ∈ range ((B / group + 1) * group), if j < B + 1 - k then scaledH s f c b (k + j) * downH s j else 0
    · rw [← sum_blocks, sum_range_succ _ 1, sum_range_one]
      --> ⊢ ∑ g ∈ range (B / group + 1), slab s f c b k 0 g + ∑ g ∈ range (B / group + 1), slab s f c b k 1 g = ∑ b_1 ∈ range (B / group + 1), ∑ i ∈ range group, if b_1 * group + i < B + 1 - k then scaledH s f c b (k + (b_1 * group + i)) * downH s (b_1 * group + i) else 0
      simp only [slab, ← sum_add_distrib, if_true, one_ne_zero, if_false]
      --> ⊢ ∑ x ∈ range (B / group + 1), ∑ x_1 ∈ range group, ((if x * group + x_1 < B + 1 - k then scaledH s f c b (k + (x * group + x_1)) * downTop s (x * group + x_1) else 0) + if x * group + x_1 < B + 1 - k then scaledH s f c b (k + (x * group + x_1)) * (downH s (x * group + x_1) - downTop s (x * group + x_1)) else 0) = …
      exact sum_congr rfl fun _ _ => sum_congr rfl fun _ _ => by split_ifs <;> ring
    --> ⊢ (∑ j ∈ range ((B / group + 1) * group), if j < B + 1 - k then scaledH s f c b (k + j) * downH s j else 0) = …
    · rw [← sum_filter]; congr 1; ext j; simp only [mem_filter, mem_range]; /-> j : ℕ  ⊢ j < (B / group + 1) * group ∧ j < B + 1 - k ↔ j < B + 1 - k -/ omega
  simp only [inTL, sum_sub_distrib, e]
  --> ⊢ inTH s f c b k + (∑ x ∈ range 2, ∑ x_1 ∈ range (B / group + 1), top (slab s f c b k x x_1) (|inTH s f c b k| * ↑k !) - inTH s f c b k * ↑k ! + (∑ j ∈ range (B + 1 - k), scaledH s f c b (k + j) * downH s j - ∑ x ∈ range 2, ∑ x_1 ∈ range (B / group + 1), top (slab s f c b k x x_1) (|inTH s f c b k| * ↑k !)) + ∑ j ∈ range (B + 1 - k), (scaledH s f c b (k + j) * downL s j + scaledL s f c b (k + j) * down s j)) / ↑k ! = …
  rw [add_div' _ _ _ (by positivity), sub_add_sub_cancel', ← add_assoc, add_sub_cancel, ← sum_add_distrib]
  --> ⊢ (∑ x ∈ range (B + 1 - k), (scaledH s f c b (k + x) * downH s x + (scaledH s f c b (k + x) * downL s x + scaledL s f c b (k + x) * down s x))) / ↑k ! = …
  congr 1
  --> ⊢ ∑ x ∈ range (B + 1 - k), … = ∑ j ∈ range (B + 1 - k), …
  exact sum_congr rfl fun j _ => by rw [(down_eq s j).2, scaledL, mulL_eq, up_eq F]; /-> j : ℕ;  x✝ : j ∈ range (B + 1 - k)  ⊢ scaledH s f c b (k + j) * downH s j + (scaledH s f c b (k + j) * (down s j - downH s j) + (… * (upH s (k + j) + ((18 * q s ^ 2) ^ (k + j) * ↑(k + j)! - upH s (k + j))) - scaledH s f c b (k + j)) * down s j) = (wholeH s f c b (k + j) + wholeL s f c b (k + j)) * … * down s j -/ ring

lemma block_eq (F : Facts) (hs : s < 2) (f c b m : ℕ) (h : degree s c b = B + 1) : blockH s f c b m + blockL s f c b m =
    ev (B + 1) (fun k => wholeH s f c b k + wholeL s f c b k) (9 * zz s m ^ 2) := by
  rw [blockH, blockL, h, poly_eq (p := fun k => polyH s f c b k _) (c := inTH s f c b) fun k => by rw [polyH],
    poly_eq (p := fun k => polyL s f c b k _) (c := inTL s f c b) fun k => by rw [polyL],
    show 9 * zz s m ^ 2 = 18 * q s ^ 2 * (m * (m + 1 : ℕ) / 2 + (1 / 8 - kap s / 2)) by
      rw [(wire F hs).z_sq, hf]; push_cast; /-> ⊢ 9 * (q s ^ 2 * ((↑m + 1 / 2) ^ 2 - kap s)) = 18 * q s ^ 2 * (↑m * (↑m + 1) / 2 + (1 / 8 - kap s / 2)) -/ ring]
  --> ⊢ ev (B + 1) (inTH s f c b) (↑m * ↑(m + 1) / 2) + ev (B + 1) (inTL s f c b) (↑m * ↑(m + 1) / 2) = ev (B + 1) … (18 * q s ^ 2 * (↑m * ↑(m + 1) / 2 + (1 / 8 - kap s / 2)))
  generalize (m * (m + 1 : ℕ) / 2 : ℝ) = t
  --> t : ℝ
  --> ⊢ ev (B + 1) (inTH s f c b) t + ev (B + 1) (inTL s f c b) t = ev (B + 1) … (18 * q s ^ 2 * (t + (1 / 8 - kap s / 2)))
  simp only [ev, ← sum_add_distrib, ← add_mul, inT_eq F, sum_div, sum_mul]
  --> ⊢ ∑ x ∈ range (B + 1), ∑ i ∈ range (B + 1 - x), (wholeH s f c b (x + i) + wholeL s f c b (x + i)) * ((18 * q s ^ 2) ^ (x + i) * ↑(x + i)!) * down s i / ↑x ! * t ^ x = ∑ x ∈ range (B + 1), (wholeH s f c b x + wholeL s f c b x) * … ^ x
  rw [← sum_range_diag_flip]
  --> ⊢ ∑ m ∈ range (B + 1), ∑ k ∈ range (m + 1), (wholeH s f c b (k + (m - k)) + wholeL s f c b (k + (m - k))) * ((18 * q s ^ 2) ^ (k + (m - k)) * ↑(k + (m - k))!) * down s (m - k) / ↑k ! * t ^ k = …
  refine sum_congr rfl fun n _ => ?_
  --> n : ℕ;  x✝ : n ∈ range (B + 1)
  --> ⊢ ∑ k ∈ range (n + 1), (wholeH s f c b (k + (n - k)) + wholeL s f c b (k + (n - k))) * ((18 * q s ^ 2) ^ (k + (n - k)) * ↑(k + (n - k))!) * down s (n - k) / ↑k ! * t ^ k = (wholeH s f c b n + wholeL s f c b n) * … ^ n
  rw [mul_pow (18 * _), add_pow, mul_sum, mul_sum]
  --> ⊢ … = ∑ i ∈ range (n + 1), … * ((18 * q s ^ 2) ^ n * (t ^ i * (1 / 8 - kap s / 2) ^ (n - i) * ↑(n.choose i)))
  refine sum_congr rfl fun k hk => ?_
  --> k : ℕ;  hk : k ∈ range (n + 1)
  --> ⊢ … = … * ((18 * q s ^ 2) ^ n * (t ^ k * (1 / 8 - kap s / 2) ^ (n - k) * ↑(n.choose k)))
  rw [Nat.add_sub_cancel' (mem_range_succ_iff.1 hk), (down_eq _ _).1, Nat.cast_choose _ (mem_range_succ_iff.1 hk)]
  --> ⊢ … * ((18 * q s ^ 2) ^ n * ↑n !) * ((1 / 8 - kap s / 2) ^ (n - k) / ↑(n - k)!) / ↑k ! * t ^ k = (wholeH s f c b n + wholeL s f c b n) * ((18 * q s ^ 2) ^ n * (… * (↑n ! / (↑k ! * ↑(n - k)!))))
  generalize (1 / 8 - kap s / 2) = u
  --> u : ℝ
  --> ⊢ … * (u ^ (n - k) / ↑(n - k)!) / ↑k ! * t ^ k = … * ((18 * q s ^ 2) ^ n * (t ^ k * u ^ (n - k) * (↑n ! / (↑k ! * ↑(n - k)!))))
  field_simp

lemma blockL_one (F : Facts) (hs : s < 2) (f b m : ℕ) :
    blockL s f 1 b m = Dn f b (9 * zz s m ^ 2) - blockH s f 1 b m := by
  rw [eq_sub_iff_add_eq', block_eq F hs f 1 b m (by simp [degree]), ← ev_den]
  --> ⊢ ev (B + 1) (fun k => wholeH s f 1 b k + wholeL s f 1 b k) (9 * zz s m ^ 2) = ev (B + 1) (den f b B) (9 * zz s m ^ 2)
  simp only [wholeL, one_ne_zero, if_false, add_sub_cancel, inZ_two]

lemma blockL_zero (F : Facts) (hs : s < 2) (f b m : ℕ) :
    blockL s f 0 b m = Sm (1 - s) f b (9 * zz s m ^ 2) * Dn f b (9 * zz s m ^ 2) - blockH s f 0 b m := by
  rcases lt_or_ge b (JB (1 - s)) with h | h
  --> h : b < JB (1 - s)
  · have := (wire F hs).z_pos m
    --> this : 0 < zz s m
    rw [eq_sub_iff_add_eq', block_eq F hs f 0 b m (by simp [degree, h]), ← ev_inZ _ _ _ fun _ => by positivity]
    --> ⊢ ev (B + 1) (fun k => wholeH s f 0 b k + wholeL s f 0 b k) (9 * zz s m ^ 2) = ev (B + 1) (inZ (1 - s) f 1 b) (9 * zz s m ^ 2) + ev (B + 1) (inZ (1 - s) f 0 b) (9 * zz s m ^ 2)
    simp only [wholeL, if_true, ← add_assoc, add_sub_cancel, ev, add_mul, sum_add_distrib]
  --> h : JB (1 - s) ≤ b
  · rw [blockL, blockH, show degree s 0 b = 0 by simp [degree, h], polyH, polyL]; /-> ⊢ (if 0 = 0 then 0 else polyL s f 0 b (0 - 1) (↑m * ↑(m + 1) / 2) * (↑m * ↑(m + 1) / 2) + inTL s f 0 b (B + 1 - 0)) = … - if 0 = 0 then 0 else polyH s f 0 b (0 - 1) (↑m * ↑(m + 1) / 2) * (↑m * ↑(m + 1) / 2) + inTH s f 0 b (B + 1 - 0) -/ simp [Sm, h.not_gt]

/-- What `finish` computes. -/
def fin (s m : ℕ) (g n0 d0 n1 d1 : ℝ) : ℝ :=
  let k := (alphaH s m + alphaL s m) * g
  let o := √((betaH s m + betaL s m) / (k * (d0 * d1)))
  if |o * (k * n0)| + |o * (-243 * n1)| < cap then amp s m - (o * (k * n0) + o * (-243 * n1)) else 1

lemma finish_eq (s m : ℕ) (gH gL n0H n0L d0H d0L n1H n1L d1H d1L : ℝ) : finish s m gH gL n0H n0L d0H d0L n1H n1L d1H d1L
    = fin s m (gH + gL) (n0H + n0L) (d0H + d0L) (n1H + n1L) (d1H + d1L) := by
  simp only [finish, mulL_eq, dotL_eq, divL_eq, sqrtL_eq, add_sub_cancel, add_zero, fin, amp]
  congr 1; ring

lemma sweep_eq (F : Facts) (hs : s < 2) (m b : ℕ) (gH gL n0H n0L d0H d0L n1H n1L d1H d1L : ℝ) :
    sweep s m b gH gL n0H n0L d0H d0L n1H n1L d1H d1L = fin s m (gH + gL)
      ((n0H + n0L + (d0H + d0L) * ∑ i ∈ range (b + 1), Sm (1 - s) 0 i (9 * zz s m ^ 2))
        * ∏ i ∈ range (b + 1), Dn 0 i (9 * zz s m ^ 2)) ((d0H + d0L) * ∏ i ∈ range (b + 1), Dn 0 i (9 * zz s m ^ 2))
      ((n1H + n1L + (d1H + d1L) * ∑ i ∈ range (b + 1), Sm (1 - s) 1 i (9 * zz s m ^ 2))
        * ∏ i ∈ range (b + 1), Dn 1 i (9 * zz s m ^ 2)) ((d1H + d1L) * ∏ i ∈ range (b + 1), Dn 1 i (9 * zz s m ^ 2)) := by
  induction b generalizing n0H n0L d0H d0L n1H n1L d1H d1L with
  | zero =>
    rw [sweep]
    simp only [↓reduceIte, finish_eq, mulL_eq, dotL_eq, linL_eq, blockL_one F hs, blockL_zero F hs, add_sub_cancel,
      zero_add, sum_range_one, prod_range_one]
    congr 1 <;> ring
  | succ b ih =>
    rw [sweep]
    simp only [if_neg b.succ_ne_zero, Nat.add_sub_cancel, ih, mulL_eq, dotL_eq, linL_eq, blockL_one F hs,
      blockL_zero F hs, add_sub_cancel, sum_range_succ _ (b + 1), prod_range_succ _ (b + 1)]
    congr 1 <;> ring

/-- What `sweep` computes from the squared modulus `g` of Stirling's series. -/
def out (s m : ℕ) (g : ℝ) : ℝ :=
  let S (f) := ∑ i ∈ range (steps s m + 1), Sm (1 - s) f i (9 * zz s m ^ 2)
  let P (f) := ∏ i ∈ range (steps s m + 1), Dn f i (9 * zz s m ^ 2)
  fin s m g (S 0 * P 0) (P 0) (S 1 * P 1) (P 1)

lemma lucas_rec (s m : ℕ) {j : ℕ} (h : j < 24) : lucasH s m (j + 1 + 1) + lucasL s m (j + 1 + 1) =
    (trH s m + trL s m) * (lucasH s m (j + 1) + lucasL s m (j + 1)) + (detH s m + detL s m) * (lucasH s m j + lucasL s m j) := by
  interval_cases j <;> simp only [lucasH, lucasL, Nat.reduceAdd, Nat.reduceEqDiff, ↓reduceIte, one_ne_zero]
  --> h : 0 < 24  ⊢ trH s m + trL s m = (trH s m + trL s m) * (1 + 0) + (detH s m + detL s m) * (0 + 0)
  · ring
  --> h : 1 < 24
  --> ⊢ luc3H s m + luc3L s m = (trH s m + trL s m) * (trH s m + trL s m) + (detH s m + detL s m) * (1 + 0)
  all_goals
    first
      | rw [luc25L] | rw [luc24L] | rw [luc23L] | rw [luc22L] | rw [luc21L] | rw [luc20L] | rw [luc19L] | rw [luc18L]
      | rw [luc17L] | rw [luc16L] | rw [luc15L] | rw [luc14L] | rw [luc13L] | rw [luc12L] | rw [luc11L] | rw [luc10L]
      | rw [luc9L] | rw [luc8L] | rw [luc7L] | rw [luc6L] | rw [luc5L] | rw [luc4L] | rw [luc3L]
    rw [dotL_eq, add_sub_cancel]

lemma miss_eq (F : Facts) (hs : s < 2) (hm : m < M s) {x : ℂ} (ht : trH s m + trL s m = 2 * x.re)
    (hd : detH s m + detL s m = -Complex.normSq x) : miss s m = out s m (Complex.normSq (evC K (stir 0) x)) := by
  obtain ⟨p, hp⟩ : ∃ p, p = 2 * x.re := ⟨_, rfl⟩
  obtain ⟨r, hr⟩ : ∃ r, r = -Complex.normSq x := ⟨_, rfl⟩
  rw [← hp] at ht; rw [← hr] at hd
  --> ht : trH s m + trL s m = p;  hd : detH s m + detL s m = r
  have xx : x ^ 2 = p * x + r := by rw [hp, hr, ← Complex.add_conj, Complex.ofReal_neg, ← Complex.mul_conj]; /-> ⊢ x ^ 2 = (x + (starRingEnd ℂ) x) * x + -(x * (starRingEnd ℂ) x) -/ ring
  obtain ⟨U, hU⟩ : ∃ U : ℕ → ℝ, ∀ j, lucasH s m j + lucasL s m j = U j := ⟨_, fun _ => rfl⟩
  have pw (j : ℕ) (hj : j < 25) : x ^ (j + 1) = U (j + 1) * x + r * U j := by
    induction j with
    --> hj : 0 < 25  ⊢ x ^ (0 + 1) = ↑(U (0 + 1)) * x + ↑r * ↑(U 0)
    | zero => simp [← hU, lucasH, lucasL]
    | succ j ih =>
      --> ih : j < 25 → x ^ (j + 1) = ↑(U (j + 1)) * x + ↑r * ↑(U j);  hj : j + 1 < 25
      --> ⊢ x ^ (j + 1 + 1) = ↑(U (j + 1 + 1)) * x + ↑r * ↑(U (j + 1))
      have := lucas_rec s m (j := j) (by omega)
      --> this : lucasH s m (j + 1 + 1) + lucasL s m (j + 1 + 1) = (trH s m + trL s m) * (lucasH s m (j + 1) + lucasL s m (j + 1)) + (detH s m + detL s m) * (lucasH s m j + lucasL s m j)
      simp only [hU, ht, hd] at this
      --> this : U (j + 1 + 1) = p * U (j + 1) + r * U j
      rw [pow_succ, ih (by omega), this]; push_cast; /-> ⊢ (↑(U (j + 1)) * x + ↑r * ↑(U j)) * x = (↑p * ↑(U (j + 1)) + ↑r * ↑(U j)) * x + ↑r * ↑(U (j + 1)) -/ linear_combination U (j + 1) * xx
  let val (k : ℕ) (v u : ℝ) : ℂ := evC (k + 1) (stir 0) x + x ^ k * (v * x + r * u)
  have h1 (vH vL uH uL : ℝ) : modulus s m vH vL uH uL = out s m (Complex.normSq (val 0 (vH + vL) (uH + uL))) := by
    simp only [modulus, sweep_eq F hs, mulL_eq, dotL_eq, add_sub_cancel, add_zero, zero_add, one_mul, ← neg_add, ht, hd, out]
    congr 1
    --> ⊢ (r * (uH + uL) + 1) * (p * (vH + vL) + (r * (uH + uL) + 1) * 1) + -r * (vH + vL) * (vH + vL) = Complex.normSq (val 0 (vH + vL) (uH + uL))
    simp [val, evC, stir_zero F, hp, hr, Complex.normSq_apply]; /-> ⊢ ((-(x.im * x.im) + -(x.re * x.re)) * (uH + uL) + 1) * (2 * x.re * (vH + vL) + ((-(x.im * x.im) + -(x.re * x.re)) * (uH + uL) + 1)) + (x.re * x.re + x.im * x.im) * (vH + vL) * (vH + vL) = (1 + ((vH + vL) * x.re + (-(x.im * x.im) + -(x.re * x.re)) * (uH + uL))) * (1 + ((vH + vL) * x.re + (-(x.im * x.im) + -(x.re * x.re)) * (uH + uL))) + (vH + vL) * x.im * ((vH + vL) * x.im) -/ ring
  have h2 (b o : ℕ) (vH vL uH uL : ℝ) : strideH s m b o vH uH + strideL s m b o vH vL uH uL =
      ∑ j ∈ range 24, stir 0 (24 * b + 1 + j) * U (j + o) + (vH + vL) * U (24 + o) + (uH + uL) * (r * U (23 + o)) := by
    have : ∑ j ∈ range 24, stir 0 (24 * b + 1 + j) * U (j + o) = ∑ j ∈ range 24, stirH 0 (24 * b + 1 + j) * lucasH s m (j + o)
        + ∑ j ∈ range 24, (stirH 0 (24 * b + 1 + j) * lucasL s m (j + o)
          + stirL 0 (24 * b + 1 + j) * (lucasH s m (j + o) + lucasL s m (j + o))) := by
      rw [← sum_add_distrib]; /-> ⊢ … = ∑ x ∈ range 24, (stirH 0 (24 * b + 1 + x) * lucasH s m (x + o) + (stirH 0 (24 * b + 1 + x) * lucasL s m (x + o) + stirL 0 (24 * b + 1 + x) * (lucasH s m (x + o) + lucasL s m (x + o)))) -/ exact sum_congr rfl fun j _ => by rw [← hU, stirL_eq]; /-> j : ℕ;  x✝ : j ∈ range 24  ⊢ stir 0 (24 * b + 1 + j) * (lucasH s m (j + o) + lucasL s m (j + o)) = stirH 0 (24 * b + 1 + j) * lucasH s m (j + o) + (stirH 0 (24 * b + 1 + j) * lucasL s m (j + o) + (stir 0 (24 * b + 1 + j) - stirH 0 (24 * b + 1 + j)) * (lucasH s m (j + o) + lucasL s m (j + o))) -/ ring
    rw [this, strideH, strideL, backL, mulL_eq, hd, ← hU, ← hU]; ring
  have h3 (b : ℕ) (vH vL uH uL : ℝ) : val (24 * b) (strideH s m b 1 vH uH + strideL s m b 1 vH vL uH uL)
      (strideH s m b 0 vH uH + strideL s m b 0 vH vL uH uL) = val (24 * (b + 1)) (vH + vL) (uH + uL) := by
    have : evC (24 * (b + 1) + 1) (stir 0) x = evC (24 * b + 1) (stir 0) x + x ^ (24 * b) *
        ((∑ j ∈ range 24, (stir 0 (24 * b + 1 + j) : ℂ) * U (j + 1)) * x
          + r * ∑ j ∈ range 24, (stir 0 (24 * b + 1 + j) : ℂ) * U j) := by
      rw [show 24 * (b + 1) + 1 = 24 * b + 1 + 24 by ring, evC, sum_range_add, sum_mul, mul_sum, ← sum_add_distrib, mul_sum]
      --> ⊢ ∑ x_1 ∈ range (24 * b + 1), ↑(stir 0 x_1) * x ^ x_1 + ∑ x_1 ∈ range 24, ↑(stir 0 (24 * b + 1 + x_1)) * x ^ (24 * b + 1 + x_1) = evC (24 * b + 1) (stir 0) x + ∑ i ∈ range 24, x ^ (24 * b) * (↑(stir 0 (24 * b + 1 + i)) * ↑(U (i + 1)) * x + ↑r * (↑(stir 0 (24 * b + 1 + i)) * ↑(U i)))
      congr 1
      --> ⊢ ∑ x_1 ∈ range 24, ↑(stir 0 (24 * b + 1 + x_1)) * x ^ (24 * b + 1 + x_1) = ∑ i ∈ range 24, x ^ (24 * b) * (↑(stir 0 (24 * b + 1 + i)) * ↑(U (i + 1)) * x + ↑r * (↑(stir 0 (24 * b + 1 + i)) * ↑(U i)))
      exact sum_congr rfl fun j hj => by
        --> j : ℕ;  hj : j ∈ range 24
        --> ⊢ ↑(stir 0 (24 * b + 1 + j)) * x ^ (24 * b + 1 + j) = x ^ (24 * b) * (↑(stir 0 (24 * b + 1 + j)) * ↑(U (j + 1)) * x + ↑r * (↑(stir 0 (24 * b + 1 + j)) * ↑(U j)))
        rw [show x ^ (24 * b + 1 + j) = x ^ (24 * b) * x ^ (j + 1) by ring, pw j (by grind)]; /-> ⊢ ↑(stir 0 (24 * b + 1 + j)) * (x ^ (24 * b) * (↑(U (j + 1)) * x + ↑r * ↑(U j))) = … -/ ring
    simp only [val, h2, this, add_zero]
    push_cast
    linear_combination (-x ^ (24 * b) * (vH + vL)) * pw 24 (by omega) - x ^ (24 * b) * r * (uH + uL) * pw 23 (by omega)
  have h4 (b : ℕ) (vH vL uH uL : ℝ) :
      leading s m b vH vL uH uL = out s m (Complex.normSq (val (24 * (b + 1)) (vH + vL) (uH + uL))) := by
    induction b generalizing vH vL uH uL with
    --> ⊢ leading s m 0 vH vL uH uL = out s m (Complex.normSq (val (24 * (0 + 1)) (vH + vL) (uH + uL)))
    | zero => rw [leading, ← h3]; simp only [↓reduceIte, h1, linL_eq, add_sub_cancel, mul_one, add_zero, mul_zero]
    | succ b ih =>
      --> ih : ∀ (vH vL uH uL : ℝ), leading s m b vH vL uH uL = out s m (Complex.normSq (val (24 * (b + 1)) (vH + vL) (uH + uL)))
      --> ⊢ leading s m (b + 1) vH vL uH uL = out s m (Complex.normSq (val (24 * (b + 1 + 1)) (vH + vL) (uH + uL)))
      rw [leading, ← h3 (b + 1)]
      simp only [if_neg b.succ_ne_zero, Nat.add_sub_cancel, ih, linL_eq, add_sub_cancel, mul_one, add_zero]
  have h5 (k : ℕ) (v u : ℝ) : trailing s m k p r v u = out s m (Complex.normSq (val (24 * (NG + 1) + k) v u)) := by
    induction k generalizing v u with
    --> ⊢ trailing s m 0 p r v u = out s m (Complex.normSq (val (24 * (NG + 1) + 0) v u))
    | zero => rw [trailing, if_pos rfl, h4]; /-> ⊢ out s m (Complex.normSq (val (24 * (NG + 1)) (0 + v) (0 + u))) = … -/ simp only [zero_add, add_zero]
    | succ k ih =>
      --> ih : ∀ (v u : ℝ), trailing s m k p r v u = out s m (Complex.normSq (val (24 * (NG + 1) + k) v u))
      --> ⊢ trailing s m (k + 1) p r v u = out s m (Complex.normSq (val (24 * (NG + 1) + (k + 1)) v u))
      rw [trailing, if_neg k.succ_ne_zero, Nat.add_sub_cancel, ih, ← add_assoc]
      --> ⊢ out s m (Complex.normSq (val (24 * (NG + 1) + k) (clenshaw (24 * (NG + 1) + k + 1) p r v u) v)) = out s m (Complex.normSq (val (24 * (NG + 1) + k + 1) v u))
      generalize 24 * (NG + 1) + k = n
      --> n : ℕ
      --> ⊢ out s m (Complex.normSq (val n (clenshaw (n + 1) p r v u) v)) = out s m (Complex.normSq (val (n + 1) v u))
      congr 2
      --> ⊢ val n (clenshaw (n + 1) p r v u) v = val (n + 1) v u
      simp only [val, clenshaw, trim_eq, evC, sum_range_succ _ (n + 1)]
      --> ⊢ ∑ k ∈ range (n + 1), ↑(stir 0 k) * x ^ k + x ^ n * (↑(stir 0 (n + 1) + p * v + r * u) * x + ↑r * ↑v) = ∑ k ∈ range (n + 1), ↑(stir 0 k) * x ^ k + ↑(stir 0 (n + 1)) * x ^ (n + 1) + x ^ (n + 1) * (↑v * x + ↑r * ↑u)
      push_cast; /-> ⊢ … + x ^ n * ((↑(stir 0 (n + 1)) + ↑p * ↑v + ↑r * ↑u) * x + ↑r * ↑v) = … -/ linear_combination (-x ^ n * v) * xx
  have := F.2.2.2.1.2.1
  --> this : 24 * (NG + 1) < KS
  rw [miss, if_pos hm, ht, hd, h5, ← evC_stir F]
  --> ⊢ out s m (Complex.normSq (val (24 * (NG + 1) + (KS - 1 - 24 * (NG + 1))) 0 0)) = out s m (Complex.normSq (evC KS (stir 0) x))
  simp [val, show 24 * (NG + 1) + (KS - 1 - 24 * (NG + 1)) + 1 = KS by omega]

/-! ## 10. What `numerics.py` computes: the first modes -/

/-- A family's share of the trial amplitude of a mode, and of the amplitude that the other wire induces. -/
def Fa (s f m : ℕ) : ℝ := Rr (TT f) m * PP f (JB s * B) (coef s f) (hf m ^ 2)
def Ha (s f m : ℕ) : ℝ := q s ^ 2 * hf m / zz s m * wall (zz s m) * sg f * ‖Rg (TT f) (zz s m * Complex.I)‖
  * PP f (JB (1 - s) * B) (coef (1 - s) f) (-zz s m ^ 2)
def Ft (s m : ℕ) : ℝ := Fa s 0 m + Fa s 1 m
def rho (s m : ℕ) : ℝ := Ft s m - (Ha s 0 m + Ha s 1 m)

lemma exp_near (F : Facts) {δ : ℝ} (h : |δ| ≤ eta) {x y : ℝ} (e : x = y * exp δ) : |x - y| ≤ 2 * eta * |y| := by
  rw [e, ← mul_sub_one, abs_mul, mul_comm]
  --> ⊢ |rexp δ - 1| * |y| ≤ 2 * eta * |y|
  grw [abs_exp_sub_one_le (h.trans F.2.2.2.1.1.le), h]

lemma own_near (F : Facts) (h2 : f < 2) (hm : m < M s) : |Fa s f m - own s f m| ≤ 2 * eta * |own s f m| := by
  obtain ⟨δ, h1, e⟩ := Rr_near F h2 m
  --> δ : ℝ;  h1 : |δ| ≤ eta;  e : Rr (TT f) m = (baseH f m + baseL f m) * rexp δ
  exact exp_near F h1 (by rw [Fa, own, e, ← frac_eq h2 hm, half_eq]; /-> ⊢ (baseH f m + baseL f m) * rexp δ * ((fracH s f m + fracL s f m) * (-9 * hf m ^ 2)) = (baseH f m + baseL f m) * (fracH s f m + fracL s f m) * (-9 * hf m ^ 2) * rexp δ -/ ring)

lemma prod_roots (z : ℝ) (n : ℕ) :
    (∏ j ∈ range n, ((j + TT 0) ^ 2 + z ^ 2)) * (∏ i ∈ range (n + 1), (9 * z ^ 2 + root 1 i ^ 2))
      * ((9 * z ^ 2 + 1) * (9 * z ^ 2 + 4)) =
    (∏ j ∈ range n, ((j + (1 - TT 0)) ^ 2 + z ^ 2)) * (∏ i ∈ range (n + 1), (9 * z ^ 2 + root 0 i ^ 2))
      * ((9 * z ^ 2 + (3 * n - 1) ^ 2) * (9 * z ^ 2 + (3 * n + 2) ^ 2)) := by
  induction n with
  --> ⊢ ((∏ j ∈ range 0, ((↑j + TT 0) ^ 2 + z ^ 2)) * ∏ i ∈ range (0 + 1), (9 * z ^ 2 + root 1 i ^ 2)) * ((9 * z ^ 2 + 1) * (9 * z ^ 2 + 4)) = ((∏ j ∈ range 0, ((↑j + (1 - TT 0)) ^ 2 + z ^ 2)) * ∏ i ∈ range (0 + 1), (9 * z ^ 2 + root 0 i ^ 2)) * ((9 * z ^ 2 + (3 * ↑0 - 1) ^ 2) * (9 * z ^ 2 + (3 * ↑0 + 2) ^ 2))
  | zero => norm_num [root]
  | succ n ih =>
    --> ih : ((∏ j ∈ range n, ((↑j + TT 0) ^ 2 + z ^ 2)) * ∏ i ∈ range (n + 1), (9 * z ^ 2 + root 1 i ^ 2)) * ((9 * z ^ 2 + 1) * (9 * z ^ 2 + 4)) = ((∏ j ∈ range n, ((↑j + (1 - TT 0)) ^ 2 + z ^ 2)) * ∏ i ∈ range (n + 1), (9 * z ^ 2 + root 0 i ^ 2)) * ((9 * z ^ 2 + (3 * ↑n - 1) ^ 2) * (9 * z ^ 2 + (3 * ↑n + 2) ^ 2))
    --> ⊢ ((∏ j ∈ range (n + 1), ((↑j + TT 0) ^ 2 + z ^ 2)) * ∏ i ∈ range (n + 1 + 1), (9 * z ^ 2 + root 1 i ^ 2)) * ((9 * z ^ 2 + 1) * (9 * z ^ 2 + 4)) = ((∏ j ∈ range (n + 1), ((↑j + (1 - TT 0)) ^ 2 + z ^ 2)) * ∏ i ∈ range (n + 1 + 1), (9 * z ^ 2 + root 0 i ^ 2)) * ((9 * z ^ 2 + (3 * ↑(n + 1) - 1) ^ 2) * (9 * z ^ 2 + (3 * ↑(n + 1) + 2) ^ 2))
    rw [prod_range_succ _ (n + 1), prod_range_succ _ (n + 1), prod_range_succ _ n,
      prod_range_succ (fun j : ℕ => (j + (1 - TT 0)) ^ 2 + z ^ 2)]
    --> ⊢ (∏ x ∈ range n, ((↑x + TT 0) ^ 2 + z ^ 2)) * ((↑n + TT 0) ^ 2 + z ^ 2) * ((∏ x ∈ range (n + 1), (9 * z ^ 2 + root 1 x ^ 2)) * (9 * z ^ 2 + root 1 (n + 1) ^ 2)) * ((9 * z ^ 2 + 1) * (9 * z ^ 2 + 4)) = (∏ x ∈ range n, ((↑x + (1 - TT 0)) ^ 2 + z ^ 2)) * ((↑n + (1 - TT 0)) ^ 2 + z ^ 2) * ((∏ x ∈ range (n + 1), (9 * z ^ 2 + root 0 x ^ 2)) * (9 * z ^ 2 + root 0 (n + 1) ^ 2)) * …
    rw [root, root, if_neg n.succ_ne_zero, if_neg n.succ_ne_zero]
    --> ⊢ … * (… * (9 * z ^ 2 + (3 * ↑(n + 1) + 1 + ↑1) ^ 2)) * ((9 * z ^ 2 + 1) * (9 * z ^ 2 + 4)) = … * (… * (9 * z ^ 2 + (3 * ↑(n + 1) + 1 + ↑0) ^ 2)) * …
    simp only [TT] at ih ⊢; push_cast at ih ⊢
    --> ih : ((∏ x ∈ range n, ((↑x + (4 + 0) / 3) ^ 2 + z ^ 2)) * …) * ((9 * z ^ 2 + 1) * (9 * z ^ 2 + 4)) = ((∏ x ∈ range n, ((↑x + (1 - (4 + 0) / 3)) ^ 2 + z ^ 2)) * …) * …
    --> ⊢ (∏ x ∈ range n, ((↑x + (4 + 0) / 3) ^ 2 + z ^ 2)) * ((↑n + (4 + 0) / 3) ^ 2 + z ^ 2) * (… * (9 * z ^ 2 + (3 * (↑n + 1) + 1 + 1) ^ 2)) * ((9 * z ^ 2 + 1) * (9 * z ^ 2 + 4)) = (∏ x ∈ range n, ((↑x + (1 - (4 + 0) / 3)) ^ 2 + z ^ 2)) * ((↑n + (1 - (4 + 0) / 3)) ^ 2 + z ^ 2) * (… * (9 * z ^ 2 + (3 * (↑n + 1) + 1 + 0) ^ 2)) * ((9 * z ^ 2 + (3 * (↑n + 1) - 1) ^ 2) * (9 * z ^ 2 + (3 * (↑n + 1) + 2) ^ 2))
    linear_combination ((n + 4 / 3) ^ 2 + z ^ 2) * (9 * z ^ 2 + (3 * n + 5) ^ 2) * ih

lemma miss_near (F : Facts) (hs : s < 2) (hm : m < M s) : ∃ a b, miss s m = amp s m - (a + b) ∧ |a| + |b| ≤ cap ∧
    |Ha s 0 m - a| ≤ 2 * eta * |a| ∧ |Ha s 1 m - b| ≤ 2 * eta * |b| := by
  have w := wire F hs
  --> w : Wire s
  have z0 := w.z_pos m; have q0 := w.q; have p := hf_pos m; have E0 := EE_pos s m
  --> z0 : 0 < zz s m;  q0 : 0 < q s;  p : 0 < hf m;  E0 : 0 < EE s m
  obtain ⟨big, small, long⟩ := F.2.2.2.2.1 s hs m hm
  --> big : W 1 ^ 2 < shift s m ^ 2 + zz s m ^ 2;  small : miss s m < 1;  long : JB (1 - s) ≤ steps s m + 1
  obtain ⟨n, hn⟩ : ∃ n, (steps s m + 1) * B = n + 1 :=
    Nat.exists_eq_succ_of_ne_zero (by have := F.1.2.2.2.2.2.2; /-> this : 0 < B  ⊢ (steps s m + 1) * B ≠ 0 -/ positivity)
  have sn : shift s m = n := by rw [shift, hn]; /-> ⊢ ↑(n + 1) - 1 = ↑n -/ simp
  have ns : Complex.normSq (n + zz s m * Complex.I) = n ^ 2 + zz s m ^ 2 := by
    exact_mod_cast Complex.normSq_add_mul_I n (zz s m)
  have v0 : 0 < n ^ 2 + zz s m ^ 2 := by positivity
  have e1 : nuL s m = 9 * (n ^ 2 + zz s m ^ 2) - nuH s m := by rw [nuL, linL_eq, ZL_eq F hs, sn]; /-> ⊢ (ZH s m + (9 * zz s m ^ 2 - ZH s m)) * 1 + 9 * ↑n ^ 2 - nuH s m = 9 * (↑n ^ 2 + zz s m ^ 2) - nuH s m -/ ring
  have e2 : detH s m + detL s m = -((n ^ 2 + zz s m ^ 2) ^ 2)⁻¹ := by
    simp only [detL, nuSqL, e1, mulL_eq, divL_eq, add_sub_cancel]; field_simp; /-> ⊢ -81 + 0 = -9 ^ 2 -/ ring
  have e3 : alphaH s m + alphaL s m = 3 * (√(n ^ 2 + zz s m ^ 2) ^ (1 - 2 * TT 0)) ^ 2
      * ((9 * zz s m ^ 2 + (3 * n - 1) ^ 2) * (9 * zz s m ^ 2 + (3 * n + 2) ^ 2)) := by
    simp only [alphaL, nuPowL, nuRootL, endsL, mulL_eq, cbrtL_eq, ← mul_add, ← neg_add, e1, e2, ZL_eq F hs, add_sub_cancel,
      neg_neg, sn]
    --> ⊢ cbrt (3 * (9 * (↑n ^ 2 + zz s m ^ 2))) * ((↑n ^ 2 + zz s m ^ 2) ^ 2)⁻¹ * ((ZH s m + (3 * ↑n - 1) ^ 2 + (9 * zz s m ^ 2 - ZH s m)) * (ZH s m + (3 * ↑n + 2) ^ 2 + (9 * zz s m ^ 2 - ZH s m))) = …
    congr 1; swap; /-> ⊢ … * … = (9 * zz s m ^ 2 + (3 * ↑n - 1) ^ 2) * (9 * zz s m ^ 2 + (3 * ↑n + 2) ^ 2) -/ · ring
    --> ⊢ cbrt (3 * (9 * (↑n ^ 2 + zz s m ^ 2))) * ((↑n ^ 2 + zz s m ^ 2) ^ 2)⁻¹ = 3 * (√(↑n ^ 2 + zz s m ^ 2) ^ (1 - 2 * TT 0)) ^ 2
    generalize n ^ 2 + zz s m ^ 2 = v at v0
    --> v : ℝ;  v0 : 0 < v  ⊢ cbrt (3 * (9 * v)) * (v ^ 2)⁻¹ = 3 * (√v ^ (1 - 2 * TT 0)) ^ 2
    rw [cbrt, show 3 * (9 * v) = 3 ^ 3 * v by ring]
    --> ⊢ rexp (log (3 ^ 3 * v) / 3) * (v ^ 2)⁻¹ = 3 * (√v ^ (1 - 2 * TT 0)) ^ 2
    refine log_injOn_pos (by simp only [Set.mem_Ioi]; positivity) (by simp only [Set.mem_Ioi]; positivity) ?_
    --> ⊢ log (rexp (log (3 ^ 3 * v) / 3) * (v ^ 2)⁻¹) = log (3 * (√v ^ (1 - 2 * TT 0)) ^ 2)
    simp (disch := positivity) only [log_mul, log_inv, log_rpow, log_exp, log_pow, log_sqrt, TT]
    --> ⊢ (↑3 * log 3 + log v) / 3 + -(↑2 * log v) = log 3 + ↑2 * ((1 - 2 * ((4 + ↑0) / 3)) * (log v / 2))
    push_cast; /-> ⊢ (3 * log 3 + log v) / 3 + -(2 * log v) = log 3 + 2 * ((1 - 2 * ((4 + 0) / 3)) * (log v / 2)) -/ ring
  have e4 : betaH s m + betaL s m = 27 * (q s ^ 2 * hf m * zz s m * wall (zz s m)) ^ 2
      / ((9 * zz s m ^ 2 + 1) * (9 * zz s m ^ 2 + 4)) := by
    simp only [betaL, wallQL, wallZL, wallL, startsL, qFourL, mulL_eq, divL_eq, ZL_eq F hs, EEL_eq F hs, qSqL_eq F, add_sub_cancel]
    --> ⊢ (3 * half m ^ 2 * wallQH s m + 3 * half m ^ 2 * ((1 + wallH s m + (EE s m * (1 + EEH s m + (EE s m - EEH s m)) - wallH s m)) * (9 * zz s m ^ 2) * (q s ^ 2 * q s ^ 2) - wallQH s m)) / ((ZH s m + 1 + (9 * zz s m ^ 2 - ZH s m)) * (ZH s m + 4 + (9 * zz s m ^ 2 - ZH s m))) = …
    rw [mul_pow _ (wall _), wall, sq_sqrt (by positivity), ← EE, half_eq]
    --> ⊢ (3 * hf m ^ 2 * wallQH s m + 3 * hf m ^ 2 * …) / … = 27 * ((q s ^ 2 * hf m * zz s m) ^ 2 * (1 + EE s m + EE s m ^ 2)) / …
    congr 1 <;> ring
  have e := miss_eq F hs hm (x := 1 / (n + zz s m * Complex.I) ^ 2) (by
      --> ⊢ trH s m + trL s m = 2 * (1 / (↑n + ↑(zz s m) * Complex.I) ^ 2).re
      rw [one_div, Complex.inv_re, map_pow, ns, show ((n + zz s m * Complex.I) ^ 2).re = n ^ 2 - zz s m ^ 2 by simp [sq]]
      --> ⊢ trH s m + trL s m = 2 * ((↑n ^ 2 - zz s m ^ 2) / (↑n ^ 2 + zz s m ^ 2) ^ 2)
      simp only [trL, nuSqL, e1, mulL_eq, divL_eq, ZL_eq F hs, add_sub_cancel, sn]; field_simp; /-> ⊢ 18 * (9 * ↑n ^ 2 - ZH s m + -(9 * zz s m ^ 2 - ZH s m)) = 9 ^ 2 * 2 * (↑n ^ 2 - zz s m ^ 2) -/ ring)
    (by rw [e2, one_div, map_inv₀, map_pow, ns])
  --> e : miss s m = out s m (Complex.normSq (evC K (stir 0) (1 / (↑n + ↑(zz s m) * Complex.I) ^ 2)))
  obtain ⟨δ, h1, st⟩ := stirling_at F two_pos (ζ := n + zz s m * Complex.I) (by simp)
    (by rw [Complex.norm_def, ns, ← sn]; /-> ⊢ W 1 ≤ √(shift s m ^ 2 + zz s m ^ 2) -/ exact le_sqrt_of_sq_le big.le)
  --> δ : ℝ;  h1 : |δ| ≤ 32 * stirErr 0
  --> st : ‖Rg (TT 0) (↑n + ↑(zz s m) * Complex.I)‖ = ‖↑n + ↑(zz s m) * Complex.I‖ ^ (1 - 2 * TT 0) * ‖evC K (stir 0) (1 / (↑n + ↑(zz s m) * Complex.I) ^ 2)‖ * rexp δ
  replace h1 : |δ| ≤ eta := by linarith [le_eta hs two_pos, EE_pos s (M s)]
  have R := Rg_shift (TT 0) z0 n
  --> R : ‖Rg (TT 0) (↑(zz s m) * Complex.I)‖ = ‖Rg (TT 0) (↑n + ↑(zz s m) * Complex.I)‖ * √((∏ j ∈ range n, ((↑j + TT 0) ^ 2 + zz s m ^ 2)) / ∏ j ∈ range n, ((↑j + (1 - TT 0)) ^ 2 + zz s m ^ 2))
  rw [st, Complex.norm_def (n + _), ns, mul_right_comm] at R
  --> R : ‖Rg (TT 0) (↑(zz s m) * Complex.I)‖ = √(↑n ^ 2 + zz s m ^ 2) ^ (1 - 2 * TT 0) * ‖evC K (stir 0) (1 / (↑n + ↑(zz s m) * Complex.I) ^ 2)‖ * … * rexp δ
  have eP (f : ℕ) : ∏ i ∈ range (steps s m + 1), Dn f i (9 * zz s m ^ 2) =
      ∏ i ∈ range (n + 1), (9 * zz s m ^ 2 + root f i ^ 2) := by rw [← hn, ← prod_blocks]; /-> ⊢ … = ∏ b ∈ range (steps s m + 1), ∏ i ∈ range B, (9 * zz s m ^ 2 + root f (b * B + i) ^ 2) -/ rfl
  have eS (f : ℕ) : ∑ i ∈ range (steps s m + 1), Sm (1 - s) f i (9 * zz s m ^ 2) =
      PP f (JB (1 - s) * B) (coef (1 - s) f) (-zz s m ^ 2) / (9 * zz s m ^ 2) := by
    rw [← sum_Sm _ f long, neg_mul_neg]; /-> ⊢ … = (∑ b ∈ range (steps s m + 1), Sm (1 - s) f b (9 * zz s m ^ 2)) * (9 * zz s m ^ 2) / (9 * zz s m ^ 2) -/ exact (mul_div_cancel_right₀ _ (by positivity)).symm
  simp only [out, eP, eS, Complex.normSq_eq_norm_sq] at e
  --> e : miss s m = fin s m (‖evC K (stir 0) …‖ ^ 2) (PP 0 (JB (1 - s) * B) (coef (1 - s) 0) (-zz s m ^ 2) / (9 * zz s m ^ 2) * ∏ i ∈ range (n + 1), (9 * zz s m ^ 2 + root 0 i ^ 2)) (∏ i ∈ range (n + 1), (9 * zz s m ^ 2 + root 0 i ^ 2)) (PP 1 (JB (1 - s) * B) (coef (1 - s) 1) (-zz s m ^ 2) / (9 * zz s m ^ 2) * ∏ i ∈ range (n + 1), (9 * zz s m ^ 2 + root 1 i ^ 2)) (∏ i ∈ range (n + 1), (9 * zz s m ^ 2 + root 1 i ^ 2))
  have pr := prod_roots (zz s m) n
  --> pr : ((∏ j ∈ range n, ((↑j + TT 0) ^ 2 + zz s m ^ 2)) * ∏ i ∈ range (n + 1), (9 * zz s m ^ 2 + root 1 i ^ 2)) * ((9 * zz s m ^ 2 + 1) * (9 * zz s m ^ 2 + 4)) = ((∏ j ∈ range n, ((↑j + (1 - TT 0)) ^ 2 + zz s m ^ 2)) * ∏ i ∈ range (n + 1), (9 * zz s m ^ 2 + root 0 i ^ 2)) * ((9 * zz s m ^ 2 + (3 * ↑n - 1) ^ 2) * (9 * zz s m ^ 2 + (3 * ↑n + 2) ^ 2))
  have P1 : 0 < ∏ i ∈ range (n + 1), (9 * zz s m ^ 2 + root 1 i ^ 2) := prod_pos fun _ _ => by positivity
  have Q (u : ℝ) : 0 < ∏ j ∈ range n, ((j + u) ^ 2 + zz s m ^ 2) := prod_pos fun _ _ => by positivity
  have Q0 := Q (TT 0); have Q1 := Q (1 - TT 0)
  --> Q0 : 0 < ∏ j ∈ range n, ((↑j + TT 0) ^ 2 + zz s m ^ 2)
  --> Q1 : 0 < ∏ j ∈ range n, ((↑j + (1 - TT 0)) ^ 2 + zz s m ^ 2)
  generalize ∏ i ∈ range (n + 1), (9 * zz s m ^ 2 + root 1 i ^ 2) = d1 at *
  --> d1 : ℝ;  e : miss s m = fin s m … … … (… * d1) d1
  --> pr : (∏ j ∈ range n, ((↑j + TT 0) ^ 2 + zz s m ^ 2)) * d1 * ((9 * zz s m ^ 2 + 1) * (9 * zz s m ^ 2 + 4)) = ((∏ j ∈ range n, ((↑j + (1 - TT 0)) ^ 2 + zz s m ^ 2)) * ∏ i ∈ range (n + 1), (9 * zz s m ^ 2 + root 0 i ^ 2)) * ((9 * zz s m ^ 2 + (3 * ↑n - 1) ^ 2) * (9 * zz s m ^ 2 + (3 * ↑n + 2) ^ 2))
  --> P1 : 0 < d1
  generalize ∏ i ∈ range (n + 1), (9 * zz s m ^ 2 + root 0 i ^ 2) = d0 at *
  --> d0 : ℝ;  e : miss s m = fin s m … (… * d0) d0 … d1
  --> pr : (∏ j ∈ range n, ((↑j + TT 0) ^ 2 + zz s m ^ 2)) * d1 * ((9 * zz s m ^ 2 + 1) * (9 * zz s m ^ 2 + 4)) = (∏ j ∈ range n, ((↑j + (1 - TT 0)) ^ 2 + zz s m ^ 2)) * d0 * ((9 * zz s m ^ 2 + (3 * ↑n - 1) ^ 2) * (9 * zz s m ^ 2 + (3 * ↑n + 2) ^ 2))
  generalize ∏ j ∈ range n, ((j + TT 0) ^ 2 + zz s m ^ 2) = u0 at *
  --> u0 : ℝ;  R : ‖Rg (TT 0) (↑(zz s m) * Complex.I)‖ = … * √(u0 / …) * rexp δ;  Q0 : 0 < u0
  --> pr : u0 * d1 * … = …
  generalize ∏ j ∈ range n, ((j + (1 - TT 0)) ^ 2 + zz s m ^ 2) = u1 at *
  --> u1 : ℝ;  Q1 : 0 < u1;  R : ‖Rg (TT 0) (↑(zz s m) * Complex.I)‖ = … * √(u0 / u1) * rexp δ
  --> pr : … = u1 * d0 * …
  generalize ‖evC K (stir 0) _‖ = S at *
  --> S : ℝ
  --> st : ‖Rg (TT 0) (↑n + ↑(zz s m) * Complex.I)‖ = ‖↑n + ↑(zz s m) * Complex.I‖ ^ (1 - 2 * TT 0) * S * rexp δ
  --> e : miss s m = fin s m (S ^ 2) … d0 … d1
  --> R : ‖Rg (TT 0) (↑(zz s m) * Complex.I)‖ = √(↑n ^ 2 + zz s m ^ 2) ^ (1 - 2 * TT 0) * S * √(u0 / u1) * rexp δ
  generalize √(n ^ 2 + zz s m ^ 2) ^ (1 - 2 * TT 0) = t at *
  --> t : ℝ;  e3 : alphaH s m + alphaL s m = 3 * t ^ 2 * …
  --> R : ‖Rg (TT 0) (↑(zz s m) * Complex.I)‖ = t * S * √(u0 / u1) * rexp δ
  have key : (alphaH s m + alphaL s m) * S ^ 2 * d0 =
      3 * (t * S * √(u0 / u1)) ^ 2 * d1 * ((9 * zz s m ^ 2 + 1) * (9 * zz s m ^ 2 + 4)) := by
    rw [e3, mul_pow _ √_, sq_sqrt (by positivity)]
    --> ⊢ 3 * t ^ 2 * ((9 * zz s m ^ 2 + (3 * ↑n - 1) ^ 2) * (9 * zz s m ^ 2 + (3 * ↑n + 2) ^ 2)) * S ^ 2 * d0 = 3 * ((t * S) ^ 2 * (u0 / u1)) * d1 * …
    refine mul_left_cancel₀ Q1.ne' ?_
    --> ⊢ u1 * (… * d0) = u1 * (3 * ((t * S) ^ 2 * (u0 / u1)) * d1 * …)
    linear_combination (-3 * t ^ 2 * S ^ 2) * pr
      - 3 * t ^ 2 * S ^ 2 * d1 * ((9 * zz s m ^ 2 + 1) * (9 * zz s m ^ 2 + 4)) * mul_div_cancel₀ u0 Q1.ne'
  generalize t * S * √(u0 / u1) = I at *
  --> I : ℝ;  R : ‖Rg (TT 0) (↑(zz s m) * Complex.I)‖ = I * rexp δ
  --> key : (alphaH s m + alphaL s m) * S ^ 2 * d0 = 3 * I ^ 2 * d1 * ((9 * zz s m ^ 2 + 1) * (9 * zz s m ^ 2 + 4))
  have I0 : 0 < I := pos_of_mul_pos_left (by rw [← R, Rg_imag]; exact div_pos (gn_pos _ z0) (gn_pos _ z0)) (exp_pos δ).le
  have w0 : 0 ≤ wall (zz s m) := sqrt_nonneg _
  have eo : √((betaH s m + betaL s m) / ((alphaH s m + alphaL s m) * S ^ 2 * (d0 * d1))) =
      3 * (q s ^ 2 * hf m * zz s m * wall (zz s m)) / (I * d1 * ((9 * zz s m ^ 2 + 1) * (9 * zz s m ^ 2 + 4))) := by
    rw [← mul_assoc, key, e4, sqrt_eq_iff_mul_self_eq (by positivity) (by positivity)]; field_simp; /-> ⊢ 27 * wall (zz s m) ^ 2 = wall (zz s m) ^ 2 * 3 ^ 3 -/ ring
  simp only [fin, eo, mul_left_comm _ (PP _ _ _ _ / _) d0, key] at e
  split_ifs at e with h
  swap; /-> e : miss s m = 1 -/ · exact absurd e small.ne
  --> e : miss s m = amp s m - (3 * (q s ^ 2 * hf m * zz s m * wall (zz s m)) / (I * d1 * ((9 * zz s m ^ 2 + 1) * (9 * zz s m ^ 2 + 4))) * (… * (3 * I ^ 2 * d1 * ((9 * zz s m ^ 2 + 1) * (9 * zz s m ^ 2 + 4)))) + 3 * (q s ^ 2 * hf m * zz s m * wall (zz s m)) / (I * d1 * ((9 * zz s m ^ 2 + 1) * (9 * zz s m ^ 2 + 4))) * (-243 * …))
  refine ⟨_, _, e, h.le, exp_near F h1 ?_, exp_near F (δ := -δ) (by simpa) ?_⟩
  --> ⊢ Ha s 0 m = 3 * (q s ^ 2 * hf m * zz s m * wall (zz s m)) / (I * d1 * ((9 * zz s m ^ 2 + 1) * (9 * zz s m ^ 2 + 4))) * (PP 0 (JB (1 - s) * B) (coef (1 - s) 0) (-zz s m ^ 2) / (9 * zz s m ^ 2) * (3 * I ^ 2 * d1 * ((9 * zz s m ^ 2 + 1) * (9 * zz s m ^ 2 + 4)))) * rexp δ
  · rw [Ha, R, sg]; generalize PP _ _ _ _ = P; push_cast; field_simp; /-> P : ℝ  ⊢ wall (zz s m) * (1 - 2 * 0) * P * 9 = wall (zz s m) * P * 3 ^ 2 -/ ring
  --> ⊢ Ha s 1 m = 3 * (q s ^ 2 * hf m * zz s m * wall (zz s m)) / (I * d1 * ((9 * zz s m ^ 2 + 1) * (9 * zz s m ^ 2 + 4))) * (-243 * (PP 1 (JB (1 - s) * B) (coef (1 - s) 1) (-zz s m ^ 2) / (9 * zz s m ^ 2) * d1)) * rexp (-δ)
  · rw [Ha, Rg_partner z0, R, sg, exp_neg]; generalize PP _ _ _ _ = P; push_cast; field_simp; /-> P : ℝ  ⊢ wall (zz s m) * (1 - 2) * 9 ^ 3 * P = -(wall (zz s m) * P * 3 * 243) -/ ring

lemma head_near (F : Facts) (hs : s < 2) (hm : m < M s) :
    |Ft s m - amp s m| ≤ slack s m ∧ |rho s m - miss s m| ≤ slack s m := by
  have h1 := own_near F two_pos hm
  --> h1 : |Fa s 0 m - own s 0 m| ≤ 2 * eta * |own s 0 m|
  have h2 := own_near F one_lt_two hm
  --> h2 : |Fa s 1 m - own s 1 m| ≤ 2 * eta * |own s 1 m|
  obtain ⟨a, b, e, hc, h3, h4⟩ := miss_near F hs hm
  --> a b : ℝ;  e : miss s m = amp s m - (a + b);  hc : |a| + |b| ≤ cap
  --> h3 : |Ha s 0 m - a| ≤ 2 * eta * |a|;  h4 : |Ha s 1 m - b| ≤ 2 * eta * |b|
  have := mul_le_mul_of_nonneg_left hc
    (by linarith [le_eta hs two_pos, EE_pos s (M s), stirErr_nonneg F 0] : 0 ≤ eta)
  --> this : eta * (|a| + |b|) ≤ eta * cap
  have ea : amp s m = own s 0 m + own s 1 m := by rw [amp, bothL, dotL_eq, own, own]; /-> ⊢ (bothH s m + ((baseH 0 m + baseL 0 m) * (fracH s 0 m + fracL s 0 m) + (baseH 1 m + baseL 1 m) * (fracH s 1 m + fracL s 1 m) - bothH s m)) * (-9 * half m ^ 2) = (baseH 0 m + baseL 0 m) * (fracH s 0 m + fracL s 0 m) * (-9 * half m ^ 2) + (baseH 1 m + baseL 1 m) * (fracH s 1 m + fracL s 1 m) * (-9 * half m ^ 2) -/ ring
  simp only [abs_le, rho, Ft, e, ea, slack] at *
  --> h1 : -(2 * eta * |own s 0 m|) ≤ Fa s 0 m - own s 0 m ∧ Fa s 0 m - own s 0 m ≤ 2 * eta * |own s 0 m|
  --> h2 : -(2 * eta * |own s 1 m|) ≤ Fa s 1 m - own s 1 m ∧ Fa s 1 m - own s 1 m ≤ 2 * eta * |own s 1 m|
  --> e : True;  h3 : -(2 * eta * |a|) ≤ Ha s 0 m - a ∧ Ha s 0 m - a ≤ 2 * eta * |a|
  --> h4 : -(2 * eta * |b|) ≤ Ha s 1 m - b ∧ Ha s 1 m - b ≤ 2 * eta * |b|;  ea : True  ⊢ (long)
  refine ⟨⟨?_, ?_⟩, ?_, ?_⟩ <;> linarith

/-! The long numbers in the series for the other modes. -/

lemma giant_eq (s f k i : ℕ) : giant s f k i = coef s f i * (root f i ^ 2) ^ (64 * k) ∧
    giantL s f k i = giant s f k i - giantH s f k i := by
  induction k with
  --> ⊢ giant s f 0 i = coef s f i * (root f i ^ 2) ^ (64 * 0) ∧ giantL s f 0 i = giant s f 0 i - giantH s f 0 i
  | zero => rw [giantL, giant]; /-> ⊢ (if 0 = 0 then coef s f i else trim (giant s f (0 - 1) i * baby f 64 i) (giantTol s 0)) = … ∧ (if 0 = 0 then coef s f i - giantH s f 0 i else trim (linL (giantH s f (0 - 1) i) (giantL s f (0 - 1) i) (baby f 64 i) 0 (giantH s f 0 i)) (giantTol s 0)) = (if 0 = 0 then coef s f i else trim (giant s f (0 - 1) i * baby f 64 i) (giantTol s 0)) - giantH s f 0 i -/ simp
  | succ k ih =>
    --> ih : giant s f k i = coef s f i * (root f i ^ 2) ^ (64 * k) ∧ giantL s f k i = giant s f k i - giantH s f k i
    --> ⊢ giant s f (k + 1) i = coef s f i * (root f i ^ 2) ^ (64 * (k + 1)) ∧ giantL s f (k + 1) i = giant s f (k + 1) i - giantH s f (k + 1) i
    rw [giantL, giant]
    --> ⊢ (if k + 1 = 0 then coef s f i else trim (giant s f (k + 1 - 1) i * baby f 64 i) (giantTol s (k + 1))) = … ∧ (if k + 1 = 0 then coef s f i - giantH s f 0 i else trim (linL (giantH s f (k + 1 - 1) i) (giantL s f (k + 1 - 1) i) (baby f 64 i) 0 (giantH s f (k + 1) i)) (giantTol s (k + 1))) = (if k + 1 = 0 then coef s f i else trim (giant s f (k + 1 - 1) i * baby f 64 i) (giantTol s (k + 1))) - giantH s f (k + 1) i
    simp only [if_neg k.succ_ne_zero, Nat.add_sub_cancel, trim_eq, linL_eq, ih.2, ih.1, baby, add_sub_cancel, add_zero,
      Nat.mul_succ, pow_add, mul_assoc, and_self]

lemma momL_eq (s f k : ℕ) : momL s f k = mom s f k - momH s f k := by
  simp only [momL, divL_eq, ← sum_add_distrib, ← add_mul, (giant_eq _ _ _ _).2, add_sub_cancel, add_zero, mom]

lemma serL_eq (s f n : ℕ) : serL s f n = cv (stir f) (mom s f) n - serH s f n := by
  rw [serL, sub_add_eq_add_sub, serTop, ← sum_add_distrib]
  --> ⊢ ∑ x ∈ range (n + 1), (stirH f x * momH s f (n - x) + (stirH f x * momL s f (n - x) + stirL f x * momCut s f (grade n) (n - x))) - serH s f n = …
  congr 1
  --> ⊢ … = cv (stir f) (mom s f) n
  exact sum_congr rfl fun k _ => by rw [momCut, trim_eq, momL_eq, stirL_eq]; /-> k : ℕ;  x✝ : k ∈ range (n + 1)  ⊢ stirH f k * momH s f (n - k) + (stirH f k * (mom s f (n - k) - momH s f (n - k)) + (stir f k - stirH f k) * mom s f (n - k)) = stir f k * mom s f (n - k) -/ ring

lemma ser_eq (s f : ℕ) : ser s f = cv (stir f) (mom s f) := by
  ext n; /-> n : ℕ  ⊢ ser s f n = cv (stir f) (mom s f) n -/ simp only [ser, serL_eq, add_sub_cancel, cv, stirCut, momCut, trim_eq, ite_self]

lemma expo_eq (s k : ℕ) : expo s k = kap s ^ k / k ! ∧ expoL s k = expo s k - expoH s k := by
  induction k with
  --> ⊢ expo s 0 = kap s ^ 0 / ↑0! ∧ expoL s 0 = expo s 0 - expoH s 0
  | zero => rw [expoL, expo]; /-> ⊢ (if 0 = 0 then 1 + 0 else expo s (0 - 1) * (kapH s + kapL s) * 1 / ↑(0 - 1 + 1)) = kap s ^ 0 / ↑0! ∧ (if 0 = 0 then 1 - expoH s 0 + 0 else divL (expoH s (0 - 1) * kapH s * 1) ((expoH s (0 - 1) * kapL s + expoL s (0 - 1) * (kapH s + kapL s)) * 1) (↑(0 - 1 + 1)) 0 (expoH s 0)) = (if 0 = 0 then 1 + 0 else expo s (0 - 1) * (kapH s + kapL s) * 1 / ↑(0 - 1 + 1)) - expoH s 0 -/ simp
  | succ k ih =>
    --> ih : expo s k = kap s ^ k / ↑k ! ∧ expoL s k = expo s k - expoH s k
    --> ⊢ expo s (k + 1) = kap s ^ (k + 1) / ↑(k + 1)! ∧ expoL s (k + 1) = expo s (k + 1) - expoH s (k + 1)
    rw [expoL, expo]
    simp only [if_neg k.succ_ne_zero, Nat.add_sub_cancel, divL_eq, ih.2, ih.1, Nat.factorial_succ, kapL_eq, add_zero]
    --> ⊢ kap s ^ k / ↑k ! * (kapH s + (kap s - kapH s)) * 1 / ↑(k + 1) = kap s ^ (k + 1) / ↑((k + 1) * k !) ∧ (expoH s k * kapH s * 1 + (expoH s k * (kap s - kapH s) + (kap s ^ k / ↑k ! - expoH s k) * (kapH s + (kap s - kapH s))) * 1) / ↑(k + 1) - expoH s (k + 1) = kap s ^ k / ↑k ! * (kapH s + (kap s - kapH s)) * 1 / ↑(k + 1) - expoH s (k + 1)
    push_cast; /-> ⊢ … / (↑k + 1) = kap s ^ (k + 1) / ((↑k + 1) * ↑k !) ∧ … / (↑k + 1) - expoH s (k + 1) = … / (↑k + 1) - expoH s (k + 1) -/ constructor <;> field_simp <;> ring

lemma res_eq (F : Facts) (hs : s < 2) (f n : ℕ) : res s f n = ser s f n
    - gain s f * (poch (4 + f) n * ∑ k ∈ range (n + 1), crossHat s f k * expo s (n - k)) := by
  have q0 := (wire F hs).q
  --> q0 : 0 < q s
  rw [res]; split_ifs
  swap; /-> h✝ : ¬n < K1  ⊢ ser s f n - gain s f * (poch (4 + f) n * ∑ k ∈ range (n + 1), crossHat s f k * expoCut s (grade n) (n - k)) = … -/ · simp only [expoCut, trim_eq]
  --> h✝ : n < K1
  --> ⊢ resLong s f n = ser s f n - gain s f * (poch (4 + f) n * ∑ k ∈ range (n + 1), crossHat s f k * expo s (n - k))
  have c (f : ℕ) : gainCubeL s f = (q s)⁻¹ ^ (2 + 2 * f) - gainCubeH s f := by
    rw [gainCubeL, divL_eq, add_zero, add_zero, q_eq F, inv_div, div_pow]
  have i (k : ℕ) : inwardL s f k = (-1 / q s ^ 2) ^ k / poch (4 + f) k - inwardH s f k := by
    induction k with
    --> ⊢ inwardL s f 0 = (-1 / q s ^ 2) ^ 0 / poch (4 + f) 0 - inwardH s f 0
    | zero => rw [inwardL, poch]; /-> ⊢ (if 0 = 0 then 1 - inwardH s f 0 + 0 else divL (inwardH s f (0 - 1) * gainCubeH s 0 * -3) ((inwardH s f (0 - 1) * gainCubeL s 0 + inwardL s f (0 - 1) * (gainCubeH s 0 + gainCubeL s 0)) * -3) (↑(4 + f + 3 * (0 - 1))) 0 (inwardH s f 0)) = ((-1 / q s ^ 2) ^ 0 / if 0 = 0 then 1 else poch (4 + f) (0 - 1) * (↑(4 + f) + 3 * ↑(0 - 1)) / 3) - inwardH s f 0 -/ simp
    | succ k ih =>
      --> ih : inwardL s f k = (-1 / q s ^ 2) ^ k / poch (4 + f) k - inwardH s f k
      --> ⊢ inwardL s f (k + 1) = (-1 / q s ^ 2) ^ (k + 1) / poch (4 + f) (k + 1) - inwardH s f (k + 1)
      rw [inwardL, poch]
      --> ⊢ (if k + 1 = 0 then 1 - inwardH s f 0 + 0 else divL (inwardH s f (k + 1 - 1) * gainCubeH s 0 * -3) ((inwardH s f (k + 1 - 1) * gainCubeL s 0 + inwardL s f (k + 1 - 1) * (gainCubeH s 0 + gainCubeL s 0)) * -3) (↑(4 + f + 3 * (k + 1 - 1))) 0 (inwardH s f (k + 1))) = ((-1 / q s ^ 2) ^ (k + 1) / if k + 1 = 0 then 1 else poch (4 + f) (k + 1 - 1) * (↑(4 + f) + 3 * ↑(k + 1 - 1)) / 3) - inwardH s f (k + 1)
      simp only [if_neg k.succ_ne_zero, Nat.add_sub_cancel, divL_eq, ih, c, add_zero, pow_succ _ k, div_div_eq_mul_div, ← div_div]
      --> ⊢ (inwardH s f k * gainCubeH s 0 * -3 + (inwardH s f k * ((q s)⁻¹ ^ (2 + 2 * 0) - gainCubeH s 0) + ((-1 / q s ^ 2) ^ k / poch (4 + f) k - inwardH s f k) * (gainCubeH s 0 + ((q s)⁻¹ ^ (2 + 2 * 0) - gainCubeH s 0))) * -3) / ↑(4 + f + 3 * k) - inwardH s f (k + 1) = (-1 / q s ^ 2) ^ k * (-1 / q s ^ 2) * 3 / poch (4 + f) k / (↑(4 + f) + 3 * ↑k) - inwardH s f (k + 1)
      generalize (-1 / q s ^ 2) ^ k = t
      --> t : ℝ
      --> ⊢ (inwardH s f k * gainCubeH s 0 * -3 + (… + (t / poch (4 + f) k - inwardH s f k) * …) * -3) / ↑(4 + f + 3 * k) - inwardH s f (k + 1) = t * (-1 / q s ^ 2) * 3 / poch (4 + f) k / (↑(4 + f) + 3 * ↑k) - inwardH s f (k + 1)
      push_cast; /-> ⊢ (inwardH s f k * gainCubeH s 0 * -3 + (inwardH s f k * ((q s)⁻¹ ^ 2 - gainCubeH s 0) + … * (gainCubeH s 0 + ((q s)⁻¹ ^ 2 - gainCubeH s 0))) * -3) / (4 + ↑f + 3 * ↑k) - inwardH s f (k + 1) = … / (4 + ↑f + 3 * ↑k) - inwardH s f (k + 1) -/ ring
  have o (k : ℕ) : outwardL s f k = exp (log (q s) * (2 - 2 * T f)) * poch (4 + f) k - outwardH s f k := by
    induction k with
    | zero =>
      --> ⊢ outwardL s f 0 = rexp (log (q s) * (2 - 2 * T f)) * poch (4 + f) 0 - outwardH s f 0
      rw [outwardL, poch, if_pos rfl, if_pos rfl, gainAbsL, cbrtL_eq, c, add_sub_cancel, sub_add_sub_cancel', mul_one, cbrt,
        log_pow, log_inv, T]
      --> ⊢ rexp (↑(2 + 2 * f) * -log (q s) / 3) - outwardH s f 0 = rexp (log (q s) * (2 - 2 * ((4 + ↑f) / 3))) - outwardH s f 0
      congr 2; push_cast; /-> ⊢ (2 + 2 * ↑f) * -log (q s) / 3 = log (q s) * (2 - 2 * ((4 + ↑f) / 3)) -/ ring
    | succ k ih =>
      --> ih : outwardL s f k = rexp (log (q s) * (2 - 2 * T f)) * poch (4 + f) k - outwardH s f k
      --> ⊢ outwardL s f (k + 1) = rexp (log (q s) * (2 - 2 * T f)) * poch (4 + f) (k + 1) - outwardH s f (k + 1)
      rw [outwardL, poch]
      --> ⊢ (if k + 1 = 0 then gainAbsH s f - outwardH s f 0 + gainAbsL s f else divL (outwardH s f (k + 1 - 1) * 1 * ↑(4 + f + 3 * (k + 1 - 1))) ((outwardH s f (k + 1 - 1) * 0 + outwardL s f (k + 1 - 1) * (1 + 0)) * ↑(4 + f + 3 * (k + 1 - 1))) 3 0 (outwardH s f (k + 1))) = (rexp (log (q s) * (2 - 2 * T f)) * if k + 1 = 0 then 1 else poch (4 + f) (k + 1 - 1) * (↑(4 + f) + 3 * ↑(k + 1 - 1)) / 3) - outwardH s f (k + 1)
      simp only [if_neg k.succ_ne_zero, Nat.add_sub_cancel, divL_eq, ih]
      --> ⊢ (outwardH s f k * 1 * ↑(4 + f + 3 * k) + (outwardH s f k * 0 + (rexp (log (q s) * (2 - 2 * T f)) * poch (4 + f) k - outwardH s f k) * (1 + 0)) * ↑(4 + f + 3 * k)) / (3 + 0) - outwardH s f (k + 1) = rexp (log (q s) * (2 - 2 * T f)) * (poch (4 + f) k * (↑(4 + f) + 3 * ↑k) / 3) - outwardH s f (k + 1)
      push_cast; /-> ⊢ (outwardH s f k * 1 * (4 + ↑f + 3 * ↑k) + … * (4 + ↑f + 3 * ↑k)) / (3 + 0) - outwardH s f (k + 1) = rexp (log (q s) * (2 - 2 * T f)) * (poch (4 + f) k * (4 + ↑f + 3 * ↑k) / 3) - outwardH s f (k + 1) -/ ring
  have e : movedTop s f n + ∑ k ∈ range (n + 1), (crossHatH s f k * expoLow s (n - k) + crossHatL s f k * expoCut s 0 (n - k))
      = ∑ k ∈ range (n + 1), crossHat s f k * expo s (n - k) := by
    rw [movedTop, ← sum_add_distrib]
    --> ⊢ ∑ x ∈ range (n + 1), (crossHatH s f x * expoH s (n - x) + (crossHatH s f x * expoLow s (n - x) + crossHatL s f x * expoCut s 0 (n - x))) = …
    refine sum_congr rfl fun k _ => ?_
    --> k : ℕ;  x✝ : k ∈ range (n + 1)
    --> ⊢ crossHatH s f k * expoH s (n - k) + (crossHatH s f k * expoLow s (n - k) + crossHatL s f k * expoCut s 0 (n - k)) = crossHat s f k * expo s (n - k)
    simp only [expoLow, expoCut, crossHat, trim_eq, (expo_eq _ _).2, crossHatL, mulL_eq, serL_eq, i, cross, ser_eq]; /-> ⊢ crossHatH s f k * expoH s (n - k) + (crossHatH s f k * (expo s (n - k) - expoH s (n - k)) + ((serH (1 - s) f k + (cv (stir f) (mom (1 - s) f) k - serH (1 - s) f k)) * (inwardH s f k + ((-1 / q s ^ 2) ^ k / poch (4 + f) k - inwardH s f k)) - crossHatH s f k) * expo s (n - k)) = cv (stir f) (mom (1 - s) f) k * (-1 / q s ^ 2) ^ k / poch (4 + f) k * expo s (n - k) -/ ring
  simp only [resLong, linL_eq, mulL_eq, e, o, serL_eq, ser_eq, gain]; /-> ⊢ cv (stir f) (mom s f) n - serH s f n - ((top (movedTop s f n) 0 + ((∑ k ∈ range (n + 1), crossHat s f k * expo s (n - k)) * 1 + 0 - top (movedTop s f n) 0)) * (sign f * outwardH s f n + sign f * (rexp (log (q s) * (2 - 2 * T f)) * poch (4 + f) n - outwardH s f n)) - serH s f n) = cv (stir f) (mom s f) n - sign f * rexp (log (q s) * (2 - 2 * T f)) * … -/ ring

end Numerics
end

noncomputable section
namespace Numerics
open Real Filter Topology Finset
open Cross hiding poch sh ch mulErr
open scoped Nat

/-! ## 11. What `numerics.py` computes: the other modes -/

variable {s f g m : ℕ}

lemma Wire.XY' (w : Wire s) : X s ≤ Y s := by linarith [w.X0, w.XY]

lemma ser_near (F : Facts) (hs : s < 2) (h2 : f < 2) {x δ : ℝ} (x0 : x ≠ 0) (hx : |1 / x| ≤ X s) (hδ : |δ| ≤ eta) :
    |ev K (stir f) (1 / x) * exp δ * PP f (JB s * B) (coef s f) x - ev K (ser s f) (1 / x)| ≤ serErr s f := by
  have w := wire F hs
  --> w : Wire s
  rw [ser_eq]
  --> ⊢ |… - ev K (cv (stir f) (mom s f)) (1 / x)| ≤ serErr s f
  refine ev_mul w.Y0 hx w.XY' ?_ ?_
  --> ⊢ |ev K (stir f) (1 / x) * rexp δ - ev K (stir f) (1 / x)| ≤ 3 * eta
  · obtain ⟨p1, p2⟩ := stir_real F h2 (hx.trans ((wire F one_lt_two).inv_le w.W1))
    --> p1 : 0 < ev K (stir f) (1 / x);  p2 : ev K (stir f) (1 / x) ≤ 3 / 2
    grw [exp_near F hδ rfl, abs_of_pos p1]
    --> ⊢ 2 * eta * ev K (stir f) (1 / x) ≤ 3 * eta
    nlinarith [abs_nonneg δ]
  --> ⊢ |PP f (JB s * B) (coef s f) x - ev K (mom s f) (1 / x)| ≤ ∑ i ∈ range (JB s * B), |coef s f i| * ((pole f i * X s) ^ K / (1 - pole f i * X s))
  have e (k : ℕ) : mom s f k = ∑ i ∈ range (JB s * B), coef s f i * pol f i ^ k := by
    simp only [mom, (giant_eq _ _ _ _).1, baby, mul_assoc, ← pow_add, Nat.div_add_mod, sum_div, mul_div_assoc, ← div_pow]
    --> ⊢ ∑ x ∈ range (JB s * B), coef s f x * (root f x ^ 2 / 9) ^ k = ∑ i ∈ range (JB s * B), coef s f i * pol f i ^ k
    rfl
  simp only [ev, e, sum_mul]
  --> ⊢ |PP f (JB s * B) (coef s f) x - ∑ x_1 ∈ range K, ∑ i ∈ range (JB s * B), coef s f i * pol f i ^ x_1 * (1 / x) ^ x_1| ≤ …
  rw [sum_comm, PP, ← sum_sub_distrib]
  --> ⊢ |∑ x_1 ∈ range (JB s * B), (coef s f x_1 * (x / (x - pol f x_1)) - ∑ x_2 ∈ range K, coef s f x_1 * pol f x_1 ^ x_2 * (1 / x) ^ x_2)| ≤ …
  refine (abs_sum_le_sum_abs _ _).trans (sum_le_sum fun i hi => ?_)
  --> i : ℕ;  hi : i ∈ range (JB s * B)
  --> ⊢ |coef s f i * (x / (x - pol f i)) - ∑ x_1 ∈ range K, coef s f i * pol f i ^ x_1 * (1 / x) ^ x_1| ≤ …
  have p1 : pol f i * X s < 1 := F.2.2.1 s hs f h2 i (mem_range.1 hi)
  have p0 := pol_nonneg f i
  --> p0 : 0 ≤ pol f i
  have p2 : |pol f i * (1 / x)| ≤ pol f i * X s := by rw [abs_mul, abs_of_nonneg p0]; /-> ⊢ pol f i * |1 / x| ≤ pol f i * X s -/ gcongr
  simp only [mul_assoc, ← mul_sum, ← mul_pow]
  --> ⊢ |coef s f i * (x / (x - pol f i)) - coef s f i * ∑ i_1 ∈ range K, (pol f i * (1 / x)) ^ i_1| ≤ …
  rw [show x / (x - pol f i) = 1 / (1 - pol f i * (1 / x)) by field_simp, ← mul_sub, abs_mul, show pole = pol from rfl]
  --> ⊢ |coef s f i| * |1 / (1 - pol f i * (1 / x)) - …| ≤ |coef s f i| * ((pol f i * X s) ^ K / (1 - pol f i * X s))
  generalize pol f i * (1 / x) = t at *
  --> t : ℝ;  p2 : |t| ≤ pol f i * X s  ⊢ |coef s f i| * |1 / (1 - t) - ∑ i ∈ range K, t ^ i| ≤ …
  have p3 := (le_abs_self _).trans p2
  --> p3 : t ≤ pol f i * X s
  have p4 : 0 < 1 - t := by linarith
  rw [eq_div_of_mul_eq p4.ne' (geom_sum_mul_neg t K), ← sub_div, sub_sub_cancel, abs_div, abs_pow, abs_of_pos p4]
  --> ⊢ |coef s f i| * (|t| ^ K / (1 - t)) ≤ |coef s f i| * ((pol f i * X s) ^ K / (1 - pol f i * X s))
  have := w.X0; have := sub_pos.2 p1
  --> this✝ : 0 < X s;  this : 0 < 1 - pol f i * X s
  gcongr

lemma near_one (F : Facts) (hs : s < 2) (h2 : f < 2) (hm : M s ≤ m) {c δ : ℝ} (c0 : 1 ≤ c) (c1 : c ≤ 1 + EE s m)
    (h : |δ| ≤ 32 * stirErr f) : |δ + log c| ≤ eta ∧ |δ - log c| ≤ eta := by
  have : EE s m ≤ EE s (M s) := by have := (wire F hs).z_mono hm; unfold EE; /-> this : zz s (M s) ≤ zz s m  ⊢ rexp (-(2 * π * zz s m)) ≤ rexp (-(2 * π * zz s (M s))) -/ gcongr
  have := log_nonneg c0; have := log_le_sub_one_of_pos (one_pos.trans_le c0); have := le_eta hs h2
  --> this✝¹ : 0 ≤ log c;  this✝ : log c ≤ c - 1;  this : 32 * stirErr f + EE s (M s) ≤ eta
  simp only [abs_le] at *
  --> h : -(32 * stirErr f) ≤ δ ∧ δ ≤ 32 * stirErr f
  --> ⊢ (-eta ≤ δ + log c ∧ δ + log c ≤ eta) ∧ -eta ≤ δ - log c ∧ δ - log c ≤ eta
  refine ⟨⟨?_, ?_⟩, ?_, ?_⟩ <;> linarith

lemma Wire.abs_le (w : Wire s) (hm : M s ≤ m) : |1 / hf m ^ 2| ≤ X s := by
  rw [abs_of_nonneg (by positivity)]; /-> ⊢ 1 / hf m ^ 2 ≤ X s -/ exact w.inv_le (w.Ww hm)

lemma Fa_near (F : Facts) (hs : s < 2) (h2 : f < 2) (hm : M s ≤ m) {c : ℝ} (c0 : 1 ≤ c) (c1 : c ≤ 1 + EE s m) :
    ∃ v, Fa s f m / c = hf m ^ (1 - 2 * TT f) * v ∧ |v - ev K (ser s f) (1 / hf m ^ 2)| ≤ serErr s f := by
  have w := wire F hs
  --> w : Wire s
  obtain ⟨δ, h1, e⟩ := stirling_real F h2 (w.W1.trans (w.Ww hm))
  --> δ : ℝ;  h1 : |δ| ≤ 32 * stirErr f
  --> e : Rr (TT f) m = hf m ^ (1 - 2 * TT f) * ev K (stir f) (1 / hf m ^ 2) * rexp δ
  refine ⟨_, ?_, ser_near F hs h2 (pow_pos (hf_pos m) 2).ne' (w.abs_le hm) (near_one F hs h2 hm c0 c1 h1).2⟩
  --> ⊢ Fa s f m / c = hf m ^ (1 - 2 * TT f) * (ev K (stir f) (1 / hf m ^ 2) * rexp (δ - log c) * PP f (JB s * B) (coef s f) (hf m ^ 2))
  rw [Fa, e, exp_sub, exp_log (by linarith)]; /-> ⊢ hf m ^ (1 - 2 * TT f) * ev K (stir f) (1 / hf m ^ 2) * rexp δ * … / c = hf m ^ (1 - 2 * TT f) * (ev K (stir f) (1 / hf m ^ 2) * (rexp δ / c) * PP f (JB s * B) (coef s f) (hf m ^ 2)) -/ ring

lemma Wire.z_eq (w : Wire s) (m : ℕ) :
    0 < 1 - kap s * (1 / hf m ^ 2) ∧ zz s m = Numerics.q s * hf m * √(1 - kap s * (1 / hf m ^ 2)) := by
  have p := hf_pos m; have := w.sub_pos m
  --> p : 0 < hf m;  this : 0 < hf m ^ 2 - kap s
  rw [show 1 - kap s * (1 / hf m ^ 2) = (hf m ^ 2 - kap s) / hf m ^ 2 by field_simp, sqrt_div this.le, sqrt_sq p.le, zz, half_eq]
  --> ⊢ 0 < (hf m ^ 2 - kap s) / hf m ^ 2 ∧ Numerics.q s * √(hf m ^ 2 - kap s) = Numerics.q s * hf m * (√(hf m ^ 2 - kap s) / hf m)
  exact ⟨by positivity, by field_simp⟩

lemma Wire.kY (w : Wire s) : kap s * Y s < 1 := by
  have : Y s < 1 := by unfold Y; /-> ⊢ 4 * rad s ^ 2 < 1 -/ nlinarith [w.r0, w.r1]
  nlinarith [w.k0, w.k1]

lemma Ha_near (F : Facts) (hs : s < 2) (h2 : f < 2) (hm : M s ≤ m) :
    ∃ v, Ha s f m = hf m ^ (1 - 2 * TT f) * gain s f * ((1 - kap s * (1 / hf m ^ 2)) ^ (-TT f) * v) ∧
      |v - ev K (ser (1 - s) f) (1 / -zz s m ^ 2)| ≤ serErr (1 - s) f := by
  have w := wire F hs; have o := wire F (other hs)
  --> w : Wire s;  o : Wire (1 - s)
  have z0 := w.z_pos m; have q0 := w.q; have p := hf_pos m
  --> z0 : 0 < zz s m;  q0 : 0 < q s;  p : 0 < hf m
  have z1 := w.Wz.le.trans (w.z_mono hm)
  --> z1 : W (1 - s) ≤ zz s m
  have nz : ‖zz s m * Complex.I‖ = zz s m := by simp [z0.le]
  have hx : |1 / -zz s m ^ 2| ≤ X (1 - s) := by simpa using o.inv_le z1
  obtain ⟨δ, h1, e⟩ := stirling_at F h2 (ζ := zz s m * Complex.I) (by simp) (by linarith [o.W1])
  --> δ : ℝ;  h1 : |δ| ≤ 32 * stirErr f
  --> e : ‖Rg (TT f) (↑(zz s m) * Complex.I)‖ = ‖↑(zz s m) * Complex.I‖ ^ (1 - 2 * TT f) * ‖evC K (stir f) (1 / (↑(zz s m) * Complex.I) ^ 2)‖ * rexp δ
  rw [nz, show 1 / (zz s m * Complex.I) ^ 2 = (1 / -zz s m ^ 2 : ℝ) by simp [mul_pow], evC_ofReal,
    Complex.norm_of_nonneg (stir_real F h2 (hx.trans ((wire F one_lt_two).inv_le o.W1))).1.le] at e
  --> e : ‖Rg (TT f) (↑(zz s m) * Complex.I)‖ = zz s m ^ (1 - 2 * TT f) * ev K (stir f) (1 / -zz s m ^ 2) * rexp δ
  have E0 := EE_pos s m
  --> E0 : 0 < EE s m
  have c0 : 1 ≤ wall (zz s m) := one_le_sqrt.2 (by rw [← EE]; /-> ⊢ 1 ≤ 1 + EE s m + EE s m ^ 2 -/ nlinarith)
  have c1 : wall (zz s m) ≤ 1 + EE s m := sqrt_le_iff.2 ⟨by positivity, by rw [← EE]; /-> ⊢ 1 + EE s m + EE s m ^ 2 ≤ (1 + EE s m) ^ 2 -/ nlinarith⟩
  refine ⟨_, ?_, ser_near F (other hs) h2 (by simp [z0.ne']) hx (near_one F hs h2 hm c0 c1 h1).1⟩
  --> ⊢ Ha s f m = hf m ^ (1 - 2 * TT f) * gain s f * (… * (ev K (stir f) (1 / -zz s m ^ 2) * rexp (δ + log (wall (zz s m))) * PP f (JB (1 - s) * B) (coef (1 - s) f) (-zz s m ^ 2)))
  obtain ⟨t0, t1⟩ := w.z_eq m
  --> t0 : 0 < 1 - kap s * (1 / hf m ^ 2);  t1 : zz s m = q s * hf m * √(1 - kap s * (1 / hf m ^ 2))
  generalize 1 - kap s * (1 / hf m ^ 2) = t at *
  --> t : ℝ;  t0 : 0 < t;  t1 : zz s m = q s * hf m * √t
  --> ⊢ Ha s f m = hf m ^ (1 - 2 * TT f) * gain s f * (t ^ (-TT f) * …)
  have key : q s ^ 2 * hf m / zz s m * zz s m ^ (1 - 2 * TT f) =
      hf m ^ (1 - 2 * TT f) * exp (log (q s) * (2 - 2 * TT f)) * t ^ (-TT f) := by
    refine log_injOn_pos (by simp only [Set.mem_Ioi]; positivity) (by simp only [Set.mem_Ioi]; positivity) ?_
    --> ⊢ log (q s ^ 2 * hf m / zz s m * zz s m ^ (1 - 2 * TT f)) = log (… * t ^ (-TT f))
    rw [t1]
    --> ⊢ log (q s ^ 2 * hf m / (q s * hf m * √t) * (q s * hf m * √t) ^ (1 - 2 * TT f)) = …
    simp (disch := positivity) only [log_mul, log_div, log_rpow, log_exp, log_pow, log_sqrt]
    --> ⊢ ↑2 * log (q s) + log (hf m) - (log (q s) + log (hf m) + log t / 2) + (1 - 2 * TT f) * (log (q s) + log (hf m) + log t / 2) = (1 - 2 * TT f) * log (hf m) + log (q s) * (2 - 2 * TT f) + -TT f * log t
    push_cast; /-> ⊢ 2 * log (q s) + log (hf m) - … + … = … -/ ring
  rw [Ha, e, exp_add, exp_log (by linarith), gain, T_eq, show sign = sg from rfl]
  --> ⊢ q s ^ 2 * hf m / zz s m * wall (zz s m) * sg f * (zz s m ^ (1 - 2 * TT f) * ev K (stir f) (1 / -zz s m ^ 2) * rexp δ) * … = hf m ^ (1 - 2 * TT f) * (sg f * rexp (log (q s) * (2 - 2 * TT f))) * (t ^ (-TT f) * (ev K (stir f) (1 / -zz s m ^ 2) * (rexp δ * wall (zz s m)) * PP f (JB (1 - s) * B) (coef (1 - s) f) (-zz s m ^ 2)))
  linear_combination key * (wall (zz s m) * sg f * ev K (stir f) (1 / -zz s m ^ 2) * exp δ
    * PP f (JB (1 - s) * B) (coef (1 - s) f) (-zz s m ^ 2))

lemma res_near (F : Facts) (hs : s < 2) (h2 : f < 2) (hm : M s ≤ m) :
    ∃ v, Fa s f m - Ha s f m = hf m ^ (1 - 2 * TT f) * v ∧ |v - ev K (res s f) (1 / hf m ^ 2)| ≤ resErr s f := by
  have w := wire F hs
  --> w : Wire s
  have h := expo_TT h2
  --> h : Expo (TT f)
  obtain ⟨u, eu, hu⟩ := Fa_near F hs h2 hm le_rfl (by linarith [EE_pos s m])
  --> u : ℝ;  eu : Fa s f m / 1 = hf m ^ (1 - 2 * TT f) * u
  --> hu : |u - ev K (ser s f) (1 / hf m ^ 2)| ≤ serErr s f
  obtain ⟨v, e, hv⟩ := Ha_near F hs h2 hm
  --> v : ℝ;  e : Ha s f m = hf m ^ (1 - 2 * TT f) * gain s f * ((1 - kap s * (1 / hf m ^ 2)) ^ (-TT f) * v)
  --> hv : |v - ev K (ser (1 - s) f) (1 / -zz s m ^ 2)| ≤ serErr (1 - s) f
  refine ⟨u - gain s f * ((1 - kap s * (1 / hf m ^ 2)) ^ (-TT f) * v), by rw [mul_sub, ← eu, e]; ring, ?_⟩
  --> ⊢ |u - gain s f * ((1 - kap s * (1 / hf m ^ 2)) ^ (-TT f) * v) - ev K (res s f) (1 / hf m ^ 2)| ≤ resErr s f
  have sh := ev_shift (K := K) (e := TT f) (cross s f) w.Y0 (w.abs_le hm) w.XY.le w.k0.le w.kY
    (by rw [abs_of_pos h.pos]; /-> ⊢ TT f ≤ 2 -/ exact h.hi)
  --> sh : |(1 - kap s * (1 / hf m ^ 2)) ^ (-TT f) * ev K (cross s f) (1 / hf m ^ 2 / (1 - kap s * (1 / hf m ^ 2))) - ev K (fun n => ∑ k ∈ range (n + 1), cross s f k * (bin (TT f + ↑k) (n - k) * kap s ^ (n - k))) (1 / hf m ^ 2)| ≤ 2 * (X s / Y s) ^ K * (1 / (1 - kap s * Y s) ^ (K + 2)) * nrm K (Y s) (cross s f)
  have t0 := (w.z_eq m).1
  --> t0 : 0 < 1 - kap s * (1 / hf m ^ 2)
  have e1 : ev K (cross s f) (1 / hf m ^ 2 / (1 - kap s * (1 / hf m ^ 2))) = ev K (ser (1 - s) f) (1 / -zz s m ^ 2) := by
    simp only [ev, cross, mul_assoc, ← mul_pow]
    --> ⊢ ∑ k ∈ range K, ser (1 - s) f k * (-1 / q s ^ 2 * …) ^ k = ∑ k ∈ range K, ser (1 - s) f k * (1 / -zz s m ^ 2) ^ k
    have := hf_pos m; have := w.q; have := w.sub_pos m
    --> this✝¹ : 0 < hf m;  this✝ : 0 < q s;  this : 0 < hf m ^ 2 - kap s
    congr! 3; rw [w.z_sq]; /-> a✝ : x✝ ∈ range K  ⊢ -1 / q s ^ 2 * (1 / hf m ^ 2 / (1 - kap s * (1 / hf m ^ 2))) = 1 / -(q s ^ 2 * (hf m ^ 2 - kap s)) -/ field_simp
  have e2 (x : ℝ) : ev K (res s f) x = ev K (ser s f) x - gain s f *
      ev K (fun n => ∑ k ∈ range (n + 1), cross s f k * (bin (TT f + k) (n - k) * kap s ^ (n - k))) x := by
    rw [ev, ev, ev, mul_sum, ← sum_sub_distrib]
    --> ⊢ ∑ k ∈ range K, res s f k * x ^ k = ∑ x_1 ∈ range K, (ser s f x_1 * x ^ x_1 - gain s f * ((∑ k ∈ range (x_1 + 1), cross s f k * (bin (TT f + ↑k) (x_1 - k) * kap s ^ (x_1 - k))) * x ^ x_1))
    refine sum_congr rfl fun n _ => ?_
    --> n : ℕ;  x✝ : n ∈ range K
    --> ⊢ res s f n * x ^ n = ser s f n * x ^ n - gain s f * ((∑ k ∈ range (n + 1), cross s f k * (bin (TT f + ↑k) (n - k) * kap s ^ (n - k))) * x ^ n)
    have p := poch_eq (j := 4 + f) (e := TT f) (by unfold TT; push_cast; /-> ⊢ 4 + ↑f = 3 * ((4 + ↑f) / 3) -/ ring)
    --> p : ∀ (n : ℕ), poch (4 + f) n = Cross.poch (TT f) n
    rw [← mul_assoc, ← sub_mul, res_eq F hs, mul_sum]
    --> ⊢ (ser s f n - gain s f * ∑ i ∈ range (n + 1), poch (4 + f) n * (crossHat s f i * expo s (n - i))) * x ^ n = (ser s f n - gain s f * ∑ k ∈ range (n + 1), …) * x ^ n
    congr 3
    --> ⊢ ∑ i ∈ range (n + 1), poch (4 + f) n * (crossHat s f i * expo s (n - i)) = ∑ k ∈ range (n + 1), cross s f k * (bin (TT f + ↑k) (n - k) * kap s ^ (n - k))
    refine sum_congr rfl fun k hk => ?_
    --> k : ℕ;  hk : k ∈ range (n + 1)
    --> ⊢ poch (4 + f) n * (crossHat s f k * expo s (n - k)) = cross s f k * (bin (TT f + ↑k) (n - k) * kap s ^ (n - k))
    obtain ⟨j, rfl⟩ := Nat.exists_eq_add_of_le (mem_range_succ_iff.1 hk)
    --> j : ℕ;  x✝ : k + j ∈ range K;  hk : k ∈ range (k + j + 1)
    --> ⊢ poch (4 + f) (k + j) * (crossHat s f k * expo s (k + j - k)) = cross s f k * (bin (TT f + ↑k) (k + j - k) * kap s ^ (k + j - k))
    have := poch_pos h.pos k
    --> this : 0 < Cross.poch (TT f) k
    simp only [crossHat, (expo_eq _ _).1, trim_eq, p, Nat.add_sub_cancel_left, poch_add, bin]
    --> ⊢ Cross.poch (TT f) k * Cross.poch (TT f + ↑k) j * (cross s f k / Cross.poch (TT f) k * (kap s ^ j / ↑j !)) = cross s f k * (Cross.poch (TT f + ↑k) j / ↑j ! * kap s ^ j)
    field_simp
  have b : |(1 - kap s * (1 / hf m ^ 2)) ^ (-TT f)| ≤ 2 := by
    have x0 : 0 ≤ 1 / hf m ^ 2 := by positivity
    have x1 : 1 / hf m ^ 2 ≤ 1 := div_le_one_of_le₀ (by nlinarith [w.W4, w.Ww hm]) (by positivity)
    have : 3 / 4 ≤ 1 - kap s * (1 / hf m ^ 2) := by nlinarith [w.k0, w.k1]
    rw [abs_of_pos (by positivity)]
    --> ⊢ (1 - kap s * (1 / hf m ^ 2)) ^ (-TT f) ≤ 2
    refine (rpow_le_rpow_of_exponent_ge t0 (by nlinarith [w.k0]) (neg_le_neg h.hi)).trans ?_
    --> ⊢ (1 - kap s * (1 / hf m ^ 2)) ^ (-2) ≤ 2
    rw [rpow_neg t0.le, rpow_two]; grw [← this]; /-> ⊢ ((3 / 4) ^ 2)⁻¹ ≤ 2 -/ norm_num
  rw [e1] at sh
  --> sh : |… * ev K (ser (1 - s) f) (1 / -zz s m ^ 2) - …| ≤ …
  rw [e2, show resErr s f = serErr s f + |gain s f| * (2 * serErr (1 - s) f
    + 2 * (X s / Y s) ^ K * (1 / (1 - kap s * Y s) ^ (K + 2)) * nrm K (Y s) (cross s f)) from rfl]
  --> ⊢ |… - (ev K (ser s f) (1 / hf m ^ 2) - gain s f * ev K (fun n => ∑ k ∈ range (n + 1), cross s f k * (bin (TT f + ↑k) (n - k) * kap s ^ (n - k))) (1 / hf m ^ 2))| ≤ serErr s f + |gain s f| * (2 * serErr (1 - s) f + 2 * (X s / Y s) ^ K * (1 / (1 - kap s * Y s) ^ (K + 2)) * nrm K (Y s) (cross s f))
  grw [← hu, ← sh, ← hv]
  --> ⊢ … ≤ |u - ev K (ser s f) (1 / hf m ^ 2)| + |gain s f| * (2 * |v - ev K (ser (1 - s) f) (1 / -zz s m ^ 2)| + |(1 - kap s * (1 / hf m ^ 2)) ^ (-TT f) * ev K (ser (1 - s) f) (1 / -zz s m ^ 2) - ev K (fun n => ∑ k ∈ range (n + 1), cross s f k * (bin (TT f + ↑k) (n - k) * kap s ^ (n - k))) (1 / hf m ^ 2)|)
  generalize (1 - kap s * (1 / hf m ^ 2)) ^ (-TT f) = t at *
  --> t : ℝ;  e : Ha s f m = hf m ^ (1 - 2 * TT f) * gain s f * (t * v);  sh : |t * … - …| ≤ …;  b : |t| ≤ 2
  --> ⊢ |u - gain s f * (t * v) - …| ≤ |u - ev K (ser s f) (1 / hf m ^ 2)| + |gain s f| * (… + |t * … - …|)
  grw [← b, ← abs_mul, ← abs_add_le, ← abs_mul, ← abs_sub]
  --> ⊢ … ≤ |u - ev K (ser s f) (1 / hf m ^ 2) - gain s f * (t * (v - …) + (… - …))|
  exact le_of_eq (congrArg _ (by ring))

lemma left_near (F : Facts) (hs : s < 2) (h2 : f < 2) (hm : M s ≤ m) :
    ∃ v, zz s m / (1 + EE s m) * Fa s f m = q s * hf m * hf m ^ (1 - 2 * TT f) * v ∧
      |v - ev K (left s f) (1 / hf m ^ 2)| ≤ leftErr s f := by
  have w := wire F hs
  --> w : Wire s
  have K0 := F.1.2.2.2.2.2.1
  --> K0 : 0 < K
  obtain ⟨u, eu, hu⟩ := Fa_near F hs h2 hm (by linarith [EE_pos s m]) le_rfl
  --> u : ℝ;  eu : Fa s f m / (1 + EE s m) = hf m ^ (1 - 2 * TT f) * u
  --> hu : |u - ev K (ser s f) (1 / hf m ^ 2)| ≤ serErr s f
  have sh := ev_shift (K := K) (e := -(1 / 2)) (fun k => if k = 0 then 1 else 0) w.Y0 (w.abs_le hm) w.XY.le w.k0.le w.kY
    (by norm_num [abs_le])
  --> sh : |(1 - kap s * (1 / hf m ^ 2)) ^ (- -(1 / 2)) * ev K (fun k => if k = 0 then 1 else 0) (1 / hf m ^ 2 / (1 - kap s * (1 / hf m ^ 2))) - ev K (fun n => ∑ k ∈ range (n + 1), (if k = 0 then 1 else 0) * (bin (-(1 / 2) + ↑k) (n - k) * kap s ^ (n - k))) (1 / hf m ^ 2)| ≤ 2 * (X s / Y s) ^ K * (1 / (1 - kap s * Y s) ^ (K + 2)) * nrm K (Y s) fun k => if k = 0 then 1 else 0
  have e (n : ℕ) : bin (-(1 / 2)) n * kap s ^ n = sqr s n := by
    induction n with
    --> ⊢ bin (-(1 / 2)) 0 * kap s ^ 0 = sqr s 0
    | zero => rw [sqr]; /-> ⊢ bin (-(1 / 2)) 0 * kap s ^ 0 = if 0 = 0 then 1 else sqr s (0 - 1) * kap s * (↑(0 - 1) - 1 / 2) / ↑0 -/ simp [bin, Cross.poch]
    | succ n ih =>
      --> ih : bin (-(1 / 2)) n * kap s ^ n = sqr s n
      --> ⊢ bin (-(1 / 2)) (n + 1) * kap s ^ (n + 1) = sqr s (n + 1)
      rw [sqr, if_neg n.succ_ne_zero, Nat.add_sub_cancel, ← ih, bin, bin, poch_succ, Nat.factorial_succ]
      --> ⊢ Cross.poch (-(1 / 2)) n * (-(1 / 2) + ↑n) / ↑((n + 1) * n !) * kap s ^ (n + 1) = Cross.poch (-(1 / 2)) n / ↑n ! * kap s ^ n * kap s * (↑n - 1 / 2) / ↑(n + 1)
      push_cast; field_simp; /-> ⊢ Cross.poch (-(1 / 2)) n * (-1 + 2 * ↑n) * kap s ^ (n + 1) = Cross.poch (-(1 / 2)) n * kap s ^ n * kap s * (2 * ↑n - 1) -/ ring
  have e1 (x : ℝ) : ev K (fun k => if k = 0 then 1 else 0) x = 1 := by simp [ev, K0]
  have e2 (x : ℝ) : nrm K x (fun k => if k = 0 then 1 else 0) = 1 := by simp [nrm, K0, apply_ite abs]
  simp only [e1, e2, mul_one, ite_mul, one_mul, zero_mul, sum_ite_eq', mem_range, Nat.succ_pos, if_true, Nat.cast_zero,
    add_zero, Nat.sub_zero, e, neg_neg, ← sqrt_eq_rpow] at sh
  --> sh : |√(1 - kap s * (1 / hf m ^ 2)) - ev K (fun n => sqr s n) (1 / hf m ^ 2)| ≤ …
  rw [show left s f = cv (sqr s) (ser s f) by ext n; /-> n : ℕ  ⊢ left s f n = cv (sqr s) (ser s f) n -/ simp only [left, cv, sqrCut, serCut, trim_eq]]
  --> ⊢ ∃ v, … ∧ |v - ev K (cv (sqr s) (ser s f)) (1 / hf m ^ 2)| ≤ leftErr s f
  refine ⟨_, ?_, ev_mul w.Y0 (w.abs_le hm) w.XY' sh hu⟩
  --> ⊢ zz s m / (1 + EE s m) * Fa s f m = q s * hf m * hf m ^ (1 - 2 * TT f) * (√(1 - kap s * (1 / hf m ^ 2)) * u)
  rw [div_mul_eq_mul_div, mul_div_assoc, eu, (w.z_eq m).2]; /-> ⊢ q s * hf m * √(1 - kap s * (1 / hf m ^ 2)) * (hf m ^ (1 - 2 * TT f) * u) = … -/ ring

/-- The sum from `m` on of a pair of families, roughly. -/
def VV (s f g m : ℕ) : ℝ := (m : ℝ) ^ (-decay f g) * ev K (anti s f g) (1 / (m : ℝ) ^ 2)

lemma decay_mem (h2 : f < 2) (h3 : g < 2) : 1 ≤ decay f g ∧ decay f g ≤ 4 := by
  have h := expo_TT h2; have k := expo_TT h3
  --> h : Expo (TT f);  k : Expo (TT g)
  rw [decay, T_eq]; /-> ⊢ 1 ≤ 2 * TT f + 2 * TT g - 4 ∧ 2 * TT f + 2 * TT g - 4 ≤ 4 -/ constructor <;> linarith [h.lo, h.hi, k.lo, k.hi]

lemma term_near (F : Facts) (hs : s < 2) (h2 : f < 2) (h3 : g < 2) (hm : M s ≤ m) :
    |zz s m / (1 + EE s m) * Fa s f m * (Fa s g m - Ha s g m) - q s * (VV s f g m - VV s f g (m + 1))|
      ≤ q s * partErr s f g * M s / hf m ^ 2 := by
  have w := wire F hs
  --> w : Wire s
  have q0 := w.q; have p := hf_pos m
  --> q0 : 0 < q s;  p : 0 < hf m
  have w1 : 1 ≤ hf m := by linarith [w.W4, w.Ww hm]
  obtain ⟨d1, d2⟩ := decay_mem h2 h3
  --> d1 : 1 ≤ decay f g;  d2 : decay f g ≤ 4
  obtain ⟨u, eu, hu⟩ := left_near F hs h2 hm
  --> u : ℝ;  eu : zz s m / (1 + EE s m) * Fa s f m = q s * hf m * hf m ^ (1 - 2 * TT f) * u
  --> hu : |u - ev K (left s f) (1 / hf m ^ 2)| ≤ leftErr s f
  obtain ⟨v, e, hv⟩ := res_near F hs h3 hm
  --> v : ℝ;  e : Fa s g m - Ha s g m = hf m ^ (1 - 2 * TT g) * v
  --> hv : |v - ev K (res s g) (1 / hf m ^ 2)| ≤ resErr s g
  have b1 := ev_mul w.Y0 (w.abs_le hm) w.XY' hu hv
  --> b1 : |u * v - ev K (cv (left s f) (res s g)) (1 / hf m ^ 2)| ≤ Cross.mulErr ((X s / Y s) ^ K) (nrm K (Y s) (left s f)) (leftErr s f) (nrm K (Y s) (res s g)) (resErr s g)
  have b3 := anti_step (K := K) (e := decay f g) (antiHat s f g) (by rwa [abs_of_pos (by linarith)]) w.r0 w.r1 w1
    (w.inv_le (w.Ww hm)) w.XY.le
  have pe := poch_eq (j := 4 + 2 * (f + g)) (e := decay f g) (by unfold decay T; push_cast; /-> ⊢ 4 + 2 * (↑f + ↑g) = 3 * (2 * ((4 + ↑f) / 3) + 2 * ((4 + ↑g) / 3) - 4) -/ ring)
  --> pe : ∀ (n : ℕ), poch (4 + 2 * (f + g)) n = Cross.poch (decay f g) n
  rw [show (fun k => antiHat s f g k * Cross.poch (decay f g) (2 * k)) = anti s f g by ext k; /-> k : ℕ  ⊢ antiHat s f g k * Cross.poch (decay f g) (2 * k) = anti s f g k -/ rw [anti, pe],
    show hf m - 1 / 2 = m by simp [hf], show hf m + 1 / 2 = (m + 1 : ℕ) by unfold hf; push_cast; /-> ⊢ ↑m + 1 / 2 + 1 / 2 = ↑m + 1 -/ ring,
    ← VV, ← VV, ← Y, ← eps, ← spill] at b3
  --> b3 : |hf m * (VV s f g m - VV s f g (m + 1)) - hf m ^ (-decay f g) * ev K (dfc (decay f g) 0 (antiHat s f g)) (1 / hf m ^ 2)| ≤ hf m ^ (-decay f g) * (spill s * nrm K (Y s) (anti s f g))
  have e2 : dfc (decay f g) 0 (antiHat s f g) = cv (left s f) (res s g) := by
    ext n
    --> n : ℕ  ⊢ dfc (decay f g) 0 (antiHat s f g) n = cv (left s f) (res s g) n
    have d0 : 0 < decay f g := by linarith
    have := poch_pos d0 (2 * n)
    --> this : 0 < Cross.poch (decay f g) (2 * n)
    rw [dfc, zero_mul, sub_zero, cv, sum_range_succ, antiHat]
    --> ⊢ Cross.poch (decay f g) (2 * n) * ((decay f g + 2 * ↑n) * (∑ x ∈ range n, antiHat s f g x * Cross.sh (n - x) + trim (termHat s f g n - ∑ k ∈ range n, antiHat s f g k * shCut (grade n) (n - k)) (antiTol s f g n) * Cross.sh (n - n))) = cv (left s f) (res s g) n
    simp only [trim_eq, shCut, sh_eq, Nat.sub_self, show Cross.sh 0 = 1 by simp [Cross.sh], mul_one, add_sub_cancel, termHat, pe,
      term, leftCut, resCut, cv]
    --> ⊢ Cross.poch (decay f g) (2 * n) * ((decay f g + 2 * ↑n) * ((∑ x ∈ range (n + 1), left s f x * res s g (n - x)) / (Cross.poch (decay f g) (2 * n) * (decay f g + ↑(2 * n))))) = ∑ x ∈ range (n + 1), left s f x * res s g (n - x)
    push_cast; /-> ⊢ Cross.poch (decay f g) (2 * n) * ((decay f g + 2 * ↑n) * (… / (Cross.poch (decay f g) (2 * n) * (decay f g + 2 * ↑n)))) = … -/ field_simp
  have e3 : partErr s f g * M s = Cross.mulErr ((X s / Y s) ^ K) (nrm K (Y s) (left s f)) (leftErr s f)
      (nrm K (Y s) (res s g)) (resErr s g) + spill s * nrm K (Y s) (anti s f g) :=
    div_mul_cancel₀ _ (w.W0.trans_le w.WM).ne'
  have e4 : hf m * hf m ^ (1 - 2 * TT f) * hf m ^ (1 - 2 * TT g) = hf m ^ (-decay f g) / hf m := by
    rw [← rpow_sub_one p.ne', mul_comm (hf m), ← rpow_add_one p.ne', ← rpow_add p, decay, T_eq]; congr 1; /-> ⊢ 1 - 2 * TT f + 1 + (1 - 2 * TT g) = -(2 * TT f + 2 * TT g - 4) - 1 -/ ring
  have t1 : hf m ^ (-decay f g) ≤ (hf m)⁻¹ := by
    rw [← rpow_neg_one]; /-> ⊢ hf m ^ (-decay f g) ≤ hf m ^ (-1) -/ exact rpow_le_rpow_of_exponent_le w1 (by linarith)
  have t0 : 0 < hf m ^ (-decay f g) := by positivity
  generalize hf m ^ (-decay f g) = t at *
  --> t : ℝ;  b3 : |… - t * …| ≤ t * …
  --> e4 : hf m * hf m ^ (1 - 2 * TT f) * hf m ^ (1 - 2 * TT g) = t / hf m;  t1 : t ≤ (hf m)⁻¹;  t0 : 0 < t
  generalize VV s f g m - VV s f g (m + 1) = D at *
  --> D : ℝ;  b3 : |hf m * D - …| ≤ …
  --> ⊢ |zz s m / (1 + EE s m) * Fa s f m * (Fa s g m - Ha s g m) - q s * D| ≤ q s * partErr s f g * ↑(M s) / hf m ^ 2
  have key : |t * (u * v) - hf m * D| ≤ t * (partErr s f g * M s) := by
    rw [e2] at b3
    --> b3 : |hf m * D - t * ev K (cv (left s f) (res s g)) (1 / hf m ^ 2)| ≤ t * (spill s * nrm K (Y s) (anti s f g))
    rw [e3]
    --> ⊢ |t * (u * v) - hf m * D| ≤ t * (Cross.mulErr ((X s / Y s) ^ K) (nrm K (Y s) (left s f)) (leftErr s f) (nrm K (Y s) (res s g)) (resErr s g) + spill s * nrm K (Y s) (anti s f g))
    rw [abs_le] at b1 b3 ⊢
    --> b1 : -… ≤ u * v - ev K (cv (left s f) (res s g)) (1 / hf m ^ 2) ∧ u * v - ev K (cv (left s f) (res s g)) (1 / hf m ^ 2) ≤ Cross.mulErr ((X s / Y s) ^ K) (nrm K (Y s) (left s f)) (leftErr s f) (nrm K (Y s) (res s g)) (resErr s g)
    --> b3 : -(t * …) ≤ hf m * D - t * ev K (cv (left s f) (res s g)) (1 / hf m ^ 2) ∧ hf m * D - t * ev K (cv (left s f) (res s g)) (1 / hf m ^ 2) ≤ t * (spill s * nrm K (Y s) (anti s f g))
    --> ⊢ -(t * …) ≤ t * (u * v) - hf m * D ∧ t * (u * v) - hf m * D ≤ t * (Cross.mulErr ((X s / Y s) ^ K) (nrm K (Y s) (left s f)) (leftErr s f) (nrm K (Y s) (res s g)) (resErr s g) + spill s * nrm K (Y s) (anti s f g))
    constructor
    --> ⊢ -(t * (Cross.mulErr ((X s / Y s) ^ K) (nrm K (Y s) (left s f)) (leftErr s f) (nrm K (Y s) (res s g)) (resErr s g) + spill s * nrm K (Y s) (anti s f g))) ≤ t * (u * v) - hf m * D
    · linarith [mul_le_mul_of_nonneg_left b1.1 t0.le]
    --> ⊢ t * (u * v) - hf m * D ≤ t * (Cross.mulErr ((X s / Y s) ^ K) (nrm K (Y s) (left s f)) (leftErr s f) (nrm K (Y s) (res s g)) (resErr s g) + spill s * nrm K (Y s) (anti s f g))
    · linarith [mul_le_mul_of_nonneg_left b1.2 t0.le]
  have := nonneg_of_mul_nonneg_right ((abs_nonneg _).trans key) t0
  --> this : 0 ≤ partErr s f g * ↑(M s)
  calc _ = |q s / hf m * (t * (u * v) - hf m * D)| := by
        rw [eu, e, mul_sub, show q s / hf m * (hf m * D) = q s * D by field_simp]
        --> ⊢ |q s * hf m * hf m ^ (1 - 2 * TT f) * u * (hf m ^ (1 - 2 * TT g) * v) - q s * D| = |q s / hf m * (t * (u * v)) - q s * D|
        congr 2; /-> ⊢ q s * hf m * hf m ^ (1 - 2 * TT f) * u * (hf m ^ (1 - 2 * TT g) * v) = q s / hf m * (t * (u * v)) -/ linear_combination e4 * (q s * u * v)
    _ ≤ q s / hf m * ((hf m)⁻¹ * (partErr s f g * M s)) := by rw [abs_mul, abs_of_pos (by positivity)]; /-> ⊢ q s / hf m * |t * (u * v) - hf m * D| ≤ q s / hf m * ((hf m)⁻¹ * (partErr s f g * ↑(M s))) -/ grw [key, t1]
    _ = _ := by ring

lemma sq_decay (F : Facts) (hs : s < 2) (hm : M s ≤ m) {y e : ℕ → ℝ} {a : ℕ → ℕ → ℝ}
    (h : ∀ f < 2, ∃ v, y f = hf m ^ (1 - 2 * TT f) * v ∧ |v - ev K (a f) (1 / hf m ^ 2)| ≤ e f) :
    zz s m * (y 0 + y 1) ^ 2 ≤ q s * (∑ f ∈ range 2, (nrm K (X s) (a f) + e f)) ^ 2 / M s * M s / hf m ^ 2 := by
  have w := wire F hs
  --> w : Wire s
  have q0 := w.q; have p := hf_pos m
  --> q0 : 0 < q s;  p : 0 < hf m
  have w1 : 1 ≤ hf m := by linarith [w.W4, w.Ww hm]
  have b (f) (h2 : f < 2) : |y f| ≤ hf m ^ (-(3 / 2) : ℝ) * (nrm K (X s) (a f) + e f) := by
    obtain ⟨v, e, hv⟩ := h f h2
    --> h : ∀ f < 2, ∃ v, y f = hf m ^ (1 - 2 * TT f) * v ∧ |v - ev K (a f) (1 / hf m ^ 2)| ≤ e✝ f;  v : ℝ
    --> e : y f = hf m ^ (1 - 2 * TT f) * v;  hv : |v - ev K (a f) (1 / hf m ^ 2)| ≤ e✝ f
    --> ⊢ |y f| ≤ hf m ^ (-(3 / 2)) * (nrm K (X s) (a f) + e✝ f)
    rw [e, abs_mul, abs_of_pos (by positivity)]
    --> ⊢ hf m ^ (1 - 2 * TT f) * |v| ≤ hf m ^ (-(3 / 2)) * (nrm K (X s) (a f) + e✝ f)
    gcongr
    --> ⊢ 1 - 2 * TT f ≤ -(3 / 2)
    · linarith [(expo_TT h2).lo]
    --> ⊢ |v| ≤ nrm K (X s) (a f) + e✝ f
    · linarith [ev_le (K := K) (a := a f) (w.abs_le hm), abs_sub_abs_le_abs_sub v (ev K (a f) (1 / hf m ^ 2))]
  have z : zz s m ≤ q s * hf m := by
    rw [zz, half_eq]; gcongr; /-> ⊢ √(hf m ^ 2 - kap s) ≤ hf m -/ exact sqrt_le_iff.2 ⟨p.le, by linarith [w.k0]⟩
  have t : (hf m ^ (-(3 / 2) : ℝ)) ^ 2 = (hf m ^ 3)⁻¹ := by
    rw [← rpow_natCast, ← rpow_mul p.le, ← rpow_natCast, ← rpow_neg p.le]; /-> ⊢ hf m ^ (-(3 / 2) * ↑2) = hf m ^ (-↑3) -/ norm_num
  rw [← sq_abs, div_mul_cancel₀ _ (w.W0.trans_le w.WM).ne', sum_range_succ, sum_range_one]
  --> ⊢ zz s m * |y 0 + y 1| ^ 2 ≤ q s * (nrm K (X s) (a 0) + e 0 + (nrm K (X s) (a 1) + e 1)) ^ 2 / hf m ^ 2
  have := (abs_add_le _ _).trans (add_le_add (b 0 two_pos) (b 1 one_lt_two))
  --> this : |y 0 + y 1| ≤ hf m ^ (-(3 / 2)) * (nrm K (X s) (a 0) + e 0) + hf m ^ (-(3 / 2)) * (nrm K (X s) (a 1) + e 1)
  grw [z, this]
  --> ⊢ q s * hf m * (hf m ^ (-(3 / 2)) * (nrm K (X s) (a 0) + e 0) + hf m ^ (-(3 / 2)) * (nrm K (X s) (a 1) + e 1)) ^ 2 ≤ …
  rw [← mul_add, mul_pow, t]
  --> ⊢ q s * hf m * ((hf m ^ 3)⁻¹ * …) ≤ q s * (nrm K (X s) (a 0) + e 0 + (nrm K (X s) (a 1) + e 1)) ^ 2 / hf m ^ 2
  exact le_of_eq (by field_simp)

lemma sum_bound {t h : ℕ → ℝ} {c : ℝ} {n : ℕ} (n0 : (0 : ℝ) < n) (t0 : ∀ m, 0 ≤ t m) (h1 : ∀ m < n, t m ≤ h m)
    (h2 : ∀ m, n ≤ m → t m ≤ c * n / hf m ^ 2) (N : ℕ) : ∑ m ∈ range N, t m ≤ ∑ m ∈ range n, h m + c := by
  have c0 : 0 ≤ c * n := by
    have := (t0 n).trans (h2 n le_rfl)
    --> this : 0 ≤ c * ↑n / hf n ^ 2
    rwa [le_div_iff₀ (pow_pos (hf_pos n) 2), zero_mul] at this
  have key (k : ℕ) : ∑ m ∈ range (n + k), t m ≤ ∑ m ∈ range n, h m + c - c * n / (n + k) := by
    induction k with
    --> ⊢ ∑ m ∈ range (n + 0), t m ≤ ∑ m ∈ range n, h m + c - c * ↑n / (↑n + ↑0)
    | zero => simpa [n0.ne'] using sum_le_sum fun m hm => h1 m (mem_range.1 hm)
    | succ k ih =>
      --> ih : ∑ m ∈ range (n + k), t m ≤ ∑ m ∈ range n, h m + c - c * ↑n / (↑n + ↑k)
      --> ⊢ ∑ m ∈ range (n + (k + 1)), t m ≤ ∑ m ∈ range n, h m + c - c * ↑n / (↑n + ↑(k + 1))
      have : (n + k : ℝ) * (n + (k + 1)) ≤ hf (n + k) ^ 2 := by unfold hf; push_cast; /-> ⊢ (↑n + ↑k) * (↑n + (↑k + 1)) ≤ (↑n + ↑k + 1 / 2) ^ 2 -/ linarith
      grw [← add_assoc, sum_range_succ, ih, h2 _ (Nat.le_add_right _ _), ← this]
      --> ⊢ ∑ m ∈ range n, h m + c - c * ↑n / (↑n + ↑k) + c * ↑n / ((↑n + ↑k) * (↑n + (↑k + 1))) ≤ …
      exact le_of_eq (by push_cast; field_simp; /-> ⊢ ((∑ m ∈ range n, h m + c) * (↑n + ↑k) - c * ↑n) * (↑n + (↑k + 1)) + c * ↑n = (↑n + ↑k) * ((∑ m ∈ range n, h m + c) * (↑n + (↑k + 1)) - c * ↑n) -/ ring)
  grw [sum_le_sum_of_subset_of_nonneg (range_mono (Nat.le_add_left N n)) fun m _ _ => t0 m, key]
  --> ⊢ ∑ m ∈ range n, h m + c - c * ↑n / (↑n + ↑N) ≤ ∑ m ∈ range n, h m + c
  exact sub_le_self _ (by positivity)

lemma dg_eq {a b : ℝ} (ha : 0 < a) (E : ℝ) (m : ℕ) : dg a b E m = a ^ 2 / π *
    (b / a * √(hf m ^ 2 - E * a ^ 2 / π ^ 2) / (1 + exp (-(2 * π * (b / a * √(hf m ^ 2 - E * a ^ 2 / π ^ 2)))))) / hf m ^ 2 := by
  have t (x : ℝ) : 1 + tanh x = 2 / (1 + exp (-(2 * x))) := by
    rw [tanh_eq_sinh_div_cosh, sinh_eq, cosh_eq, two_mul, exp_neg, exp_neg, exp_add]; field_simp; /-> ⊢ rexp x ^ 2 + 1 + (rexp x ^ 2 - 1) = rexp x ^ 2 * 2 -/ ring
  have : ga a E m = π / a * √(hf m ^ 2 - E * a ^ 2 / π ^ 2) := by
    rw [← sqrt_sq (by positivity : 0 ≤ π / a), ← sqrt_mul (sq_nonneg _), ga, al]; congr 1; /-> ⊢ (π * hf m / a) ^ 2 - E = (π / a) ^ 2 * (hf m ^ 2 - E * a ^ 2 / π ^ 2) -/ field_simp
  generalize √(hf m ^ 2 - E * a ^ 2 / π ^ 2) = r at *
  --> r : ℝ;  this : ga a E m = π / a * r
  --> ⊢ dg a b E m = a ^ 2 / π * (b / a * r / (1 + rexp (-(2 * π * (b / a * r))))) / hf m ^ 2
  have p := hf_pos m
  --> p : 0 < hf m
  rw [dg, t, this, al, show 2 * (π / a * r * b) = 2 * π * (b / a * r) by ring]
  --> ⊢ b / 2 * (π / a * r) * (2 / (1 + rexp (-(2 * π * (b / a * r))))) / (π * hf m / a) ^ 2 = …
  field_simp

theorem share (F : Facts) (hs : s < 2) : ∃ r A, Share (ell s) (ell (1 - s)) lam (fun m => hf m * Ft s m)
    (fun m => hf m * Ft (1 - s) m) r (ell s ^ 2 / π * A) (ell s ^ 2 / π * (headRes s + tailRes s)) ∧
    |A - (head s + tail s)| ≤ headErr s + tailErr s := by
  have w := wire F hs
  --> w : Wire s
  have l0 := w.ell; have l1 := ell_pos F (1 - s)
  --> l0 : 0 < ell s;  l1 : 0 < ell (1 - s)
  have M0 := w.W0.trans_le w.WM
  --> M0 : 0 < ↑(M s)
  have d (m : ℕ) : dg (ell s) (ell (1 - s)) lam m = ell s ^ 2 / π * (zz s m / (1 + EE s m)) / hf m ^ 2 := dg_eq l0 _ _
  have z0 (m : ℕ) : 0 < zz s m / (1 + EE s m) := by have := w.z_pos m; have := EE_pos s m; /-> this✝ : 0 < zz s m;  this : 0 < EE s m -/ positivity
  have z1 (m : ℕ) : zz s m / (1 + EE s m) ≤ zz s m := div_le_self (w.z_pos m).le (by linarith [EE_pos s m])
  let V (m : ℕ) := q s * ∑ f ∈ range 2, ∑ g ∈ range 2, VV s f g m
  let a (m : ℕ) := if m < M s then zz s m / (1 + EE s m) * (amp s m * miss s m) else V m - V (m + 1)
  let e (m : ℕ) := zz s m / (1 + EE s m) * (Ft s m * rho s m)
  have b1 := sum_bound M0 (t := fun m => zz s m / (1 + EE s m) * Ft s m ^ 2) (fun m => by have := z0 m; /-> m : ℕ;  this : 0 < zz s m / (1 + EE s m)  ⊢ 0 ≤ zz s m / (1 + EE s m) * Ft s m ^ 2 -/ positivity)
    (fun _ _ => le_rfl) fun m hm => (mul_le_mul_of_nonneg_right (z1 m) (sq_nonneg _)).trans
      (sq_decay F hs hm (y := fun f => Fa s f m) (a := ser s) (e := serErr s) fun f h2 => by
        --> m : ℕ;  hm : M s ≤ m;  f : ℕ;  h2 : f < 2
        --> ⊢ ∃ v, Fa s f m = hf m ^ (1 - 2 * TT f) * v ∧ |v - ev K (ser s f) (1 / hf m ^ 2)| ≤ serErr s f
        simpa only [div_one] using Fa_near F hs h2 hm le_rfl (by linarith [EE_pos s m]))
  --> b1 : ∀ (N : ℕ), ∑ m ∈ range N, zz s m / (1 + EE s m) * Ft s m ^ 2 ≤ ∑ m ∈ range (M s), zz s m / (1 + EE s m) * Ft s m ^ 2 + q s * (∑ f ∈ range 2, (nrm K (X s) (ser s f) + serErr s f)) ^ 2 / ↑(M s)
  have b2 : ∀ N, ∑ m ∈ range N, zz s m / (1 + EE s m) * rho s m ^ 2 ≤ headRes s + tailRes s :=
    sum_bound M0 (fun m => by have := z0 m; /-> m : ℕ;  this : 0 < zz s m / (1 + EE s m)  ⊢ 0 ≤ zz s m / (1 + EE s m) * rho s m ^ 2 -/ positivity)
      (fun m hm => by
        --> m : ℕ;  hm : m < M s  ⊢ zz s m / (1 + EE s m) * rho s m ^ 2 ≤ zz s m * (|miss s m| + slack s m) ^ 2
        have := w.z_pos m
        --> this : 0 < zz s m
        rw [← sq_abs]; gcongr ?_ * ?_ ^ 2
        --> ⊢ zz s m / (1 + EE s m) ≤ zz s m
        exacts [z1 m, by linarith [(head_near F hs hm).2, abs_sub_abs_le_abs_sub (rho s m) (miss s m)]])
      fun m hm => (mul_le_mul_of_nonneg_right (z1 m) (sq_nonneg _)).trans
        (le_of_eq_of_le (by unfold rho Ft; ring) (sq_decay F hs hm fun f h2 => res_near F hs h2 hm))
  have b3 : ∀ N, ∑ m ∈ range N, |e m - a m| ≤ headErr s + tailErr s :=
    sum_bound M0 (fun _ => abs_nonneg _)
      (fun m hm => by
        --> m : ℕ;  hm : m < M s  ⊢ |e m - a m| ≤ zz s m * (slack s m * (|amp s m| + |miss s m| + slack s m))
        obtain ⟨h1, h2⟩ := head_near F hs hm
        --> h1 : |Ft s m - amp s m| ≤ slack s m;  h2 : |rho s m - miss s m| ≤ slack s m
        have := w.z_pos m; have s0 := (abs_nonneg _).trans h1
        --> this : 0 < zz s m;  s0 : 0 ≤ slack s m
        simp only [e, a, if_pos hm]
        --> ⊢ |zz s m / (1 + EE s m) * (Ft s m * rho s m) - zz s m / (1 + EE s m) * (amp s m * miss s m)| ≤ …
        rw [← mul_sub, abs_mul, abs_of_pos (z0 m)]
        --> ⊢ zz s m / (1 + EE s m) * |Ft s m * rho s m - amp s m * miss s m| ≤ …
        gcongr ?_ * ?_
        --> ⊢ zz s m / (1 + EE s m) ≤ zz s m
        · exact z1 m
        --> ⊢ |Ft s m * rho s m - amp s m * miss s m| ≤ slack s m * (|amp s m| + |miss s m| + slack s m)
        rw [show Ft s m * rho s m - amp s m * miss s m = amp s m * (rho s m - miss s m) + (Ft s m - amp s m) * miss s m
          + (Ft s m - amp s m) * (rho s m - miss s m) by ring]
        --> ⊢ |amp s m * (rho s m - miss s m) + (Ft s m - amp s m) * miss s m + (Ft s m - amp s m) * (rho s m - miss s m)| ≤ …
        refine (abs_add_three _ _ _).trans ?_
        --> ⊢ |amp s m * (rho s m - miss s m)| + |(Ft s m - amp s m) * miss s m| + |…| ≤ …
        simp only [abs_mul]
        --> ⊢ |amp s m| * |rho s m - miss s m| + |Ft s m - amp s m| * |miss s m| + |Ft s m - amp s m| * |rho s m - miss s m| ≤ …
        calc _ ≤ |amp s m| * slack s m + slack s m * |miss s m| + slack s m * slack s m := by gcongr
          _ = _ := by ring)
      fun m hm => by
        --> m : ℕ;  hm : M s ≤ m  ⊢ |e m - a m| ≤ tailErr s * ↑(M s) / hf m ^ 2
        have h1 := term_near F hs two_pos two_pos hm
        --> h1 : |zz s m / (1 + EE s m) * Fa s 0 m * (Fa s 0 m - Ha s 0 m) - q s * (VV s 0 0 m - VV s 0 0 (m + 1))| ≤ q s * partErr s 0 0 * ↑(M s) / hf m ^ 2
        have h2 := term_near F hs two_pos one_lt_two hm
        --> h2 : |zz s m / (1 + EE s m) * Fa s 0 m * (Fa s 1 m - Ha s 1 m) - q s * (VV s 0 1 m - VV s 0 1 (m + 1))| ≤ q s * partErr s 0 1 * ↑(M s) / hf m ^ 2
        have h3 := term_near F hs one_lt_two two_pos hm
        --> h3 : |zz s m / (1 + EE s m) * Fa s 1 m * (Fa s 0 m - Ha s 0 m) - q s * (VV s 1 0 m - VV s 1 0 (m + 1))| ≤ q s * partErr s 1 0 * ↑(M s) / hf m ^ 2
        have h4 := term_near F hs one_lt_two one_lt_two hm
        --> h4 : |zz s m / (1 + EE s m) * Fa s 1 m * (Fa s 1 m - Ha s 1 m) - q s * (VV s 1 1 m - VV s 1 1 (m + 1))| ≤ q s * partErr s 1 1 * ↑(M s) / hf m ^ 2
        simp only [e, a, V, if_neg hm.not_gt, tailErr, rho, Ft, sum_range_succ, sum_range_zero]
        --> ⊢ |zz s m / (1 + EE s m) * ((Fa s 0 m + Fa s 1 m) * (Fa s 0 m + Fa s 1 m - (Ha s 0 m + Ha s 1 m))) - (q s * (0 + (0 + VV s 0 0 m + VV s 0 1 m) + (0 + VV s 1 0 m + VV s 1 1 m)) - q s * (0 + (0 + VV s 0 0 (m + 1) + VV s 0 1 (m + 1)) + (0 + VV s 1 0 (m + 1) + VV s 1 1 (m + 1))))| ≤ q s * (0 + (0 + partErr s 0 0 + partErr s 0 1) + (0 + partErr s 1 0 + partErr s 1 1)) * ↑(M s) / hf m ^ 2
        convert! (abs_add_le _ _).trans (add_le_add h1 ((abs_add_three _ _ _).trans (add_le_add_three h2 h3 h4))) using 1
        --> ⊢ … = |zz s m / (1 + EE s m) * Fa s 0 m * (Fa s 0 m - Ha s 0 m) - q s * (VV s 0 0 m - VV s 0 0 (m + 1)) + (zz s m / (1 + EE s m) * Fa s 0 m * (Fa s 1 m - Ha s 1 m) - q s * (VV s 0 1 m - VV s 0 1 (m + 1)) + (zz s m / (1 + EE s m) * Fa s 1 m * (Fa s 0 m - Ha s 0 m) - q s * (VV s 1 0 m - VV s 1 0 (m + 1))) + (zz s m / (1 + EE s m) * Fa s 1 m * (Fa s 1 m - Ha s 1 m) - q s * (VV s 1 1 m - VV s 1 1 (m + 1))))|
        · congr 1; ring
        --> ⊢ … = q s * partErr s 0 0 * ↑(M s) / hf m ^ 2 + (q s * partErr s 0 1 * ↑(M s) / hf m ^ 2 + q s * partErr s 1 0 * ↑(M s) / hf m ^ 2 + q s * partErr s 1 1 * ↑(M s) / hf m ^ 2)
        · ring
  have s1 := summable_of_sum_range_le (fun m => by have := z0 m; positivity) b1
  --> s1 : Summable fun i => zz s i / (1 + EE s i) * Ft s i ^ 2
  have s2 := summable_of_sum_range_le (fun m => by have := z0 m; positivity) b2
  --> s2 : Summable fun i => zz s i / (1 + EE s i) * rho s i ^ 2
  obtain ⟨A, hA⟩ : Summable e := (s1.add s2).of_norm_bounded fun m => by
    --> m : ℕ  ⊢ ‖e m‖ ≤ zz s m / (1 + EE s m) * Ft s m ^ 2 + zz s m / (1 + EE s m) * rho s m ^ 2
    have := z0 m
    --> this : 0 < zz s m / (1 + EE s m)
    rw [norm_eq_abs, abs_mul, abs_of_pos this, ← mul_add]; gcongr
    --> ⊢ |Ft s m * rho s m| ≤ Ft s m ^ 2 + rho s m ^ 2
    rw [abs_le]; /-> ⊢ -(Ft s m ^ 2 + rho s m ^ 2) ≤ Ft s m * rho s m ∧ Ft s m * rho s m ≤ Ft s m ^ 2 + rho s m ^ 2 -/ constructor <;> nlinarith [sq_nonneg (Ft s m - rho s m), sq_nonneg (Ft s m + rho s m)]
  refine ⟨fun m => dg (ell s) (ell (1 - s)) lam m * (hf m * rho s m), A, ⟨?_, fun m => ?_, ?_, fun N => ?_⟩, ?_⟩
  --> ⊢ Summable fun m => dg (ell s) (ell (1 - s)) lam m * (hf m * Ft s m) ^ 2
  · exact (s1.mul_left (ell s ^ 2 / π)).congr fun m => by have := hf_pos m; rw [d]; /-> m : ℕ;  this : 0 < hf m  ⊢ ell s ^ 2 / π * (zz s m / (1 + EE s m) * Ft s m ^ 2) = ell s ^ 2 / π * (zz s m / (1 + EE s m)) / hf m ^ 2 * (hf m * Ft s m) ^ 2 -/ field_simp
  --> m : ℕ
  --> ⊢ HasSum (fun n => Cross.ker (ell s) (ell (1 - s)) lam m n * (hf n * Ft (1 - s) n)) (dg (ell s) (ell (1 - s)) lam m * (hf m * Ft s m) - dg (ell s) (ell (1 - s)) lam m * (hf m * rho s m))
  · have z := w.z_pos m
    --> z : 0 < zz s m
    convert! ((transform two_pos (JB (1 - s) * B) (coef (1 - s) 0) z).add
      (transform one_lt_two (JB (1 - s) * B) (coef (1 - s) 1) z)).mul_left ((ell (1 - s) / π) ^ 2) using 1
    --> ⊢ … = fun i => (ell (1 - s) / π) ^ 2 * (hf i * (Rr (TT 0) i * PP 0 (JB (1 - s) * B) (coef (1 - s) 0) (hf i ^ 2)) / (hf i ^ 2 + zz s m ^ 2) + hf i * (Rr (TT 1) i * PP 1 (JB (1 - s) * B) (coef (1 - s) 1) (hf i ^ 2)) / (hf i ^ 2 + zz s m ^ 2))
    · ext n
      --> n : ℕ
      --> ⊢ … = (ell (1 - s) / π) ^ 2 * (hf n * (Rr (TT 0) n * PP 0 (JB (1 - s) * B) (coef (1 - s) 0) (hf n ^ 2)) / (hf n ^ 2 + zz s m ^ 2) + hf n * (Rr (TT 1) n * PP 1 (JB (1 - s) * B) (coef (1 - s) 1) (hf n ^ 2)) / (hf n ^ 2 + zz s m ^ 2))
      rw [Cross.ker, show al (ell s) m ^ 2 + al (ell (1 - s)) n ^ 2 - lam = (hf n ^ 2 + zz s m ^ 2) / (ell (1 - s) / π) ^ 2 by
        rw [w.z_sq]; unfold al q kap; field_simp; ring, one_div_div]
      --> ⊢ (ell (1 - s) / π) ^ 2 / (hf n ^ 2 + zz s m ^ 2) * (hf n * Ft (1 - s) n) = …
      unfold Ft Fa; /-> ⊢ … * (hf n * (Rr (TT 0) n * … + Rr (TT 1) n * …)) = (ell (1 - s) / π) ^ 2 * (hf n * (Rr (TT 0) n * PP 0 (JB (1 - s) * B) (coef (1 - s) 0) (hf n ^ 2)) / (hf n ^ 2 + zz s m ^ 2) + hf n * (Rr (TT 1) n * PP 1 (JB (1 - s) * B) (coef (1 - s) 1) (hf n ^ 2)) / (hf n ^ 2 + zz s m ^ 2)) -/ ring
    --> ⊢ … - … = (ell (1 - s) / π) ^ 2 * (π * sg 0 * ‖Rg (TT 0) (↑(zz s m) * Complex.I)‖ * (wall (zz s m) / (1 + rexp (-(2 * π * zz s m)))) * PP 0 (JB (1 - s) * B) (coef (1 - s) 0) (-zz s m ^ 2) + π * sg 1 * ‖Rg (TT 1) (↑(zz s m) * Complex.I)‖ * (wall (zz s m) / (1 + rexp (-(2 * π * zz s m)))) * PP 1 (JB (1 - s) * B) (coef (1 - s) 1) (-zz s m ^ 2))
    · have := hf_pos m; have := EE_pos s m
      --> this✝ : 0 < hf m;  this : 0 < EE s m
      rw [← mul_sub, ← mul_sub, rho, sub_sub_cancel, d, ← EE, Ha, Ha, q]; field_simp
  --> ⊢ HasSum (fun m => hf m * Ft s m * (dg (ell s) (ell (1 - s)) lam m * (hf m * rho s m))) (ell s ^ 2 / π * A)
  · exact (hA.mul_left _).congr_fun fun m => by have := hf_pos m; simp only [d, e]; /-> m : ℕ;  this : 0 < hf m  ⊢ hf m * Ft s m * (ell s ^ 2 / π * (zz s m / (1 + EE s m)) / hf m ^ 2 * (hf m * rho s m)) = ell s ^ 2 / π * (zz s m / (1 + EE s m) * (Ft s m * rho s m)) -/ field_simp
  --> N : ℕ
  --> ⊢ ∑ m ∈ range N, (dg (ell s) (ell (1 - s)) lam m * (hf m * rho s m)) ^ 2 / dg (ell s) (ell (1 - s)) lam m ≤ ell s ^ 2 / π * (headRes s + tailRes s)
  · grw [← b2 N, mul_sum]
    --> ⊢ … ≤ ∑ i ∈ range N, ell s ^ 2 / π * (zz s i / (1 + EE s i) * rho s i ^ 2)
    refine sum_le_sum fun m _ => le_of_eq ?_
    --> m : ℕ;  x✝ : m ∈ range N  ⊢ … = ell s ^ 2 / π * (zz s m / (1 + EE s m) * rho s m ^ 2)
    have := hf_pos m; have := w.z_pos m; have := EE_pos s m; rw [d]; /-> this✝¹ : 0 < hf m;  this✝ : 0 < zz s m;  this : 0 < EE s m  ⊢ (ell s ^ 2 / π * (zz s m / (1 + EE s m)) / hf m ^ 2 * (hf m * rho s m)) ^ 2 / (ell s ^ 2 / π * (zz s m / (1 + EE s m)) / hf m ^ 2) = … -/ field_simp
  --> ⊢ |A - (head s + tail s)| ≤ headErr s + tailErr s
  have lim : Tendsto V atTop (𝓝 0) := by
    simpa using (tendsto_finsetSum (range 2) fun f h2 => tendsto_finsetSum (range 2) fun g h3 =>
      show Tendsto (VV s f g) atTop (𝓝 0) by
        have c : Continuous (ev K (anti s f g)) := by unfold ev; /-> ⊢ Continuous fun x => ∑ k ∈ range K, anti s f g k * x ^ k -/ fun_prop
        have := ((tendsto_rpow_neg_atTop (one_pos.trans_le (decay_mem (mem_range.1 h2) (mem_range.1 h3)).1)).mul
          ((c.tendsto 0).comp ((tendsto_pow_atTop two_ne_zero).const_div_atTop 1))).comp tendsto_natCast_atTop_atTop
        --> this : Tendsto ((fun x => x ^ (-decay f g) * (ev K (anti s f g) ∘ fun n => 1 / n ^ 2) x) ∘ Nat.cast) atTop (𝓝 (0 * ev K (anti s f g) 0))
        rwa [zero_mul] at this).const_mul (q s)
  have tot (N : ℕ) (hN : M s ≤ N) : ∑ m ∈ range N, a m = head s + tail s - V N := by
    induction N, hN using Nat.le_induction with
    | base =>
      --> ⊢ ∑ m ∈ range (M s), a m = head s + tail s - V (M s)
      rw [show tail s = V (M s) by simp only [V, VV, rpow_def_of_pos M0]; rfl, add_sub_cancel_right]
      --> ⊢ ∑ m ∈ range (M s), a m = head s
      exact sum_congr rfl fun m hm => if_pos (mem_range.1 hm)
    --> ih : ∑ m ∈ range N, a m = head s + tail s - V N
    --> ⊢ ∑ m ∈ range (N + 1), a m = head s + tail s - V (N + 1)
    | succ N hN ih => rw [sum_range_succ, ih]; simp only [a, if_neg hN.not_gt]; /-> ⊢ head s + tail s - V N + (V N - V (N + 1)) = head s + tail s - V (N + 1) -/ ring
  rw [← sub_zero (head s + tail s)]
  --> ⊢ |A - (head s + tail s - 0)| ≤ headErr s + tailErr s
  refine le_of_tendsto (hA.tendsto_sum_nat.sub (lim.const_sub _)).abs ?_
  --> ⊢ ∀ᶠ (c : ℕ) in atTop, |∑ i ∈ range c, e i - (head s + tail s - V c)| ≤ headErr s + tailErr s
  filter_upwards [eventually_ge_atTop (M s)] with N hN
  --> N : ℕ;  hN : M s ≤ N  ⊢ |∑ i ∈ range N, e i - (head s + tail s - V N)| ≤ headErr s + tailErr s
  rw [← tot N hN, ← sum_sub_distrib]
  --> ⊢ |∑ x ∈ range N, (e x - a x)| ≤ headErr s + tailErr s
  exact (abs_sum_le_sum_abs _ _).trans (b3 N)

/-! ## 12. The two bounds -/

lemma dg_sub {a b E0 E E' : ℝ} (h0 : Ok a b E0) (h : Ok a b E) (h' : Ok a b E') (l0 : E0 ≤ E) (l : E ≤ E') :
    (E' - E) * (b / (4 * ga a E0 0 * al a 0 ^ 2)) ≤ dg a b E 0 - dg a b E' 0 := by
  have h1 : ga a E' 0 ≤ ga a E 0 := by unfold ga; /-> ⊢ √(al a 0 ^ 2 - E') ≤ √(al a 0 ^ 2 - E) -/ gcongr
  have h2 : ga a E 0 ≤ ga a E0 0 := by unfold ga; /-> ⊢ √(al a 0 ^ 2 - E) ≤ √(al a 0 ^ 2 - E0) -/ gcongr
  have := h'.tanh_pos 0; have := h.ga_pos 0; have := h0.ga_pos 0; have := h.hb; have := al_pos h.ha 0
  --> this✝³ : 0 < tanh (ga a E' 0 * b);  this✝² : 0 < ga a E 0;  this✝¹ : 0 < ga a E0 0;  this✝ : 0 < b
  --> this : 0 < al a 0
  have : tanh (ga a E' 0 * b) ≤ tanh (ga a E 0 * b) := by
    simp only [tanh_eq_sinh_div_cosh]
    --> ⊢ Real.sinh (ga a E' 0 * b) / cosh (ga a E' 0 * b) ≤ Real.sinh (ga a E 0 * b) / cosh (ga a E 0 * b)
    rw [div_le_div_iff₀ (cosh_pos _) (cosh_pos _)]
    --> ⊢ Real.sinh (ga a E' 0 * b) * cosh (ga a E 0 * b) ≤ Real.sinh (ga a E 0 * b) * cosh (ga a E' 0 * b)
    have : 0 ≤ Real.sinh (ga a E 0 * b - ga a E' 0 * b) := sinh_nonneg_iff.2 (by nlinarith)
    rw [sinh_sub] at this; /-> this : 0 ≤ Real.sinh (ga a E 0 * b) * cosh (ga a E' 0 * b) - cosh (ga a E 0 * b) * Real.sinh (ga a E' 0 * b) -/ linarith
  have t : ga a E' 0 * tanh (ga a E' 0 * b) ≤ ga a E 0 * tanh (ga a E 0 * b) := by gcongr
  have d : (E' - E) / (2 * ga a E0 0) ≤ ga a E 0 - ga a E' 0 := by
    rw [div_le_iff₀ (by positivity)]; /-> ⊢ E' - E ≤ (ga a E 0 - ga a E' 0) * (2 * ga a E0 0) -/ nlinarith [h.ga_sq 0, h'.ga_sq 0]
  calc _ = b / 2 / al a 0 ^ 2 * ((E' - E) / (2 * ga a E0 0)) := by field_simp; /-> ⊢ (E' - E) * 2 ^ 2 = (E' - E) * 4 -/ ring
    _ ≤ b / 2 / al a 0 ^ 2 * (ga a E 0 * (1 + tanh (ga a E 0 * b)) - ga a E' 0 * (1 + tanh (ga a E' 0 * b))) := by
      gcongr; /-> ⊢ (E' - E) / (2 * ga a E0 0) ≤ ga a E 0 * (1 + tanh (ga a E 0 * b)) - ga a E' 0 * (1 + tanh (ga a E' 0 * b)) -/ linarith
    _ = _ := by unfold dg; /-> ⊢ … = b / 2 * ga a E 0 * (1 + tanh (ga a E 0 * b)) / al a 0 ^ 2 - b / 2 * ga a E' 0 * (1 + tanh (ga a E' 0 * b)) / al a 0 ^ 2 -/ ring

theorem bounds (F : Facts) : ClaimAB (1 / 2) (wid / 2) lo ∧ ¬ClaimAB (1 / 2) (wid / 2) hi := by
  obtain ⟨⟨-, D0⟩, l0, g0, l2, k1, -⟩ := F.1
  --> D0 : 0 < widD;  l0 : 0 < lo;  g0 : 0 < gap;  l2 : hi * ell 0 ^ 2 / π ^ 2 < 1 / 4;  k1 : kap 1 < 1 / 6
  have l1 : lo < hi := by unfold lo hi; /-> ⊢ lam - gap < lam + gap -/ linarith
  obtain ⟨s0, c1, c2⟩ := F.2.2.2.2.2.1
  --> s0 : 0 < size;  c1 : 16 * residual + energyErr - energy < room;  c2 : energy + energyErr < room
  have p0 := ell_pos F 0; have p1 := ell_pos F 1
  --> p0 : 0 < ell 0;  p1 : 0 < ell 1
  have below {E c : ℝ} (s : ℕ) (h : E * ell s ^ 2 / π ^ 2 < c / 4) : E < c * al (ell s) 0 ^ 2 := by
    have := ell_pos F s
    --> this : 0 < ell s
    rw [mul_div_assoc, ← lt_div_iff₀ (by positivity)] at h
    --> h : E < c / 4 / (ell s ^ 2 / π ^ 2)
    exact h.trans_eq (by unfold al hf; push_cast; field_simp; /-> ⊢ c * 2 ^ 2 = c * 4 * (0 * 2 + 1) ^ 2 -/ ring)
  have ok {E : ℝ} (h0 : lo ≤ E) (h1 : E ≤ hi) : Ok (ell 0) (ell 1) E := by
    have (s : ℕ) : E < al (ell s) 0 ^ 2 := by
      have := ell_pos F s; have := ell_le F s; have := l0.trans l1
      --> this✝¹ : 0 < ell s;  this✝ : ell s ≤ ell 0;  this : 0 < hi
      simpa using below (E := E) (c := 1) s (lt_of_le_of_lt (by gcongr) l2)
    exact ⟨p0, p1, by linarith, this 0, this 1⟩
  have m1 : lo ≤ lam := by unfold lo; /-> ⊢ lam - gap ≤ lam -/ linarith
  have m2 : lam ≤ hi := by unfold hi; linarith
  have okl := ok le_rfl l1.le; have okm := ok m1 m2; have okh := ok l1.le le_rfl
  --> okl : Ok (ell 0) (ell 1) lo;  okm : Ok (ell 0) (ell 1) lam;  okh : Ok (ell 0) (ell 1) hi
  obtain ⟨r0, A0, S0, e0⟩ := share F two_pos
  --> r0 : ℕ → ℝ;  A0 : ℝ
  --> S0 : Share (ell 0) (ell (1 - 0)) lam (fun m => hf m * Ft 0 m) (fun m => hf m * Ft (1 - 0) m) r0 (ell 0 ^ 2 / π * A0) (ell 0 ^ 2 / π * (headRes 0 + tailRes 0))
  --> e0 : |A0 - (head 0 + tail 0)| ≤ headErr 0 + tailErr 0
  obtain ⟨r1, A1, S1, e1⟩ := share F one_lt_two
  --> r1 : ℕ → ℝ;  A1 : ℝ
  --> S1 : Share (ell 1) (ell (1 - 1)) lam (fun m => hf m * Ft 1 m) (fun m => hf m * Ft (1 - 1) m) r1 (ell 1 ^ 2 / π * A1) (ell 1 ^ 2 / π * (headRes 1 + tailRes 1))
  --> e1 : |A1 - (head 1 + tail 1)| ≤ headErr 1 + tailErr 1
  have w := wire F two_pos
  --> w : Wire 0
  have g : size ≤ |hf 0 * Ft 0 0| := by
    have := (head_near F two_pos (m := 0) (by exact_mod_cast w.W0.trans_le w.WM)).1
    --> this : |Ft 0 0 - amp 0 0| ≤ slack 0 0
    rw [abs_sub_comm] at this
    --> this : |amp 0 0 - Ft 0 0| ≤ slack 0 0
    rw [abs_mul, abs_of_pos (hf_pos 0), size, hf, Nat.cast_zero]
    --> ⊢ (|amp 0 0| - slack 0 0) / 2 ≤ (0 + 1 / 2) * |Ft 0 0|
    linarith [abs_sub_abs_le_abs_sub (amp 0 0) (Ft 0 0)]
  have g2 : size ^ 2 ≤ (hf 0 * Ft 0 0) ^ 2 := by rw [← sq_abs (_ * _)]; /-> ⊢ size ^ 2 ≤ |hf 0 * Ft 0 0| ^ 2 -/ gcongr
  have st {x d : ℝ} (h : x * (ell 1 / (4 * ga (ell 0) lo 0 * al (ell 0) 0 ^ 2)) ≤ d) (e : x = gap) :
      room ≤ d * (hf 0 * Ft 0 0) ^ 2 := by
    subst e
    --> h : gap * (ell 1 / (4 * ga (ell 0) lo 0 * al (ell 0) 0 ^ 2)) ≤ d
    exact mul_le_mul h g2 (sq_nonneg _) (le_trans (by have := okl.ga_pos 0; positivity) h)
  simp only [residual, energyErr, energy, sum_range_succ, sum_range_zero] at c1 c2
  --> c1 : 16 * (0 + ell 0 ^ 2 / π * (headRes 0 + tailRes 0) + ell 1 ^ 2 / π * (headRes 1 + tailRes 1)) + (0 + ell 0 ^ 2 / π * (headErr 0 + tailErr 0) + ell 1 ^ 2 / π * (headErr 1 + tailErr 1)) - (0 + ell 0 ^ 2 / π * (head 0 + tail 0) + ell 1 ^ 2 / π * (head 1 + tail 1)) < room
  --> c2 : 0 + ell 0 ^ 2 / π * (head 0 + tail 0) + ell 1 ^ 2 / π * (head 1 + tail 1) + (0 + ell 0 ^ 2 / π * (headErr 0 + tailErr 0) + ell 1 ^ 2 / π * (headErr 1 + tailErr 1)) < room
  rw [abs_le] at e0 e1
  --> e0 : -(headErr 0 + tailErr 0) ≤ A0 - (head 0 + tail 0) ∧ A0 - (head 0 + tail 0) ≤ headErr 0 + tailErr 0
  --> e1 : -(headErr 1 + tailErr 1) ≤ A1 - (head 1 + tail 1) ∧ A1 - (head 1 + tail 1) ≤ headErr 1 + tailErr 1
  have u0 : 0 ≤ ell 0 ^ 2 / π := by positivity
  have u1 : 0 ≤ ell 1 ^ 2 / π := by positivity
  obtain ⟨pl, ph⟩ := enclosure okl okm okh m1 m2 (below 1 (by unfold kap at k1; linarith)).le S0 S1
    (abs_pos.1 (s0.trans_le g))
    (by linarith [st (dg_sub okl okl okm le_rfl m1) (by unfold lo; /-> ⊢ lam - (lam - gap) = gap -/ ring),
      mul_le_mul_of_nonneg_left e0.1 u0, mul_le_mul_of_nonneg_left e1.1 u1])
    (by linarith [st (dg_sub okl okm okh m1 m2) (by unfold hi; /-> ⊢ lam + gap - lam = gap -/ ring),
      mul_le_mul_of_nonneg_left e0.2 u0, mul_le_mul_of_nonneg_left e1.2 u1])
  --> pl : Pos (ell 0) (ell 1) lo;  ph : ¬Pos (ell 0) (ell 1) hi
  simp only [ell, QQ, if_true, one_ne_zero, if_false] at pl ph okl okh
  --> pl : Pos (max widD widN / (2 * widD)) (min widD widN / (2 * widD)) lo
  --> ph : ¬Pos (max widD widN / (2 * widD)) (min widD widN / (2 * widD)) hi
  --> okl : Ok (max widD widN / (2 * widD)) (min widD widN / (2 * widD)) lo
  --> okh : Ok (max widD widN / (2 * widD)) (min widD widN / (2 * widD)) hi
  have w1 : widD / (2 * widD) = 1 / 2 := by field_simp
  have w2 : widN / (2 * widD) = wid / 2 := by unfold wid; /-> ⊢ widN / (2 * widD) = widN / widD / 2 -/ field_simp
  rcases le_total widD widN with h | h
  --> h : widD ≤ widN
  · rw [max_eq_right h, min_eq_left h, w1, w2] at pl ph okl okh
    --> pl : Pos (wid / 2) (1 / 2) lo;  ph : ¬Pos (wid / 2) (1 / 2) hi;  okl : Ok (wid / 2) (1 / 2) lo
    --> okh : Ok (wid / 2) (1 / 2) hi
    exact ⟨okl.symm.claim pl.symm, fun c => ph (okh.symm.pos c).symm⟩
  --> h : widN ≤ widD
  · rw [max_eq_left h, min_eq_right h, w1, w2] at pl ph okl okh
    --> pl : Pos (1 / 2) (wid / 2) lo;  ph : ¬Pos (1 / 2) (wid / 2) hi;  okl : Ok (1 / 2) (wid / 2) lo
    --> okh : Ok (1 / 2) (wid / 2) hi
    exact ⟨okl.claim pl, fun c => ph (okh.pos c)⟩

end Numerics
end

set_option exponentiation.threshold 100000 in
theorem main : Facts → Claim (7.825547187627133613281346…(6405 characters)) ∧ ¬Claim (7.825547187627133613281346…(6405 characters)) := by
  intro F
  have h := Numerics.bounds F
  rw [show Numerics.wid = width by norm_num [Numerics.wid, Numerics.widN, Numerics.widD, width],
    show Numerics.lo = 7.825547187627133613281346…(6405 characters) by
      norm_num [Numerics.lo, Numerics.lam, Numerics.lamH, Numerics.lamL, Numerics.gap],
    show Numerics.hi = 7.825547187627133613281346…(6405 characters) by
      norm_num [Numerics.hi, Numerics.lam, Numerics.lamH, Numerics.lamL, Numerics.gap]] at h
  exact h
```
